# Correlation energy of BeH₂: bounds proved in Lean

## Problem

I want rigorous lower and upper bounds on the size of the correlation energy of beryllium hydride (BeH₂), in hartree: its Hartree-Fock energy minus its exact lowest energy, with the same number of electrons of each spin. The Hartree-Fock energy is the global infimum over 3 real orthonormal orbitals that each hold two electrons, with no spatial symmetry imposed. The Hamiltonian is the nonrelativistic Coulomb one, with fixed point nuclei. The Lean file below gives their positions in bohr.

## Result

The exact value is between 0.10914 and 0.227521. The bounds differ by 52% of the upper one.

## The claim in Lean 4

```lean
import Mathlib

open MeasureTheory

abbrev Space := EuclideanSpace ℝ (Fin 3)

/-- `N` quantum particles: their masses, their potential energy, and a condition on their wave function. -/
structure Particles (N : ℕ) where
  mass : Fin N → ℝ
  potential : (Fin N → Space) → ℝ
  Allowed : ((Fin N → Space) → ℝ) → Prop

def Particles.IsState {N : ℕ} (S : Particles N) (ψ : (Fin N → Space) → ℝ) : Prop :=
  ContDiff ℝ (⊤ : ℕ∞) ψ ∧ HasCompactSupport ψ ∧ S.Allowed ψ ∧ ∫ x, ψ x ^ 2 = 1

noncomputable def kinetic {N : ℕ} (mass : Fin N → ℝ) (ψ : (Fin N → Space) → ℝ)
    (x : Fin N → Space) : ℝ :=
  ∑ i, ∑ k, fderiv ℝ ψ x (Pi.single i (EuclideanSpace.single k 1)) ^ 2 / (2 * mass i)

noncomputable def Particles.energy {N : ℕ} (S : Particles N) (ψ : (Fin N → Space) → ℝ) : ℝ :=
  ∫ x, (kinetic S.mass ψ x + S.potential x * ψ x ^ 2)

noncomputable def Particles.groundEnergy {N : ℕ} (S : Particles N) : ℝ :=
  sInf (S.energy '' {ψ | S.IsState ψ})

/-- The Pauli principle for electrons, of which the first `up` have spin up and the rest spin down. -/
def Pauli {N : ℕ} (up : ℕ) (ψ : (Fin N → Space) → ℝ) : Prop :=
  ∀ i j : Fin N, i ≠ j → (i.val < up ↔ j.val < up) → ∀ x, ψ (x ∘ Equiv.swap i j) = -ψ x

/-- The Coulomb energy of electrons at `x`, among nuclei given as (charge, position). -/
noncomputable def coulomb {N : ℕ} (nuclei : List (ℝ × Space)) (x : Fin N → Space) : ℝ :=
  ∑ i, ((∑ j ∈ Finset.Iio i, 1 / ‖x i - x j‖) - (nuclei.map fun n => n.1 / ‖x i - n.2‖).sum)

/-- The Coulomb repulsion of the nuclei, with each pair counted once. -/
noncomputable def nuclearRepulsion : List (ℝ × Space) → ℝ
  | [] => 0
  | n :: rest => (rest.map fun m => n.1 * m.1 / ‖n.2 - m.2‖).sum + nuclearRepulsion rest

/-- `N` electrons, `up` of them with spin up, among fixed nuclei. -/
noncomputable def molecule (N up : ℕ) (nuclei : List (ℝ × Space)) : Particles N where
  mass _ := 1
  potential x := coulomb nuclei x + nuclearRepulsion nuclei
  Allowed := Pauli up

/-- The same particles, with a further condition on their wave function. -/
def Particles.restrict {N : ℕ} (S : Particles N) (P : ((Fin N → Space) → ℝ) → Prop) : Particles N :=
  { S with Allowed := fun ψ => S.Allowed ψ ∧ P ψ }

/-- The same particles, with `V` added to their potential energy. -/
def Particles.perturb {N : ℕ} (S : Particles N) (V : (Fin N → Space) → ℝ) : Particles N :=
  { S with potential := fun x => S.potential x + V x }

/-- The energy levels, by the min-max principle. They are counted from 0, with multiplicity. -/
noncomputable def Particles.level {N : ℕ} (S : Particles N) (k : ℕ) : ℝ :=
  sInf {E | ∃ ψ : Fin (k + 1) → (Fin N → Space) → ℝ, ∀ c : Fin (k + 1) → ℝ, ∑ a, c a ^ 2 = 1 →
    S.IsState (∑ a, c a • ψ a) ∧ S.energy (∑ a, c a • ψ a) ≤ E}

noncomputable def mean {N : ℕ} (f ψ : (Fin N → Space) → ℝ) : ℝ :=
  ∫ x, f x * ψ x ^ 2

/-- The value of `A` in the ground state, or its least value if there are several: the lower limit of
`A ψ` as the energy of `ψ` tends to the lowest. -/
noncomputable def Particles.groundValue {N : ℕ} (S : Particles N) (A : ((Fin N → Space) → ℝ) → ℝ) : ℝ :=
  sSup {a | ∃ ε > 0, ∀ ψ, S.IsState ψ → S.energy ψ ≤ S.groundEnergy + ε → a ≤ A ψ}

noncomputable def gradientEnergy (φ : Space → ℝ) : ℝ :=
  ∫ r, ∑ k, fderiv ℝ φ r (EuclideanSpace.single k 1) ^ 2 / 2

noncomputable def selfRepulsion (ρ : Space → ℝ) : ℝ :=
  (∫ r, ∫ r', ρ r * ρ r' / ‖r - r'‖) / 2

/-- The classical Coulomb energy of the nuclei and of electrons with the density `ρ`. -/
noncomputable def electrostatic (nuclei : List (ℝ × Space)) (ρ : Space → ℝ) : ℝ :=
  nuclearRepulsion nuclei + selfRepulsion ρ - ∫ r, (nuclei.map fun n => n.1 / ‖r - n.2‖).sum * ρ r

def AreOrbitals {n : ℕ} (φ : Fin n → Space → ℝ) : Prop :=
  (∀ i, ContDiff ℝ (⊤ : ℕ∞) (φ i) ∧ HasCompactSupport (φ i)) ∧
    ∀ i j, ∫ r, φ i r * φ j r = if i = j then 1 else 0

/-- The kinetic and exchange energy of the electrons of one spin. -/
noncomputable def oneSpin {n : ℕ} (φ : Fin n → Space → ℝ) : ℝ :=
  (∑ i, gradientEnergy (φ i)) - ∑ i, ∑ j, selfRepulsion (φ i * φ j)

/-- The energy of the Slater determinant with the spin-up orbitals `α` and the spin-down orbitals `β`. -/
noncomputable def hartreeFock {n m : ℕ} (nuclei : List (ℝ × Space)) (α : Fin n → Space → ℝ)
    (β : Fin m → Space → ℝ) : ℝ :=
  oneSpin α + oneSpin β + electrostatic nuclei fun r => (∑ i, α i r ^ 2) + ∑ i, β i r ^ 2

noncomputable def nuclei : List (ℝ × Space) :=
  [(1, !₂[0, 0, -2.507]), (4, !₂[0, 0, 0]), (1, !₂[0, 0, 2.507])]

noncomputable def quantity : ℝ :=
  sInf {E | ∃ φ : Fin 3 → Space → ℝ, AreOrbitals φ ∧ E = hartreeFock nuclei φ φ} -
    (molecule 6 3 nuclei).groundEnergy

def Claim (bound : ℝ) : Prop :=
  bound ≤ quantity
```

## Numerical facts

These assertions were checked in ball arithmetic. The proof assumes them, as the proposition `Facts` about exact real numbers, with their definitions in the namespace `Numerics`. A body of `...` stands for an array in the certificate.

```python
def sg_n(e: Nat) -> Real:
    return 1 if e % 2 == 0 else -1
def dl_n(p: Nat, q: Nat) -> Real:
    return real(1) if p == q else 0
def hw_n(p: Nat, q: Nat) -> Real:
    return 1/2 if p == q else 1
def fl_n(m: Nat, d: Nat) -> Nat:
    return 1 if m == d else 0
def bt_n(b: Nat, d: Nat) -> Nat:
    return b % 2 if d == 0 else (b // 2 % 2 if d == 1 else b // 4 % 2)
def cl_n(a: Nat, b: Nat) -> Nat:
    return (a+b) % 2 + 2*((a//2+b//2) % 2) + 4*((a//4+b//4) % 2)
def pA_n(f: Nat, a: Real) -> Real:
    return 0 if f == 0 else 4*a*a
def pB_n(f: Nat, a: Real) -> Real:
    return 1 if f == 0 else -(2*a)
def py_n(f: Nat, g: Nat, a: Real, b: Real, x: Real, y: Real, s: Real) -> Real:
    return pA_n(f,a)*pA_n(g,b)*(x*x*y*y+(x*x+y*y+4*x*y)*s+3*s*s)+pA_n(f,a)*pB_n(g,b)*(x*x+s)+pB_n(f,a)*pA_n(g,b)*(y*y+s)+pB_n(f,a)*pB_n(g,b)
pi_n = pi
def N0_n(e: Nat, f: Nat, g: Nat, a: Real, b: Real, u: Real, v: Real, c: Real, d: Real, z: Real, w: Real) -> Real:
    s = 1/(a+b+u+v)
    r = a*c**2+b*d**2+u*z**2+v*w**2
    k = u*z
    m = v*w
    def f4(x: Real, y: Real, l: Real) -> Real:
        return exp(l**2*s-r) if f == 0 and g == 0 else py_n(f,g,a,b,l*s-x,l*s-y,s/2)*exp(l**2*s-r)
    def f3(x: Real, y: Real, l: Real) -> Real:
        return 2*f4(x,y,l) if m == 0 else f4(x,y,l+m)+f4(x,y,l-m)
    def f2(x: Real, y: Real, l: Real) -> Real:
        return 2*f3(x,y,l) if k == 0 else f3(x,y,l+k)+f3(x,y,l-k)
    def f1(x: Real, y: Real) -> Real:
        return f2(x,y,a*x+b*y)
    return sqrt(pi_n*s)*(2*(1+sg_n(e))*f1(c,d) if c == 0 or d == 0 else 2*(f1(c,d)+sg_n(e)*f1(c,-d)))
def N1_n(e: Nat, f: Nat, g: Nat, a: Real, b: Real, u: Real, v: Real, c: Real, d: Real, z: Real, w: Real) -> Real:
    return 16*sqrt(pi_n/(a+b+u+v)) if e == 0 and f == 0 and g == 0 and c == 0 and d == 0 and z == 0 and w == 0 else N0_n(e,f,g,a,b,u,v,c,d,z,w)
def N2_n(e1: Nat, e2: Nat, e3: Nat, e4: Nat, a: Real, b: Real, c: Real, d: Real, c1: Real, c2: Real, c3: Real, c4: Real, u: Real) -> Real:
    p = a+b
    q = c+d
    D = p*q+u*(p+q)
    k1 = a*b/p
    k2 = c*d/q
    k3 = p*q*u/D
    def f4(r: Real, P: Real, z: Real, w: Real) -> Real:
        return exp(-(r+k2*(z-w)**2+k3*(P-(c*z+d*w)/q)**2))
    def f3(r: Real, P: Real, z: Real) -> Real:
        return (1+sg_n(e4))*f4(r,P,z,0) if c4 == 0 else f4(r,P,z,c4)+sg_n(e4)*f4(r,P,z,-c4)
    def f2(r: Real, P: Real) -> Real:
        return (1+sg_n(e3))*f3(r,P,0) if c3 == 0 else f3(r,P,c3)+sg_n(e3)*f3(r,P,-c3)
    def f1(x: Real) -> Real:
        return (1+sg_n(e2))*f2(k1*(x-0)**2,(a*x+b*0)/p) if c2 == 0 else f2(k1*(x-c2)**2,(a*x+b*c2)/p)+sg_n(e2)*f2(k1*(x--c2)**2,(a*x+b*-c2)/p)
    def f0(x: Real) -> Real:
        return (1+sg_n(e1))*f1(0) if x == 0 else f1(x)+sg_n(e1)*f1(-x)
    return pi_n/sqrt(D)*(2*f1(c1) if (e1+e2+e3+e4)%2 == 0 else f0(c1))
def ob_n(a: Real, u: Real) -> Real:
    return 2*a*u/(2*a-u) if u < 2*a else 1
def ov_n(a: Real, b: Real, d: Real) -> Real:
    return sqrt(pi_n/(a+b))**3*exp(-(a*b/(a+b)*d**2))
def eL_n(u: Real, c: Real, x: Real, y: Real) -> Real:
    return exp(-(u*max(y-c,c-x)**2))
def eH_n(u: Real, c: Real, x: Real, y: Real) -> Real:
    return exp(-(u*max(max(x-c,c-y),0)**2))
def saw_n(s: Real, a: Real, b: Real, w: Real, t: Real) -> Real:
    return s*(t-(a+b)/2)+(s*(b-a)**2/8)**2/w
def mnx_n(v: Real, a: Real, b: Real) -> Real:
    return min(v*a,v*b)
def df_n(k: Nat, i: Nat) -> Real:
    return dl_n(i,k+1)-dl_n(i,k)
def pm_n(s: Nat, m: Nat) -> Nat:
    return (s//2+(1+s%2)*m)%3
def fN(i: Nat) -> Nat: ...
def fC(i: Nat, k: Nat) -> Real: ...
def fA0(i: Nat, k: Nat) -> Real: ...
def fH(i: Nat) -> Real: ...
def fM(i: Nat) -> Nat: ...
def fK(i: Nat) -> Nat: ...
def fA(i: Nat, k: Nat) -> Real:
    return abs(fA0(i,k))
def fE(s: Real, i: Nat, k: Nat) -> Real:
    return s*fC(i,k)
def rb(i: Nat, b: Nat) -> Real:
    return 0 if b == 0 else exp(b*fH(i)-17)
def tl(s: Real, i: Nat) -> Real:
    return sum(fE(s,i,k) if fA(i,k) == 0 else min(fE(s,i,k)*0,fE(s,i,k)*exp(-(fA(i,k)*rb(i,fM(i))**2))) for k in range(fN(i)))
def good(t: Nat, g: Real, h: Real, x: Real, y: Real, lo: Real) -> Nat:
    return (1 if 0 <= lo and (y <= g or (0 < x and 1/x-g*(1/y)**2 <= lo)) else 0) if t == 0 else ((1 if -lo <= 1/y+g else 0) if t == 1 else (1 if 0.00001 <= lo and 1/lo+g*exp(-(h*x**2))-0.002001 <= 1/y else 0))
def blk(t: Nat, g: Real, h: Real, s: Real, i: Nat, b: Nat) -> Nat:
    x = rb(i,b)
    w = (rb(i,b+1)-x)/fK(i)
    q = x**2
    @table(fN(i))
    def e(k: Nat) -> Real:
        return exp(-(fA(i,k)*q))
    g0 = sum(fE(s,i,k)*e(k) for k in range(fN(i)))
    g1 = sum(-(fE(s,i,k)*fA(i,k)*e(k)) for k in range(fN(i)))
    g2 = sum(min(fE(s,i,k),0)*fA(i,k)**2*e(k) for k in range(fN(i)))
    def lo(u: Real, v: Real) -> Real:
        return g0+min(g1*(u**2-q),g1*(v**2-q))+g2*(v**2-q)**2
    def cell(u: Real, v: Real) -> Nat:
        return good(t,g,h,u,v,lo(u,v))
    return 1 if cell(x,rb(i,b+1)) == 1 or all(cell(x+n*w,x+(n+1)*w) == 1 for n in range(fK(i))) else 0
assert all(0 < fM(i) and 0 < fK(i) and all(0 <= rb(i,b) and rb(i,b) < rb(i,b+1) for b in range(fM(i))) for i in range(7)) #grid
assert all(blk(0,0.000001,0,1,0,b) == 1 for b in range(fM(0))) and 1/rb(0,fM(0)) <= tl(1,0) #fit0
assert all(blk(0,0.000002,0,1,1,b) == 1 for b in range(fM(1))) and 1/rb(1,fM(1)) <= tl(1,1) #fit1
assert all(blk(0,0.0000004,0,1,2,b) == 1 for b in range(fM(2))) and 1/rb(2,fM(2)) <= tl(1,2) #fit2
assert all(blk(1,0,0,-1,3,b) == 1 for b in range(fM(3))) and -tl(-1,3) <= 0 #fit3
assert all(blk(1,0.000002,0,-1,4,b) == 1 for b in range(fM(4))) and -tl(-1,4) <= 0.000002 #fit4
assert all(blk(2,0.176,0.0072,1,5,b) == 1 for b in range(fM(5))) and 0.00001 <= tl(1,5) and 1/tl(1,5)+0.176*exp(-(0.0072*rb(5,fM(5))**2))-0.002001 <= 0 #fit5
assert all(blk(2,0,0,1,6,b) == 1 for b in range(fM(6))) and 0.00001 <= tl(1,6) and 1/tl(1,6)+0*exp(-(0*rb(6,fM(6))**2))-0.002001 <= 0 #fit6

pn_C = fN(3)+fN(3)
@table(pn_C)
def pc_C(k: Nat) -> Real:
    return -2*fC(3,k) if k < fN(3) else -fC(3,k-fN(3))
@table(pn_C)
def pu_C(k: Nat) -> Real:
    return fA(3,k) if k < fN(3) else fA(3,k-fN(3))
@table(pn_C)
def pz_C(k: Nat) -> Real:
    return 0 if k < fN(3) else 2.507
ka_C = 0.5000096
ro_C = real(0)

def la_C(f: Nat) -> Real: ...
def ce_C(f: Nat) -> Real: ...
def gi_C(g: Nat, d: Nat) -> Nat: ...
def nf_C() -> Nat: ...
def nb_C(b: Nat) -> Nat: ...
def ns_C(b: Nat) -> Nat: ...
def no_C(b: Nat) -> Nat: ...
def oc_C(p: Nat) -> Nat: ...
def M_C() -> Nat: ...
def C0_C(b: Nat, k: Nat, j: Nat) -> Real: ...
def NX_C() -> Nat: ...
def xb_C(a: Nat) -> Nat: ...
def XC_C(a: Nat, j: Nat) -> Real: ...
@table(nf_C())
def al_C(f: Nat) -> Real:
    return exp(la_C(f))
@table(4+pn_C)
def ou_C(m: Nat) -> Real:
    return 0 if m < 4 else abs(pu_C(m-4))
@table(4+pn_C,3)
def oz_C(m: Nat, d: Nat) -> Real:
    return 0 if m < 4 or d < 2 else pz_C(m-4)
@table(4+pn_C)
def co_C(m: Nat) -> Real:
    return -ka_C/8 if m < 3 else (-ro_C/8 if m < 4 else pc_C(m-4)/4)
def T2_C(g: Nat, h: Nat, m: Nat, n: Nat) -> Real:
    return prod(N1_n(bt_n(g,d),fl_n(m,d),fl_n(n,d),al_C(gi_C(g,d)),al_C(gi_C(h,d)),ou_C(m),ou_C(n),ce_C(gi_C(g,d)),ce_C(gi_C(h,d)),oz_C(m,d),oz_C(n,d)) for d in range(3))
def PM_C(w: Nat, g: Nat, h: Nat) -> Real:
    return T2_C(g,h,3,3)/64 if w == 0 else (sum(co_C(m)*T2_C(g,h,m,3) for m in range(4+pn_C))/8 if w == 1 else sum(co_C(m)*sum(co_C(n)*T2_C(g,h,m,n) if m < 3 or n < 3 or m == n else (2*co_C(n)*T2_C(g,h,m,n) if n < m else 0) for n in range(4+pn_C)) for m in range(4+pn_C)))
@table(nb_C(0),nb_C(0),8,2)
def PT_C(i: Nat, j: Nat, b: Nat, w: Nat) -> Real:
    return PM_C(w,8*i+b,8*j+b) if j <= i and i < nb_C(b) else 0
def PS_C(w: Nat, b: Nat, i: Nat, j: Nat) -> Real:
    return PT_C(max(i,j),min(i,j),b,w)
assert all(ns_C(b) <= nb_C(b) for b in range(8)) and all(oc_C(p)//8 < no_C(oc_C(p)%8) and all(p == q or oc_C(p) != oc_C(q) for q in range(M_C())) for p in range(M_C())) and all(xb_C(a) < 8 for a in range(NX_C())) #orb_C
@table(8,no_C(0),no_C(0))
def S0_C(b: Nat, k: Nat, l: Nat) -> Real:
    return sum(C0_C(b,k,i)*sum(C0_C(b,l,j)*PS_C(0,b,i,j) for j in range(ns_C(b))) for i in range(ns_C(b)))
@table(8,no_C(0),no_C(0))
def GL_C(b: Nat, k: Nat, j: Nat) -> Real:
    return dl_n(j,k)-sum(sum(GL_C(b,l,i)*S0_C(b,k,i) for i in range(no_C(b)))/sum(GL_C(b,l,i)*S0_C(b,l,i) for i in range(no_C(b)))*GL_C(b,l,j) for l in range(k))
def GN_C(b: Nat, k: Nat) -> Real:
    return sum(GL_C(b,k,i)*S0_C(b,k,i) for i in range(no_C(b)))
assert all(0 < GN_C(b,k) for b in range(8) for k in range(no_C(b))) #gs_C
@table(M_C(),ns_C(0))
def CO_C(p: Nat, j: Nat) -> Real:
    return sum(GL_C(oc_C(p)%8,oc_C(p)//8,k)*C0_C(oc_C(p)%8,k,j) for k in range(no_C(oc_C(p)%8)))/sqrt(GN_C(oc_C(p)%8,oc_C(p)//8))
def cb_C(a: Nat) -> Nat:
    return oc_C(a)%8 if a < M_C() else xb_C(a-M_C())%8
def cn_C(a: Nat) -> Nat:
    return ns_C(cb_C(a)) if a < M_C() else nb_C(cb_C(a))
def cf_C(a: Nat, j: Nat) -> Real:
    return CO_C(a,j) if a < M_C() else XC_C(a-M_C(),j)
@table(2,M_C()+NX_C(),nb_C(0))
def CH_C(w: Nat, a: Nat, i: Nat) -> Real:
    return sum(cf_C(a,j)*PS_C(w,cb_C(a),i,j) for j in range(cn_C(a)))
@table(2,M_C()+NX_C(),M_C()+NX_C())
def CM_C(w: Nat, a: Nat, c: Nat) -> Real:
    return sum(cf_C(a,i)*CH_C(w,c,i) for i in range(cn_C(a))) if cb_C(a) == cb_C(c) else 0
def Fx_C(a: Nat, b: Nat, c: Nat, d: Nat, k: Nat) -> Real:
    return N2_n(b%2,a%2,c%2,d%2,al_C(b//2),al_C(a//2),al_C(c//2),al_C(d//2),ce_C(b//2),ce_C(a//2),ce_C(c//2),ce_C(d//2),fA(2,k))

def idx_C(a: Nat, b: Nat) -> Nat: ...
def pax_C(i: Nat) -> Nat: ...
def pbx_C(i: Nat) -> Nat: ...
def lox_C(i: Nat) -> Nat: ...
def lnx_C(i: Nat) -> Nat: ...
def npx_C() -> Nat: ...
def hhx_C() -> Nat: ...
def nxx_C(i: Nat, d: Nat) -> Nat:
    return i+d if i+d < lox_C(i)+lnx_C(i) else i+d-lnx_C(i)
def dsx_C(i: Nat, j: Nat) -> Nat:
    return j-i if i <= j else j+lnx_C(i)-i
def psx_C(a: Nat, b: Nat, c: Nat, d: Nat) -> Nat:
    i = idx_C(a,b)
    j = idx_C(c,d)
    return i*hhx_C()+dsx_C(i,j) if 2*dsx_C(i,j) <= lnx_C(i) else j*hhx_C()+dsx_C(j,i)
def okx_C(p: Nat, a: Nat, b: Nat, c: Nat, d: Nat) -> Nat:
    i = p//hhx_C()
    j = nxx_C(i,p%hhx_C())
    return 1 if 2*(p%hhx_C()) <= lnx_C(i) and ((pax_C(i) == min(a,b) and pbx_C(i) == max(a,b) and pax_C(j) == min(c,d) and pbx_C(j) == max(c,d)) or (pax_C(j) == min(a,b) and pbx_C(j) == max(a,b) and pax_C(i) == min(c,d) and pbx_C(i) == max(c,d))) else 0
@table(npx_C()*hhx_C(),fN(2))
def Tx_C(p: Nat, k: Nat) -> Real:
    i = p//hhx_C()
    j = nxx_C(i,p%hhx_C())
    return Fx_C(pax_C(i),pbx_C(i),pax_C(j),pbx_C(j),k) if 2*(p%hhx_C()) <= lnx_C(i) else 0

def fi_C(g: Nat, d: Nat) -> Nat:
    return 2*gi_C(g,d)+bt_n(g,d)
def Fg_C(a: Nat, b: Nat, c: Nat, d: Nat) -> Real:
    p0 = psx_C(fi_C(a,0),fi_C(b,0),fi_C(c,0),fi_C(d,0))
    p1 = psx_C(fi_C(a,1),fi_C(b,1),fi_C(c,1),fi_C(d,1))
    p2 = psx_C(fi_C(a,2),fi_C(b,2),fi_C(c,2),fi_C(d,2))
    return sum(fC(2,k)*(Tx_C(p0,k)*Tx_C(p1,k)*Tx_C(p2,k)) for k in range(fN(2))) if okx_C(p0,fi_C(a,0),fi_C(b,0),fi_C(c,0),fi_C(d,0)) == 1 and okx_C(p1,fi_C(a,1),fi_C(b,1),fi_C(c,1),fi_C(d,1)) == 1 and okx_C(p2,fi_C(a,2),fi_C(b,2),fi_C(c,2),fi_C(d,2)) == 1 else sum(fC(2,k)*prod(Fx_C(fi_C(a,e),fi_C(b,e),fi_C(c,e),fi_C(d,e),k) for e in range(3)) for k in range(fN(2)))

def idg_C(a: Nat, b: Nat) -> Nat: ...
def pag_C(i: Nat) -> Nat: ...
def pbg_C(i: Nat) -> Nat: ...
def log_C(i: Nat) -> Nat: ...
def lng_C(i: Nat) -> Nat: ...
def npg_C() -> Nat: ...
def hhg_C() -> Nat: ...
def nxg_C(i: Nat, d: Nat) -> Nat:
    return i+d if i+d < log_C(i)+lng_C(i) else i+d-lng_C(i)
def dsg_C(i: Nat, j: Nat) -> Nat:
    return j-i if i <= j else j+lng_C(i)-i
def psg_C(a: Nat, b: Nat, c: Nat, d: Nat) -> Nat:
    i = idg_C(a,b)
    j = idg_C(c,d)
    return i*hhg_C()+dsg_C(i,j) if 2*dsg_C(i,j) <= lng_C(i) else j*hhg_C()+dsg_C(j,i)
def okg_C(p: Nat, a: Nat, b: Nat, c: Nat, d: Nat) -> Nat:
    i = p//hhg_C()
    j = nxg_C(i,p%hhg_C())
    return 1 if 2*(p%hhg_C()) <= lng_C(i) and ((pag_C(i) == min(a,b) and pbg_C(i) == max(a,b) and pag_C(j) == min(c,d) and pbg_C(j) == max(c,d)) or (pag_C(j) == min(a,b) and pbg_C(j) == max(a,b) and pag_C(i) == min(c,d) and pbg_C(i) == max(c,d))) else 0
@table(npg_C()*hhg_C())
def Tg_C(p: Nat) -> Real:
    i = p//hhg_C()
    j = nxg_C(i,p%hhg_C())
    return Fg_C(pag_C(i),pbg_C(i),pag_C(j),pbg_C(j)) if 2*(p%hhg_C()) <= lng_C(i) else 0

def Mg_C(a: Nat, b: Nat, c: Nat, d: Nat) -> Real:
    p = psg_C(a,b,c,d)
    return Tg_C(p) if okg_C(p,a,b,c,d) == 1 else Fg_C(a,b,c,d)
def q1_C(B: Nat, e: Nat) -> Nat: ...
def q2_C(B: Nat, e: Nat) -> Nat: ...
def qe_C(c: Nat, s: Nat) -> Nat: ...
def qn_C(B: Nat) -> Nat: ...
def qa_C(B: Nat, e: Nat) -> Nat: ...
def qb_C(B: Nat, e: Nat) -> Nat: ...
def qi_C(r: Nat, s: Nat) -> Nat: ...
def qm_C(B: Nat) -> Nat: ...
@table(npg_C())
def kl_C(i: Nat) -> Nat:
    return cl_n(pag_C(i),pbg_C(i))
def Q1_C(i: Nat, c: Nat, s: Nat) -> Real:
    return sum(CO_C(s,j)*Mg_C(pag_C(i),pbg_C(i),c,8*j+oc_C(s)%8) for j in range(ns_C(oc_C(s)%8)))
@table(npg_C(),qn_C(0))
def QT_C(i: Nat, e: Nat) -> Real:
    return Q1_C(i,q1_C(kl_C(i),e),q2_C(kl_C(i),e)) if e < qn_C(kl_C(i)) else 0
def Q1m_C(i: Nat, c: Nat, s: Nat) -> Real:
    return QT_C(i,qe_C(c,s)) if qe_C(c,s) < qn_C(kl_C(i)) and q1_C(kl_C(i),qe_C(c,s)) == c and q2_C(kl_C(i),qe_C(c,s)) == s else Q1_C(i,c,s)
def Q2_C(i: Nat, r: Nat, s: Nat) -> Real:
    return sum(CO_C(r,j)*Q1m_C(i,8*j+oc_C(r)%8,s) for j in range(ns_C(oc_C(r)%8)))
@table(npg_C()*0+qm_C(0),npg_C())
def QU_C(e: Nat, i: Nat) -> Real:
    return Q2_C(i,qa_C(kl_C(i),e),qb_C(kl_C(i),e)) if e < qm_C(kl_C(i)) else 0
def Q2m_C(a: Nat, b: Nat, r: Nat, s: Nat) -> Real:
    i = idg_C(a,b)
    e = qi_C(r,s)
    return QU_C(e,i) if e < qm_C(kl_C(i)) and qa_C(kl_C(i),e) == r and qb_C(kl_C(i),e) == s and pag_C(i) == min(a,b) and pbg_C(i) == max(a,b) else sum(CO_C(r,k)*sum(CO_C(s,j)*Fg_C(a,b,8*k+oc_C(r)%8,8*j+oc_C(s)%8) for j in range(ns_C(oc_C(s)%8))) for k in range(ns_C(oc_C(r)%8)))
def Fo_C(p: Nat, q: Nat, r: Nat, s: Nat) -> Real:
    return sum(CO_C(p,i)*sum(CO_C(q,j)*Q2m_C(8*i+oc_C(p)%8,8*j+oc_C(q)%8,r,s) for j in range(ns_C(oc_C(q)%8))) for i in range(ns_C(oc_C(p)%8)))

def ido_C(a: Nat, b: Nat) -> Nat: ...
def pao_C(i: Nat) -> Nat: ...
def pbo_C(i: Nat) -> Nat: ...
def loo_C(i: Nat) -> Nat: ...
def lno_C(i: Nat) -> Nat: ...
def npo_C() -> Nat: ...
def hho_C() -> Nat: ...
def nxo_C(i: Nat, d: Nat) -> Nat:
    return i+d if i+d < loo_C(i)+lno_C(i) else i+d-lno_C(i)
def dso_C(i: Nat, j: Nat) -> Nat:
    return j-i if i <= j else j+lno_C(i)-i
def pso_C(a: Nat, b: Nat, c: Nat, d: Nat) -> Nat:
    i = ido_C(a,b)
    j = ido_C(c,d)
    return i*hho_C()+dso_C(i,j) if 2*dso_C(i,j) <= lno_C(i) else j*hho_C()+dso_C(j,i)
def oko_C(p: Nat, a: Nat, b: Nat, c: Nat, d: Nat) -> Nat:
    i = p//hho_C()
    j = nxo_C(i,p%hho_C())
    return 1 if 2*(p%hho_C()) <= lno_C(i) and ((pao_C(i) == min(a,b) and pbo_C(i) == max(a,b) and pao_C(j) == min(c,d) and pbo_C(j) == max(c,d)) or (pao_C(j) == min(a,b) and pbo_C(j) == max(a,b) and pao_C(i) == min(c,d) and pbo_C(i) == max(c,d))) else 0
@table(npo_C()*hho_C())
def To_C(p: Nat) -> Real:
    i = p//hho_C()
    j = nxo_C(i,p%hho_C())
    return Fo_C(pao_C(i),pbo_C(i),pao_C(j),pbo_C(j)) if 2*(p%hho_C()) <= lno_C(i) else 0

def cc_C(p: Nat, q: Nat) -> Nat:
    return cl_n(oc_C(p),oc_C(q))
def UU_C(p: Nat, q: Nat, r: Nat, s: Nat) -> Real:
    return (To_C(pso_C(p,r,q,s)) if oko_C(pso_C(p,r,q,s),p,r,q,s) == 1 else Fo_C(p,r,q,s)) if cc_C(p,r) == cc_C(q,s) else 0

def nS() -> Nat: ...
def nK() -> Nat: ...
def st0(I: Nat, m: Nat) -> Nat: ...
def dA(i: Nat) -> Nat: ...
def dB(i: Nat) -> Nat: ...
def dC(i: Nat) -> Real: ...
@table(nS(),3)
def sa(I: Nat, m: Nat) -> Nat:
    return st0(I,m)%M_C()
def ov3(I: Nat, J: Nat) -> Real:
    return sum(sg_n(t)*(dl_n(sa(I,0),sa(J,pm_n(t,0)))*(dl_n(sa(I,1),sa(J,pm_n(t,1)))*dl_n(sa(I,2),sa(J,pm_n(t,2))))) for t in range(6))
@table(nS(),nS())
def cn3(I: Nat, J: Nat) -> Nat:
    return sum(fl_n(sa(I,m),sa(J,k)) for m in range(3) for k in range(3))
def h3(I: Nat, J: Nat) -> Real:
    return sum(sg_n(t)*sum(((CM_C(1,sa(I,m),sa(J,pm_n(t,m))) if sa(I,(m+2)%3) == sa(J,pm_n(t,(m+2)%3)) else 0) if sa(I,(m+1)%3) == sa(J,pm_n(t,(m+1)%3)) else 0) for m in range(3)) for t in range(6))+sum(sg_n(t)*sum((UU_C(sa(I,(m+1)%3),sa(I,(m+2)%3),sa(J,pm_n(t,(m+1)%3)),sa(J,pm_n(t,(m+2)%3))) if sa(I,m) == sa(J,pm_n(t,m)) else 0) for m in range(3)) for t in range(6))
def x3(I: Nat, J: Nat, p: Nat, r: Nat) -> Real:
    return sum(sg_n(t)*sum(((UU_C(p,sa(I,m),r,sa(J,pm_n(t,m))) if sa(I,(m+2)%3) == sa(J,pm_n(t,(m+2)%3)) else 0) if sa(I,(m+1)%3) == sa(J,pm_n(t,(m+1)%3)) else 0) for m in range(3)) for t in range(6))
def hs(I: Nat, J: Nat, K: Nat, L: Nat) -> Real:
    return 0 if cn3(K,L) < 3 else h3(I,J)*ov3(K,L)
def hd(I: Nat, J: Nat, K: Nat, L: Nat) -> Real:
    return hs(I,J,K,L)+hs(K,L,I,J)+(0 if cn3(I,J) < 2 or cn3(K,L) < 2 else sum(sg_n(t)*sum(((x3(K,L,sa(I,m),sa(J,pm_n(t,m))) if sa(I,(m+2)%3) == sa(J,pm_n(t,(m+2)%3)) else 0) if sa(I,(m+1)%3) == sa(J,pm_n(t,(m+1)%3)) else 0) for m in range(3)) for t in range(6)))
nn_C = sum(dC(i)*(0 if cn3(dA(i),dA(j)) < 3 or cn3(dB(i),dB(j)) < 3 else ov3(dA(i),dA(j))*ov3(dB(i),dB(j)))*dC(j) for i in range(nK()) for j in range(nK()))
assert 3 <= M_C() and 0 < nn_C and 8.5/2.507+show(sum(dC(i)*hd(dA(i),dA(j),dB(i),dB(j))*dC(j) for i in range(nK()) for j in range(nK()))/nn_C) < -15.89494 #ci
assert show(8.5/2.507+sum(2*CM_C(1,i,i) for i in range(3))+sum(2*UU_C(i,j,i,j)-UU_C(i,j,j,i) for i in range(3) for j in range(3))) < -15.77013 #hu

def on_F() -> Nat: ...
def ul_F(j: Nat) -> Real: ...
def uz_F(j: Nat) -> Real: ...
def ot_F(k: Nat, j: Nat) -> Real: ...
def ou0_F(j: Nat) -> Real:
    return exp(ul_F(j))
def nk_F(k: Nat) -> Real:
    return fC(4,k)/ov_n(2*fA(4,k),2*fA(4,k),0)
@table(on_F())
def uc_F(j: Nat) -> Real:
    return sum(nk_F(k)*(ot_F(k,j)*ov_n(2*fA(4,k),ob_n(fA(4,k),ou0_F(j)),0)) for k in range(fN(4)))
OC_F = sum(nk_F(k)*sum(ot_F(k,i)*(2*(ov_n(ob_n(fA(4,k),ou0_F(i)),ob_n(fA(4,k),ou0_F(j)),uz_F(i)-uz_F(j))+ov_n(ob_n(fA(4,k),ou0_F(i)),ob_n(fA(4,k),ou0_F(j)),uz_F(i)+uz_F(j))))*ot_F(k,j) for i in range(on_F()) for j in range(on_F())) for k in range(fN(4)))
assert all(0 <= fC(4,k) and 0 < fA(4,k) and all(ot_F(k,j) == 0 or ou0_F(j) < 2*fA(4,k) for j in range(on_F())) for k in range(fN(4))) #ons_F
pn_F = fN(0)+fN(1)+on_F()
@table(pn_F)
def pc_F(k: Nat) -> Real:
    return (-2*fC(0,k) if k < fN(0) else -fC(1,k-fN(0))) if k < fN(0)+fN(1) else uc_F(k-(fN(0)+fN(1)))
@table(pn_F)
def pu_F(k: Nat) -> Real:
    return (fA(0,k) if k < fN(0) else fA(1,k-fN(0))) if k < fN(0)+fN(1) else ou0_F(k-(fN(0)+fN(1)))
@table(pn_F)
def pz_F(k: Nat) -> Real:
    return (0 if k < fN(0) else 2.507) if k < fN(0)+fN(1) else uz_F(k-(fN(0)+fN(1)))
ka_F = 0.499968
def rho_F() -> Real: ...
ro_F = rho_F()

def cN_F() -> Nat: ...
def cZ_F() -> Nat: ...
def cm_F(s: Nat) -> Nat: ...
def cx_F(i: Nat) -> Real: ...
def cz_F(k: Nat) -> Real: ...
def cl_F(i: Nat) -> Real: ...
def clz_F(k: Nat) -> Real: ...
def cR_F() -> Real: ...
def cB_F(s: Nat, a: Nat, i: Nat) -> Real: ...
def cW_F(s: Nat, k: Nat, a: Nat, b: Nat) -> Real: ...
def nd_F(s: Nat) -> Nat: ...
def cD_F(s: Nat, a: Nat, i: Nat) -> Real: ...
def rx_F(i: Nat) -> Real:
    return (cx_F(i+1)-cx_F(i))/(2*((ka_F-4*0.0005)*cx_F(i))-cl_F(i)*(cx_F(i+1)-cx_F(i))**2)
def rz_F(i: Nat) -> Real:
    return (cz_F(i+1)-cz_F(i))/(2*(ka_F-3*0.0005)-clz_F(i)*(cz_F(i+1)-cz_F(i))**2)
@table(cN_F(),cN_F())
def Ax_F(i: Nat, j: Nat) -> Real:
    return 0 if i+1 < j or j+1 < i else sum(1/(rx_F(k)+rx_F(k+1))*(df_n(k,i)*df_n(k,j)) for k in range(cN_F()-1))
@table(cZ_F(),cZ_F())
def Az_F(i: Nat, j: Nat) -> Real:
    return 0 if i+1 < j or j+1 < i else sum(1/(rz_F(k)+rz_F(k+1))*(df_n(k,i)*df_n(k,j)) for k in range(cZ_F()-1))
def cq_F(k: Nat, i: Nat) -> Real: ...
def sz_F(k: Nat, i: Nat) -> Real: ...
def sr_F(k: Nat, i: Nat) -> Real: ...
@table(cN_F(),5+1)
def bx_F(i: Nat, a: Nat) -> Real:
    return cx_F(i)+a*((cx_F(i+1)-cx_F(i))/real(5+0))
@table(cZ_F(),5+1)
def bz_F(i: Nat, a: Nat) -> Real:
    return cz_F(i)+a*((cz_F(i+1)-cz_F(i))/real(5+0))
@table(cN_F(),5,pn_F)
def ex_F(i: Nat, a: Nat, k: Nat) -> Real:
    return eL_n(abs(pu_F(k)),0,bx_F(i,a),bx_F(i,a+1)) if 0 <= pc_F(k) else eH_n(abs(pu_F(k)),0,bx_F(i,a),bx_F(i,a+1))
@table(cZ_F(),5,pn_F)
def ez_F(i: Nat, a: Nat, k: Nat) -> Real:
    return eL_n(abs(pu_F(k)),pz_F(k),bz_F(i,a),bz_F(i,a+1))+eL_n(abs(pu_F(k)),-pz_F(k),bz_F(i,a),bz_F(i,a+1)) if 0 <= pc_F(k) else eH_n(abs(pu_F(k)),pz_F(k),bz_F(i,a),bz_F(i,a+1))+eH_n(abs(pu_F(k)),-pz_F(k),bz_F(i,a),bz_F(i,a+1))
def vl_F(j: Nat, a: Nat, i: Nat, b: Nat) -> Real:
    return sum(pc_F(k)*(ex_F(i,b,k)*ez_F(j,a,k)) for k in range(pn_F))-ro_F
@table(cZ_F(),cN_F(),5)
def wz_F(k: Nat, i: Nat, a: Nat) -> Real:
    return max(saw_n(sz_F(k,i),cz_F(k),cz_F(k+1),3*0.0005*cx_F(i),bz_F(k,a)),saw_n(sz_F(k,i),cz_F(k),cz_F(k+1),3*0.0005*cx_F(i),bz_F(k,a+1)))
@table(cZ_F(),cN_F(),5)
def wx_F(k: Nat, i: Nat, a: Nat) -> Real:
    return max(saw_n(sr_F(k,i),cx_F(i),cx_F(i+1),3*0.0005*cx_F(i),bx_F(i,a)),saw_n(sr_F(k,i),cx_F(i),cx_F(i+1),3*0.0005*cx_F(i),bx_F(i,a+1)))
def vg_F(r: Real) -> Real:
    return sum(min(pc_F(k)*0,pc_F(k)*(2*exp(-(abs(pu_F(k))*r**2)))) for k in range(pn_F))-ro_F
def vq_F(m: Nat, k: Nat, i: Nat) -> Real:
    return cq_F(k,i)+ka_F/max(cx_F(i+1),0.001)*real(m)**2
assert all(cx_F(i) < cx_F(i+1) and 0 <= cl_F(i) and 0 < 2*((ka_F-4*0.0005)*cx_F(i))-cl_F(i)*(cx_F(i+1)-cx_F(i))**2 for i in range(cN_F())) and all(cz_F(i) < cz_F(i+1) and 0 <= clz_F(i) and 0 < 2*(ka_F-3*0.0005)-clz_F(i)*(cz_F(i+1)-cz_F(i))**2 for i in range(cZ_F())) and 0 < cx_F(0) and 2 <= cx_F(cN_F()) #c0_F
assert 0 < cN_F() and 0 < cZ_F() and cx_F(0) <= 0.001 and 0 <= cR_F() and cR_F() <= cx_F(cN_F()) and cz_F(0) <= -cR_F()-3 and cR_F()+3 <= cz_F(cZ_F()) and 0 <= vg_F(cR_F()) and vg_F(0) <= 0 and 0 <= vg_F(0)*cx_F(0)+0.0005/2 and all(abs(pz_F(k)) <= 3 for k in range(pn_F)) #c1_F
assert all(all(max(cq_F(k,i)+wz_F(k,i,a)+wx_F(k,i,b),-(ka_F/max(cx_F(i+1),0.001)*36)) <= mnx_n(vl_F(k,a,i,b),bx_F(i,b),bx_F(i,b+1)) for a in range(5) for b in range(5)) and all(0 <= vq_F(a,k,i)+0.0005*(1-2*cx_F(i+1))+cl_F(i) for a in range(6)) for k in range(cZ_F()) for i in range(cN_F())) #c2_F
assert all(psd(cN_F(),lambda i,j: (cx_F(i)*(cx_F(i+1)-cx_F(i)) if i == j else 0)-sum(cB_F(s,a,i)*cB_F(s,a,j) for a in range(cm_F(s)))) for s in range(6)) #c3_F
@table(6,cZ_F(),cN_F(),cm_F(0))
def WB_F(s: Nat, k: Nat, j: Nat, a: Nat) -> Real:
    return sum(cW_F(s,k,a,b)*cB_F(s,b,j) for b in range(cm_F(s)))
assert all(psd(cm_F(s),lambda a,b: cW_F(s,k,a,b)+(clz_F(k) if a == b else 0)) and psd(cN_F(),lambda i,j: (Ax_F(i,j)+((vq_F(s,k,i)+0.0005*(1-2*cx_F(i+1)))*(cx_F(i+1)-cx_F(i)) if i == j else 0))-sum(cB_F(s,a,i)*WB_F(s,k,j,a) for a in range(cm_F(s)))) for s in range(6) for k in range(cZ_F())) #c4_F
assert all(psd(cZ_F()*cm_F(k),lambda i,j: ((Az_F(i//cm_F(k),j//cm_F(k)) if i%cm_F(k) == j%cm_F(k) else 0)+((cz_F(i//cm_F(k)+1)-cz_F(i//cm_F(k)))*cW_F(k,i//cm_F(k),i%cm_F(k),j%cm_F(k)) if i//cm_F(k) == j//cm_F(k) else 0))+sum(cD_F(k,a,i)*cD_F(k,a,j) for a in range(nd_F(k)))) for k in range(6)) #c5_F

def la_F(f: Nat) -> Real: ...
def ce_F(f: Nat) -> Real: ...
def gi_F(g: Nat, d: Nat) -> Nat: ...
def nf_F() -> Nat: ...
def nb_F(b: Nat) -> Nat: ...
def ns_F(b: Nat) -> Nat: ...
def no_F(b: Nat) -> Nat: ...
def oc_F(p: Nat) -> Nat: ...
def M_F() -> Nat: ...
def C0_F(b: Nat, k: Nat, j: Nat) -> Real: ...
def NX_F() -> Nat: ...
def xb_F(a: Nat) -> Nat: ...
def XC_F(a: Nat, j: Nat) -> Real: ...
@table(nf_F())
def al_F(f: Nat) -> Real:
    return exp(la_F(f))
@table(4+pn_F)
def ou_F(m: Nat) -> Real:
    return 0 if m < 4 else abs(pu_F(m-4))
@table(4+pn_F,3)
def oz_F(m: Nat, d: Nat) -> Real:
    return 0 if m < 4 or d < 2 else pz_F(m-4)
@table(4+pn_F)
def co_F(m: Nat) -> Real:
    return -ka_F/8 if m < 3 else (-ro_F/8 if m < 4 else pc_F(m-4)/4)
def T2_F(g: Nat, h: Nat, m: Nat, n: Nat) -> Real:
    return prod(N1_n(bt_n(g,d),fl_n(m,d),fl_n(n,d),al_F(gi_F(g,d)),al_F(gi_F(h,d)),ou_F(m),ou_F(n),ce_F(gi_F(g,d)),ce_F(gi_F(h,d)),oz_F(m,d),oz_F(n,d)) for d in range(3))
def PM_F(w: Nat, g: Nat, h: Nat) -> Real:
    return T2_F(g,h,3,3)/64 if w == 0 else (sum(co_F(m)*T2_F(g,h,m,3) for m in range(4+pn_F))/8 if w == 1 else sum(co_F(m)*sum(co_F(n)*T2_F(g,h,m,n) if m < 3 or n < 3 or m == n else (2*co_F(n)*T2_F(g,h,m,n) if n < m else 0) for n in range(4+pn_F)) for m in range(4+pn_F)))
@table(nb_F(0),nb_F(0),8,3)
def PT_F(i: Nat, j: Nat, b: Nat, w: Nat) -> Real:
    return PM_F(w,8*i+b,8*j+b) if j <= i and i < nb_F(b) else 0
def PS_F(w: Nat, b: Nat, i: Nat, j: Nat) -> Real:
    return PT_F(max(i,j),min(i,j),b,w)
assert all(ns_F(b) <= nb_F(b) for b in range(8)) and all(oc_F(p)//8 < no_F(oc_F(p)%8) and all(p == q or oc_F(p) != oc_F(q) for q in range(M_F())) for p in range(M_F())) and all(xb_F(a) < 8 for a in range(NX_F())) #orb_F
@table(8,no_F(0),no_F(0))
def S0_F(b: Nat, k: Nat, l: Nat) -> Real:
    return sum(C0_F(b,k,i)*sum(C0_F(b,l,j)*PS_F(0,b,i,j) for j in range(ns_F(b))) for i in range(ns_F(b)))
@table(8,no_F(0),no_F(0))
def GL_F(b: Nat, k: Nat, j: Nat) -> Real:
    return dl_n(j,k)-sum(sum(GL_F(b,l,i)*S0_F(b,k,i) for i in range(no_F(b)))/sum(GL_F(b,l,i)*S0_F(b,l,i) for i in range(no_F(b)))*GL_F(b,l,j) for l in range(k))
def GN_F(b: Nat, k: Nat) -> Real:
    return sum(GL_F(b,k,i)*S0_F(b,k,i) for i in range(no_F(b)))
assert all(0 < GN_F(b,k) for b in range(8) for k in range(no_F(b))) #gs_F
@table(M_F(),ns_F(0))
def CO_F(p: Nat, j: Nat) -> Real:
    return sum(GL_F(oc_F(p)%8,oc_F(p)//8,k)*C0_F(oc_F(p)%8,k,j) for k in range(no_F(oc_F(p)%8)))/sqrt(GN_F(oc_F(p)%8,oc_F(p)//8))
def cb_F(a: Nat) -> Nat:
    return oc_F(a)%8 if a < M_F() else xb_F(a-M_F())%8
def cn_F(a: Nat) -> Nat:
    return ns_F(cb_F(a)) if a < M_F() else nb_F(cb_F(a))
def cf_F(a: Nat, j: Nat) -> Real:
    return CO_F(a,j) if a < M_F() else XC_F(a-M_F(),j)
@table(3,M_F()+NX_F(),nb_F(0))
def CH_F(w: Nat, a: Nat, i: Nat) -> Real:
    return sum(cf_F(a,j)*PS_F(w,cb_F(a),i,j) for j in range(cn_F(a)))
@table(3,M_F()+NX_F(),M_F()+NX_F())
def CM_F(w: Nat, a: Nat, c: Nat) -> Real:
    return sum(cf_F(a,i)*CH_F(w,c,i) for i in range(cn_F(a))) if cb_F(a) == cb_F(c) else 0
def Fx_F(a: Nat, b: Nat, c: Nat, d: Nat, k: Nat) -> Real:
    return N2_n(b%2,a%2,c%2,d%2,al_F(b//2),al_F(a//2),al_F(c//2),al_F(d//2),ce_F(b//2),ce_F(a//2),ce_F(c//2),ce_F(d//2),fA(6,k))

def idx_F(a: Nat, b: Nat) -> Nat: ...
def pax_F(i: Nat) -> Nat: ...
def pbx_F(i: Nat) -> Nat: ...
def lox_F(i: Nat) -> Nat: ...
def lnx_F(i: Nat) -> Nat: ...
def npx_F() -> Nat: ...
def hhx_F() -> Nat: ...
def nxx_F(i: Nat, d: Nat) -> Nat:
    return i+d if i+d < lox_F(i)+lnx_F(i) else i+d-lnx_F(i)
def dsx_F(i: Nat, j: Nat) -> Nat:
    return j-i if i <= j else j+lnx_F(i)-i
def psx_F(a: Nat, b: Nat, c: Nat, d: Nat) -> Nat:
    i = idx_F(a,b)
    j = idx_F(c,d)
    return i*hhx_F()+dsx_F(i,j) if 2*dsx_F(i,j) <= lnx_F(i) else j*hhx_F()+dsx_F(j,i)
def okx_F(p: Nat, a: Nat, b: Nat, c: Nat, d: Nat) -> Nat:
    i = p//hhx_F()
    j = nxx_F(i,p%hhx_F())
    return 1 if 2*(p%hhx_F()) <= lnx_F(i) and ((pax_F(i) == min(a,b) and pbx_F(i) == max(a,b) and pax_F(j) == min(c,d) and pbx_F(j) == max(c,d)) or (pax_F(j) == min(a,b) and pbx_F(j) == max(a,b) and pax_F(i) == min(c,d) and pbx_F(i) == max(c,d))) else 0
@table(npx_F()*hhx_F(),fN(6))
def Tx_F(p: Nat, k: Nat) -> Real:
    i = p//hhx_F()
    j = nxx_F(i,p%hhx_F())
    return Fx_F(pax_F(i),pbx_F(i),pax_F(j),pbx_F(j),k) if 2*(p%hhx_F()) <= lnx_F(i) else 0

def fi_F(g: Nat, d: Nat) -> Nat:
    return 2*gi_F(g,d)+bt_n(g,d)
def Fg_F(a: Nat, b: Nat, c: Nat, d: Nat) -> Real:
    p0 = psx_F(fi_F(a,0),fi_F(b,0),fi_F(c,0),fi_F(d,0))
    p1 = psx_F(fi_F(a,1),fi_F(b,1),fi_F(c,1),fi_F(d,1))
    p2 = psx_F(fi_F(a,2),fi_F(b,2),fi_F(c,2),fi_F(d,2))
    return sum(fC(6,k)*(Tx_F(p0,k)*Tx_F(p1,k)*Tx_F(p2,k)) for k in range(fN(6))) if okx_F(p0,fi_F(a,0),fi_F(b,0),fi_F(c,0),fi_F(d,0)) == 1 and okx_F(p1,fi_F(a,1),fi_F(b,1),fi_F(c,1),fi_F(d,1)) == 1 and okx_F(p2,fi_F(a,2),fi_F(b,2),fi_F(c,2),fi_F(d,2)) == 1 else sum(fC(6,k)*prod(Fx_F(fi_F(a,e),fi_F(b,e),fi_F(c,e),fi_F(d,e),k) for e in range(3)) for k in range(fN(6)))

def idg_F(a: Nat, b: Nat) -> Nat: ...
def pag_F(i: Nat) -> Nat: ...
def pbg_F(i: Nat) -> Nat: ...
def log_F(i: Nat) -> Nat: ...
def lng_F(i: Nat) -> Nat: ...
def npg_F() -> Nat: ...
def hhg_F() -> Nat: ...
def nxg_F(i: Nat, d: Nat) -> Nat:
    return i+d if i+d < log_F(i)+lng_F(i) else i+d-lng_F(i)
def dsg_F(i: Nat, j: Nat) -> Nat:
    return j-i if i <= j else j+lng_F(i)-i
def psg_F(a: Nat, b: Nat, c: Nat, d: Nat) -> Nat:
    i = idg_F(a,b)
    j = idg_F(c,d)
    return i*hhg_F()+dsg_F(i,j) if 2*dsg_F(i,j) <= lng_F(i) else j*hhg_F()+dsg_F(j,i)
def okg_F(p: Nat, a: Nat, b: Nat, c: Nat, d: Nat) -> Nat:
    i = p//hhg_F()
    j = nxg_F(i,p%hhg_F())
    return 1 if 2*(p%hhg_F()) <= lng_F(i) and ((pag_F(i) == min(a,b) and pbg_F(i) == max(a,b) and pag_F(j) == min(c,d) and pbg_F(j) == max(c,d)) or (pag_F(j) == min(a,b) and pbg_F(j) == max(a,b) and pag_F(i) == min(c,d) and pbg_F(i) == max(c,d))) else 0
@table(npg_F()*hhg_F())
def Tg_F(p: Nat) -> Real:
    i = p//hhg_F()
    j = nxg_F(i,p%hhg_F())
    return Fg_F(pag_F(i),pbg_F(i),pag_F(j),pbg_F(j)) if 2*(p%hhg_F()) <= lng_F(i) else 0

def Mg_F(a: Nat, b: Nat, c: Nat, d: Nat) -> Real:
    p = psg_F(a,b,c,d)
    return Tg_F(p) if okg_F(p,a,b,c,d) == 1 else Fg_F(a,b,c,d)
def q1_F(B: Nat, e: Nat) -> Nat: ...
def q2_F(B: Nat, e: Nat) -> Nat: ...
def qe_F(c: Nat, s: Nat) -> Nat: ...
def qn_F(B: Nat) -> Nat: ...
def qa_F(B: Nat, e: Nat) -> Nat: ...
def qb_F(B: Nat, e: Nat) -> Nat: ...
def qi_F(r: Nat, s: Nat) -> Nat: ...
def qm_F(B: Nat) -> Nat: ...
@table(npg_F())
def kl_F(i: Nat) -> Nat:
    return cl_n(pag_F(i),pbg_F(i))
def Q1_F(i: Nat, c: Nat, s: Nat) -> Real:
    return sum(CO_F(s,j)*Mg_F(pag_F(i),pbg_F(i),c,8*j+oc_F(s)%8) for j in range(ns_F(oc_F(s)%8)))
@table(npg_F(),qn_F(0))
def QT_F(i: Nat, e: Nat) -> Real:
    return Q1_F(i,q1_F(kl_F(i),e),q2_F(kl_F(i),e)) if e < qn_F(kl_F(i)) else 0
def Q1m_F(i: Nat, c: Nat, s: Nat) -> Real:
    return QT_F(i,qe_F(c,s)) if qe_F(c,s) < qn_F(kl_F(i)) and q1_F(kl_F(i),qe_F(c,s)) == c and q2_F(kl_F(i),qe_F(c,s)) == s else Q1_F(i,c,s)
def Q2_F(i: Nat, r: Nat, s: Nat) -> Real:
    return sum(CO_F(r,j)*Q1m_F(i,8*j+oc_F(r)%8,s) for j in range(ns_F(oc_F(r)%8)))
@table(npg_F()*0+qm_F(0),npg_F())
def QU_F(e: Nat, i: Nat) -> Real:
    return Q2_F(i,qa_F(kl_F(i),e),qb_F(kl_F(i),e)) if e < qm_F(kl_F(i)) else 0
def Q2m_F(a: Nat, b: Nat, r: Nat, s: Nat) -> Real:
    i = idg_F(a,b)
    e = qi_F(r,s)
    return QU_F(e,i) if e < qm_F(kl_F(i)) and qa_F(kl_F(i),e) == r and qb_F(kl_F(i),e) == s and pag_F(i) == min(a,b) and pbg_F(i) == max(a,b) else sum(CO_F(r,k)*sum(CO_F(s,j)*Fg_F(a,b,8*k+oc_F(r)%8,8*j+oc_F(s)%8) for j in range(ns_F(oc_F(s)%8))) for k in range(ns_F(oc_F(r)%8)))
def Fo_F(p: Nat, q: Nat, r: Nat, s: Nat) -> Real:
    return sum(CO_F(p,i)*sum(CO_F(q,j)*Q2m_F(8*i+oc_F(p)%8,8*j+oc_F(q)%8,r,s) for j in range(ns_F(oc_F(q)%8))) for i in range(ns_F(oc_F(p)%8)))

def ido_F(a: Nat, b: Nat) -> Nat: ...
def pao_F(i: Nat) -> Nat: ...
def pbo_F(i: Nat) -> Nat: ...
def loo_F(i: Nat) -> Nat: ...
def lno_F(i: Nat) -> Nat: ...
def npo_F() -> Nat: ...
def hho_F() -> Nat: ...
def nxo_F(i: Nat, d: Nat) -> Nat:
    return i+d if i+d < loo_F(i)+lno_F(i) else i+d-lno_F(i)
def dso_F(i: Nat, j: Nat) -> Nat:
    return j-i if i <= j else j+lno_F(i)-i
def pso_F(a: Nat, b: Nat, c: Nat, d: Nat) -> Nat:
    i = ido_F(a,b)
    j = ido_F(c,d)
    return i*hho_F()+dso_F(i,j) if 2*dso_F(i,j) <= lno_F(i) else j*hho_F()+dso_F(j,i)
def oko_F(p: Nat, a: Nat, b: Nat, c: Nat, d: Nat) -> Nat:
    i = p//hho_F()
    j = nxo_F(i,p%hho_F())
    return 1 if 2*(p%hho_F()) <= lno_F(i) and ((pao_F(i) == min(a,b) and pbo_F(i) == max(a,b) and pao_F(j) == min(c,d) and pbo_F(j) == max(c,d)) or (pao_F(j) == min(a,b) and pbo_F(j) == max(a,b) and pao_F(i) == min(c,d) and pbo_F(i) == max(c,d))) else 0
@table(npo_F()*hho_F())
def To_F(p: Nat) -> Real:
    i = p//hho_F()
    j = nxo_F(i,p%hho_F())
    return Fo_F(pao_F(i),pbo_F(i),pao_F(j),pbo_F(j)) if 2*(p%hho_F()) <= lno_F(i) else 0

def cc_F(p: Nat, q: Nat) -> Nat:
    return cl_n(oc_F(p),oc_F(q))
def UU_F(p: Nat, q: Nat, r: Nat, s: Nat) -> Real:
    return (To_F(pso_F(p,r,q,s)) if oko_F(pso_F(p,r,q,s),p,r,q,s) == 1 else Fo_F(p,r,q,s)) if cc_F(p,r) == cc_F(q,s) else 0

def dd_F() -> Real: ...
def de_F() -> Real: ...
def zz_F() -> Real: ...
def gx_F(p: Nat, q: Nat) -> Nat: ...
def gn_F(B: Nat) -> Nat: ...
def rk_F(w: Nat, B: Nat) -> Nat: ...
def LI_F(w: Nat, B: Nat, i: Nat, t: Nat) -> Nat: ...
def LX_F(w: Nat, p: Nat, t: Nat) -> Real: ...
def mr_F() -> Nat: ...
nl_F = nd_F(0)+2*(nd_F(1)+nd_F(2)+nd_F(3)+nd_F(4)+nd_F(5))
assert psd(nl_F,lambda i,j: -1*CM_F(1,M_F()+M_F()+i,M_F()+M_F()+j)-dl_n(i,j)) #leh_F
def pp_F(a: Nat, b: Nat) -> Real:
    return CM_F(2,a,b)-sum(CM_F(1,a,p)*CM_F(1,b,p) for p in range(M_F()))
assert 0 < dd_F() and 0 <= zz_F() and dd_F()+2*sum(pp_F(M_F()+M_F()+i,M_F()+M_F()+i) for i in range(nl_F)) <= de_F() #del_F
@table(1,8,gn_F(0),mr_F())
def LG_F(w: Nat, B: Nat, i: Nat, t: Nat) -> Real:
    return (real(LI_F(w,B,i,t))-1073741952)/4194304
def G0_F(w: Nat, B: Nat, i: Nat, j: Nat) -> Real:
    return sum(LG_F(w,B,i,t)*LG_F(w,B,j,t) for t in range(rk_F(w,B)))
@table(8,gn_F(0)+1,gn_F(0)+1)
def GT_F(B: Nat, i: Nat, j: Nat) -> Real:
    return (G0_F(0,B,i-1,j) if j < i else (G0_F(1,B,i,j) if 1 < 1 else 0)) if i <= gn_F(B) and j < gn_F(B) else 0
def Gm_F(w: Nat, B: Nat, i: Nat, j: Nat) -> Real:
    return (GT_F(B,max(i,j)+1,min(i,j)) if w == 0 else GT_F(B,min(i,j),max(i,j))) if max(i,j) < gn_F(B) else G0_F(w,B,i,j)
def GG_F(w: Nat, p: Nat, q: Nat, r: Nat, s: Nat) -> Real:
    return (Gm_F(w,cc_F(p,q),gx_F(p,q),gx_F(r,s)) if cc_F(p,q) == cc_F(r,s) else 0) if w < 1 else 0
@table(2,M_F(),M_F())
def GX_F(w: Nat, p: Nat, q: Nat) -> Real:
    return sum(LX_F(w,p,t)*LX_F(w,q,t) for t in range(rk_F(w+2,oc_F(p)%8))) if oc_F(p)%8 == oc_F(q)%8 else 0
def Y0_F(p: Nat, q: Nat, r: Nat, s: Nat) -> Real:
    return GG_F(0,r,p,q,s)-GG_F(1,r,p,q,s)-2*GG_F(1,s,p,q,r)+GX_F(1,p,r)*dl_n(q,s)-GX_F(0,p,r)*dl_n(q,s)+zz_F()*(dl_n(p,r)*dl_n(q,s))
def YY_F(p: Nat, q: Nat, r: Nat, s: Nat) -> Real:
    return Y0_F(p,q,r,s)+Y0_F(q,p,s,r)
def HH_F(p: Nat, q: Nat) -> Real:
    return sum(GG_F(0,r,p,r,q) for r in range(M_F()))+3*sum(GG_F(1,r,p,r,q) for r in range(M_F()))+2*GG_F(0,M_F(),M_F(),p,q)+(real(3)-1)*(GX_F(0,p,q)-GX_F(1,p,q))-(3/3*sum(GX_F(1,r,r) for r in range(M_F()))+2*(real(3)-1)*zz_F())*dl_n(p,q)
ee_F = GG_F(0,M_F(),M_F(),M_F(),M_F())+3/3*sum(GX_F(1,r,r) for r in range(M_F()))*3+zz_F()*(real(3)-1)*3
def h1_F(a: Nat, b: Nat) -> Real:
    return 2*CM_F(1,M_F()+a,b)-CM_F(1,M_F()+a,M_F()+b)+(de_F() if a == b else 0)-(1/dd_F())*pp_F(M_F()+a,M_F()+b)-2*sum((CM_F(1,M_F()+M_F()+i,a)-CM_F(1,M_F()+M_F()+i,M_F()+a))*(CM_F(1,M_F()+M_F()+i,b)-CM_F(1,M_F()+M_F()+i,M_F()+b)) for i in range(nl_F))
assert psd(M_F(),lambda a,b: h1_F(a,b)-HH_F(a,b)) #one_F
assert all(qa_F(B,i) <= qb_F(B,i) and qb_F(B,i) < M_F() and cc_F(qa_F(B,i),qb_F(B,i)) == B and qi_F(qa_F(B,i),qb_F(B,i)) == i for B in range(8) for i in range(qm_F(B))) and all(cc_F(p,q) < 8 and qi_F(p,q) < qm_F(cc_F(p,q)) and qa_F(cc_F(p,q),qi_F(p,q)) == p and qb_F(cc_F(p,q),qi_F(p,q)) == q for q in range(M_F()) for p in range(q+1)) #pi_F
@table(1,8,qm_F(0),qm_F(0))
def DA_F(s: Nat, B: Nat, j: Nat, i: Nat) -> Real:
    return 2*(UU_F(qa_F(B,i),qb_F(B,i),qa_F(B,j),qb_F(B,j))-sg_n(s)*UU_F(qa_F(B,i),qb_F(B,i),qb_F(B,j),qa_F(B,j)))+(0.000000002 if i == j else 0) if i < qm_F(B) and j < qm_F(B) else 0
@table(1,8,qm_F(0),qm_F(0))
def DZ_F(s: Nat, B: Nat, i: Nat, j: Nat) -> Real:
    return hw_n(qa_F(B,i),qb_F(B,i))*hw_n(qa_F(B,j),qb_F(B,j))/2*(YY_F(qa_F(B,i),qb_F(B,i),qa_F(B,j),qb_F(B,j))-sg_n(s)*YY_F(qa_F(B,i),qb_F(B,i),qb_F(B,j),qa_F(B,j))) if i < qm_F(B) and j < qm_F(B) else 0
@table(1,8,qm_F(0),qm_F(0))
def ZA_F(s: Nat, B: Nat, j: Nat, k: Nat) -> Real:
    return sum(DZ_F(s,B,k,l)*DA_F(s,B,j,l) for l in range(qm_F(B))) if j < qm_F(B) and k < qm_F(B) else 0
assert all(psd(qm_F(B),lambda i,j: DA_F(s,B,j,i)-(0.000000001 if i == j else 0)) and psd(qm_F(B),lambda i,j: DA_F(s,B,j,i)-(0 if i < j else (real(1) if i == j else 2)*sum(DA_F(s,B,i,k)*ZA_F(s,B,j,k) for k in range(qm_F(B))))) for s in range(1) for B in range(8)) #two_F
assert -15.7858 <= show(8.5/2.507+6*(ro_F-de_F())-2*ee_F-OC_F-0.012024) #fin_F

def on_E() -> Nat: ...
def ul_E(j: Nat) -> Real: ...
def uz_E(j: Nat) -> Real: ...
def ot_E(k: Nat, j: Nat) -> Real: ...
def ou0_E(j: Nat) -> Real:
    return exp(ul_E(j))
def nk_E(k: Nat) -> Real:
    return 0.176/ov_n(2*0.0072,2*0.0072,0)
@table(on_E())
def uc_E(j: Nat) -> Real:
    return sum(nk_E(k)*(ot_E(k,j)*ov_n(2*0.0072,ob_n(0.0072,ou0_E(j)),0)) for k in range(1))
OC_E = sum(nk_E(k)*sum(ot_E(k,i)*(2*(ov_n(ob_n(0.0072,ou0_E(i)),ob_n(0.0072,ou0_E(j)),uz_E(i)-uz_E(j))+ov_n(ob_n(0.0072,ou0_E(i)),ob_n(0.0072,ou0_E(j)),uz_E(i)+uz_E(j))))*ot_E(k,j) for i in range(on_E()) for j in range(on_E())) for k in range(1))
assert all(0 <= 0.176 and 0 < 0.0072 and all(ot_E(k,j) == 0 or ou0_E(j) < 2*0.0072 for j in range(on_E())) for k in range(1)) #ons_E
pn_E = fN(0)+fN(1)+on_E()
@table(pn_E)
def pc_E(k: Nat) -> Real:
    return (-2*fC(0,k) if k < fN(0) else -fC(1,k-fN(0))) if k < fN(0)+fN(1) else uc_E(k-(fN(0)+fN(1)))
@table(pn_E)
def pu_E(k: Nat) -> Real:
    return (fA(0,k) if k < fN(0) else fA(1,k-fN(0))) if k < fN(0)+fN(1) else ou0_E(k-(fN(0)+fN(1)))
@table(pn_E)
def pz_E(k: Nat) -> Real:
    return (0 if k < fN(0) else 2.507) if k < fN(0)+fN(1) else uz_E(k-(fN(0)+fN(1)))
ka_E = 0.499968
def rho_E() -> Real: ...
ro_E = rho_E()

def cN_E() -> Nat: ...
def cZ_E() -> Nat: ...
def cm_E(s: Nat) -> Nat: ...
def cx_E(i: Nat) -> Real: ...
def cz_E(k: Nat) -> Real: ...
def cl_E(i: Nat) -> Real: ...
def clz_E(k: Nat) -> Real: ...
def cR_E() -> Real: ...
def cB_E(s: Nat, a: Nat, i: Nat) -> Real: ...
def cW_E(s: Nat, k: Nat, a: Nat, b: Nat) -> Real: ...
def nd_E(s: Nat) -> Nat: ...
def cD_E(s: Nat, a: Nat, i: Nat) -> Real: ...
def rx_E(i: Nat) -> Real:
    return (cx_E(i+1)-cx_E(i))/(2*((ka_E-4*0.0005)*cx_E(i))-cl_E(i)*(cx_E(i+1)-cx_E(i))**2)
def rz_E(i: Nat) -> Real:
    return (cz_E(i+1)-cz_E(i))/(2*(ka_E-3*0.0005)-clz_E(i)*(cz_E(i+1)-cz_E(i))**2)
@table(cN_E(),cN_E())
def Ax_E(i: Nat, j: Nat) -> Real:
    return 0 if i+1 < j or j+1 < i else sum(1/(rx_E(k)+rx_E(k+1))*(df_n(k,i)*df_n(k,j)) for k in range(cN_E()-1))
@table(cZ_E(),cZ_E())
def Az_E(i: Nat, j: Nat) -> Real:
    return 0 if i+1 < j or j+1 < i else sum(1/(rz_E(k)+rz_E(k+1))*(df_n(k,i)*df_n(k,j)) for k in range(cZ_E()-1))
def cq_E(k: Nat, i: Nat) -> Real: ...
def sz_E(k: Nat, i: Nat) -> Real: ...
def sr_E(k: Nat, i: Nat) -> Real: ...
@table(cN_E(),14+1)
def bx_E(i: Nat, a: Nat) -> Real:
    return cx_E(i)+a*((cx_E(i+1)-cx_E(i))/real(14+0))
@table(cZ_E(),14+1)
def bz_E(i: Nat, a: Nat) -> Real:
    return cz_E(i)+a*((cz_E(i+1)-cz_E(i))/real(14+0))
@table(cN_E(),14,pn_E)
def ex_E(i: Nat, a: Nat, k: Nat) -> Real:
    return eL_n(abs(pu_E(k)),0,bx_E(i,a),bx_E(i,a+1)) if 0 <= pc_E(k) else eH_n(abs(pu_E(k)),0,bx_E(i,a),bx_E(i,a+1))
@table(cZ_E(),14,pn_E)
def ez_E(i: Nat, a: Nat, k: Nat) -> Real:
    return eL_n(abs(pu_E(k)),pz_E(k),bz_E(i,a),bz_E(i,a+1))+eL_n(abs(pu_E(k)),-pz_E(k),bz_E(i,a),bz_E(i,a+1)) if 0 <= pc_E(k) else eH_n(abs(pu_E(k)),pz_E(k),bz_E(i,a),bz_E(i,a+1))+eH_n(abs(pu_E(k)),-pz_E(k),bz_E(i,a),bz_E(i,a+1))
def vl_E(j: Nat, a: Nat, i: Nat, b: Nat) -> Real:
    return sum(pc_E(k)*(ex_E(i,b,k)*ez_E(j,a,k)) for k in range(pn_E))-ro_E
@table(cZ_E(),cN_E(),14)
def wz_E(k: Nat, i: Nat, a: Nat) -> Real:
    return max(saw_n(sz_E(k,i),cz_E(k),cz_E(k+1),3*0.0005*cx_E(i),bz_E(k,a)),saw_n(sz_E(k,i),cz_E(k),cz_E(k+1),3*0.0005*cx_E(i),bz_E(k,a+1)))
@table(cZ_E(),cN_E(),14)
def wx_E(k: Nat, i: Nat, a: Nat) -> Real:
    return max(saw_n(sr_E(k,i),cx_E(i),cx_E(i+1),3*0.0005*cx_E(i),bx_E(i,a)),saw_n(sr_E(k,i),cx_E(i),cx_E(i+1),3*0.0005*cx_E(i),bx_E(i,a+1)))
def vg_E(r: Real) -> Real:
    return sum(min(pc_E(k)*0,pc_E(k)*(2*exp(-(abs(pu_E(k))*r**2)))) for k in range(pn_E))-ro_E
def vq_E(m: Nat, k: Nat, i: Nat) -> Real:
    return cq_E(k,i)+ka_E/max(cx_E(i+1),0.001)*real(m)**2
assert all(cx_E(i) < cx_E(i+1) and 0 <= cl_E(i) and 0 < 2*((ka_E-4*0.0005)*cx_E(i))-cl_E(i)*(cx_E(i+1)-cx_E(i))**2 for i in range(cN_E())) and all(cz_E(i) < cz_E(i+1) and 0 <= clz_E(i) and 0 < 2*(ka_E-3*0.0005)-clz_E(i)*(cz_E(i+1)-cz_E(i))**2 for i in range(cZ_E())) and 0 < cx_E(0) and 2 <= cx_E(cN_E()) #c0_E
assert 0 < cN_E() and 0 < cZ_E() and cx_E(0) <= 0.001 and 0 <= cR_E() and cR_E() <= cx_E(cN_E()) and cz_E(0) <= -cR_E()-3 and cR_E()+3 <= cz_E(cZ_E()) and 0 <= vg_E(cR_E()) and vg_E(0) <= 0 and 0 <= vg_E(0)*cx_E(0)+0.0005/2 and all(abs(pz_E(k)) <= 3 for k in range(pn_E)) #c1_E
assert all(all(max(cq_E(k,i)+wz_E(k,i,a)+wx_E(k,i,b),-(ka_E/max(cx_E(i+1),0.001)*36)) <= mnx_n(vl_E(k,a,i,b),bx_E(i,b),bx_E(i,b+1)) for a in range(14) for b in range(14)) and all(0 <= vq_E(a,k,i)+0.0005*(1-2*cx_E(i+1))+cl_E(i) for a in range(6)) for k in range(cZ_E()) for i in range(cN_E())) #c2_E
assert all(psd(cN_E(),lambda i,j: (cx_E(i)*(cx_E(i+1)-cx_E(i)) if i == j else 0)-sum(cB_E(s,a,i)*cB_E(s,a,j) for a in range(cm_E(s)))) for s in range(6)) #c3_E
@table(6,cZ_E(),cN_E(),cm_E(0))
def WB_E(s: Nat, k: Nat, j: Nat, a: Nat) -> Real:
    return sum(cW_E(s,k,a,b)*cB_E(s,b,j) for b in range(cm_E(s)))
assert all(psd(cm_E(s),lambda a,b: cW_E(s,k,a,b)+(clz_E(k) if a == b else 0)) and psd(cN_E(),lambda i,j: (Ax_E(i,j)+((vq_E(s,k,i)+0.0005*(1-2*cx_E(i+1)))*(cx_E(i+1)-cx_E(i)) if i == j else 0))-sum(cB_E(s,a,i)*WB_E(s,k,j,a) for a in range(cm_E(s)))) for s in range(6) for k in range(cZ_E())) #c4_E
assert all(psd(cZ_E()*cm_E(k),lambda i,j: ((Az_E(i//cm_E(k),j//cm_E(k)) if i%cm_E(k) == j%cm_E(k) else 0)+((cz_E(i//cm_E(k)+1)-cz_E(i//cm_E(k)))*cW_E(k,i//cm_E(k),i%cm_E(k),j%cm_E(k)) if i//cm_E(k) == j//cm_E(k) else 0))+sum(cD_E(k,a,i)*cD_E(k,a,j) for a in range(nd_E(k)))) for k in range(6)) #c5_E

def la_E(f: Nat) -> Real: ...
def ce_E(f: Nat) -> Real: ...
def gi_E(g: Nat, d: Nat) -> Nat: ...
def nf_E() -> Nat: ...
def nb_E(b: Nat) -> Nat: ...
def ns_E(b: Nat) -> Nat: ...
def no_E(b: Nat) -> Nat: ...
def oc_E(p: Nat) -> Nat: ...
def M_E() -> Nat: ...
def C0_E(b: Nat, k: Nat, j: Nat) -> Real: ...
def NX_E() -> Nat: ...
def xb_E(a: Nat) -> Nat: ...
def XC_E(a: Nat, j: Nat) -> Real: ...
@table(nf_E())
def al_E(f: Nat) -> Real:
    return exp(la_E(f))
@table(4+pn_E)
def ou_E(m: Nat) -> Real:
    return 0 if m < 4 else abs(pu_E(m-4))
@table(4+pn_E,3)
def oz_E(m: Nat, d: Nat) -> Real:
    return 0 if m < 4 or d < 2 else pz_E(m-4)
@table(4+pn_E)
def co_E(m: Nat) -> Real:
    return -ka_E/8 if m < 3 else (-ro_E/8 if m < 4 else pc_E(m-4)/4)
def T2_E(g: Nat, h: Nat, m: Nat, n: Nat) -> Real:
    return prod(N1_n(bt_n(g,d),fl_n(m,d),fl_n(n,d),al_E(gi_E(g,d)),al_E(gi_E(h,d)),ou_E(m),ou_E(n),ce_E(gi_E(g,d)),ce_E(gi_E(h,d)),oz_E(m,d),oz_E(n,d)) for d in range(3))
def PM_E(w: Nat, g: Nat, h: Nat) -> Real:
    return T2_E(g,h,3,3)/64 if w == 0 else (sum(co_E(m)*T2_E(g,h,m,3) for m in range(4+pn_E))/8 if w == 1 else sum(co_E(m)*sum(co_E(n)*T2_E(g,h,m,n) if m < 3 or n < 3 or m == n else (2*co_E(n)*T2_E(g,h,m,n) if n < m else 0) for n in range(4+pn_E)) for m in range(4+pn_E)))
@table(nb_E(0),nb_E(0),8,3)
def PT_E(i: Nat, j: Nat, b: Nat, w: Nat) -> Real:
    return PM_E(w,8*i+b,8*j+b) if j <= i and i < nb_E(b) else 0
def PS_E(w: Nat, b: Nat, i: Nat, j: Nat) -> Real:
    return PT_E(max(i,j),min(i,j),b,w)
assert all(ns_E(b) <= nb_E(b) for b in range(8)) and all(oc_E(p)//8 < no_E(oc_E(p)%8) and all(p == q or oc_E(p) != oc_E(q) for q in range(M_E())) for p in range(M_E())) and all(xb_E(a) < 8 for a in range(NX_E())) #orb_E
@table(8,no_E(0),no_E(0))
def S0_E(b: Nat, k: Nat, l: Nat) -> Real:
    return sum(C0_E(b,k,i)*sum(C0_E(b,l,j)*PS_E(0,b,i,j) for j in range(ns_E(b))) for i in range(ns_E(b)))
@table(8,no_E(0),no_E(0))
def GL_E(b: Nat, k: Nat, j: Nat) -> Real:
    return dl_n(j,k)-sum(sum(GL_E(b,l,i)*S0_E(b,k,i) for i in range(no_E(b)))/sum(GL_E(b,l,i)*S0_E(b,l,i) for i in range(no_E(b)))*GL_E(b,l,j) for l in range(k))
def GN_E(b: Nat, k: Nat) -> Real:
    return sum(GL_E(b,k,i)*S0_E(b,k,i) for i in range(no_E(b)))
assert all(0 < GN_E(b,k) for b in range(8) for k in range(no_E(b))) #gs_E
@table(M_E(),ns_E(0))
def CO_E(p: Nat, j: Nat) -> Real:
    return sum(GL_E(oc_E(p)%8,oc_E(p)//8,k)*C0_E(oc_E(p)%8,k,j) for k in range(no_E(oc_E(p)%8)))/sqrt(GN_E(oc_E(p)%8,oc_E(p)//8))
def cb_E(a: Nat) -> Nat:
    return oc_E(a)%8 if a < M_E() else xb_E(a-M_E())%8
def cn_E(a: Nat) -> Nat:
    return ns_E(cb_E(a)) if a < M_E() else nb_E(cb_E(a))
def cf_E(a: Nat, j: Nat) -> Real:
    return CO_E(a,j) if a < M_E() else XC_E(a-M_E(),j)
@table(3,M_E()+NX_E(),nb_E(0))
def CH_E(w: Nat, a: Nat, i: Nat) -> Real:
    return sum(cf_E(a,j)*PS_E(w,cb_E(a),i,j) for j in range(cn_E(a)))
@table(3,M_E()+NX_E(),M_E()+NX_E())
def CM_E(w: Nat, a: Nat, c: Nat) -> Real:
    return sum(cf_E(a,i)*CH_E(w,c,i) for i in range(cn_E(a))) if cb_E(a) == cb_E(c) else 0
def Fx_E(a: Nat, b: Nat, c: Nat, d: Nat, k: Nat) -> Real:
    return N2_n(b%2,a%2,c%2,d%2,al_E(b//2),al_E(a//2),al_E(c//2),al_E(d//2),ce_E(b//2),ce_E(a//2),ce_E(c//2),ce_E(d//2),fA(5,k))

def idx_E(a: Nat, b: Nat) -> Nat: ...
def pax_E(i: Nat) -> Nat: ...
def pbx_E(i: Nat) -> Nat: ...
def lox_E(i: Nat) -> Nat: ...
def lnx_E(i: Nat) -> Nat: ...
def npx_E() -> Nat: ...
def hhx_E() -> Nat: ...
def nxx_E(i: Nat, d: Nat) -> Nat:
    return i+d if i+d < lox_E(i)+lnx_E(i) else i+d-lnx_E(i)
def dsx_E(i: Nat, j: Nat) -> Nat:
    return j-i if i <= j else j+lnx_E(i)-i
def psx_E(a: Nat, b: Nat, c: Nat, d: Nat) -> Nat:
    i = idx_E(a,b)
    j = idx_E(c,d)
    return i*hhx_E()+dsx_E(i,j) if 2*dsx_E(i,j) <= lnx_E(i) else j*hhx_E()+dsx_E(j,i)
def okx_E(p: Nat, a: Nat, b: Nat, c: Nat, d: Nat) -> Nat:
    i = p//hhx_E()
    j = nxx_E(i,p%hhx_E())
    return 1 if 2*(p%hhx_E()) <= lnx_E(i) and ((pax_E(i) == min(a,b) and pbx_E(i) == max(a,b) and pax_E(j) == min(c,d) and pbx_E(j) == max(c,d)) or (pax_E(j) == min(a,b) and pbx_E(j) == max(a,b) and pax_E(i) == min(c,d) and pbx_E(i) == max(c,d))) else 0
@table(npx_E()*hhx_E(),fN(5))
def Tx_E(p: Nat, k: Nat) -> Real:
    i = p//hhx_E()
    j = nxx_E(i,p%hhx_E())
    return Fx_E(pax_E(i),pbx_E(i),pax_E(j),pbx_E(j),k) if 2*(p%hhx_E()) <= lnx_E(i) else 0

def fi_E(g: Nat, d: Nat) -> Nat:
    return 2*gi_E(g,d)+bt_n(g,d)
def Fg_E(a: Nat, b: Nat, c: Nat, d: Nat) -> Real:
    p0 = psx_E(fi_E(a,0),fi_E(b,0),fi_E(c,0),fi_E(d,0))
    p1 = psx_E(fi_E(a,1),fi_E(b,1),fi_E(c,1),fi_E(d,1))
    p2 = psx_E(fi_E(a,2),fi_E(b,2),fi_E(c,2),fi_E(d,2))
    return sum(fC(5,k)*(Tx_E(p0,k)*Tx_E(p1,k)*Tx_E(p2,k)) for k in range(fN(5))) if okx_E(p0,fi_E(a,0),fi_E(b,0),fi_E(c,0),fi_E(d,0)) == 1 and okx_E(p1,fi_E(a,1),fi_E(b,1),fi_E(c,1),fi_E(d,1)) == 1 and okx_E(p2,fi_E(a,2),fi_E(b,2),fi_E(c,2),fi_E(d,2)) == 1 else sum(fC(5,k)*prod(Fx_E(fi_E(a,e),fi_E(b,e),fi_E(c,e),fi_E(d,e),k) for e in range(3)) for k in range(fN(5)))

def idg_E(a: Nat, b: Nat) -> Nat: ...
def pag_E(i: Nat) -> Nat: ...
def pbg_E(i: Nat) -> Nat: ...
def log_E(i: Nat) -> Nat: ...
def lng_E(i: Nat) -> Nat: ...
def npg_E() -> Nat: ...
def hhg_E() -> Nat: ...
def nxg_E(i: Nat, d: Nat) -> Nat:
    return i+d if i+d < log_E(i)+lng_E(i) else i+d-lng_E(i)
def dsg_E(i: Nat, j: Nat) -> Nat:
    return j-i if i <= j else j+lng_E(i)-i
def psg_E(a: Nat, b: Nat, c: Nat, d: Nat) -> Nat:
    i = idg_E(a,b)
    j = idg_E(c,d)
    return i*hhg_E()+dsg_E(i,j) if 2*dsg_E(i,j) <= lng_E(i) else j*hhg_E()+dsg_E(j,i)
def okg_E(p: Nat, a: Nat, b: Nat, c: Nat, d: Nat) -> Nat:
    i = p//hhg_E()
    j = nxg_E(i,p%hhg_E())
    return 1 if 2*(p%hhg_E()) <= lng_E(i) and ((pag_E(i) == min(a,b) and pbg_E(i) == max(a,b) and pag_E(j) == min(c,d) and pbg_E(j) == max(c,d)) or (pag_E(j) == min(a,b) and pbg_E(j) == max(a,b) and pag_E(i) == min(c,d) and pbg_E(i) == max(c,d))) else 0
@table(npg_E()*hhg_E())
def Tg_E(p: Nat) -> Real:
    i = p//hhg_E()
    j = nxg_E(i,p%hhg_E())
    return Fg_E(pag_E(i),pbg_E(i),pag_E(j),pbg_E(j)) if 2*(p%hhg_E()) <= lng_E(i) else 0

def Mg_E(a: Nat, b: Nat, c: Nat, d: Nat) -> Real:
    p = psg_E(a,b,c,d)
    return Tg_E(p) if okg_E(p,a,b,c,d) == 1 else Fg_E(a,b,c,d)
def q1_E(B: Nat, e: Nat) -> Nat: ...
def q2_E(B: Nat, e: Nat) -> Nat: ...
def qe_E(c: Nat, s: Nat) -> Nat: ...
def qn_E(B: Nat) -> Nat: ...
def qa_E(B: Nat, e: Nat) -> Nat: ...
def qb_E(B: Nat, e: Nat) -> Nat: ...
def qi_E(r: Nat, s: Nat) -> Nat: ...
def qm_E(B: Nat) -> Nat: ...
@table(npg_E())
def kl_E(i: Nat) -> Nat:
    return cl_n(pag_E(i),pbg_E(i))
def Q1_E(i: Nat, c: Nat, s: Nat) -> Real:
    return sum(CO_E(s,j)*Mg_E(pag_E(i),pbg_E(i),c,8*j+oc_E(s)%8) for j in range(ns_E(oc_E(s)%8)))
@table(npg_E(),qn_E(0))
def QT_E(i: Nat, e: Nat) -> Real:
    return Q1_E(i,q1_E(kl_E(i),e),q2_E(kl_E(i),e)) if e < qn_E(kl_E(i)) else 0
def Q1m_E(i: Nat, c: Nat, s: Nat) -> Real:
    return QT_E(i,qe_E(c,s)) if qe_E(c,s) < qn_E(kl_E(i)) and q1_E(kl_E(i),qe_E(c,s)) == c and q2_E(kl_E(i),qe_E(c,s)) == s else Q1_E(i,c,s)
def Q2_E(i: Nat, r: Nat, s: Nat) -> Real:
    return sum(CO_E(r,j)*Q1m_E(i,8*j+oc_E(r)%8,s) for j in range(ns_E(oc_E(r)%8)))
@table(npg_E()*0+qm_E(0),npg_E())
def QU_E(e: Nat, i: Nat) -> Real:
    return Q2_E(i,qa_E(kl_E(i),e),qb_E(kl_E(i),e)) if e < qm_E(kl_E(i)) else 0
def Q2m_E(a: Nat, b: Nat, r: Nat, s: Nat) -> Real:
    i = idg_E(a,b)
    e = qi_E(r,s)
    return QU_E(e,i) if e < qm_E(kl_E(i)) and qa_E(kl_E(i),e) == r and qb_E(kl_E(i),e) == s and pag_E(i) == min(a,b) and pbg_E(i) == max(a,b) else sum(CO_E(r,k)*sum(CO_E(s,j)*Fg_E(a,b,8*k+oc_E(r)%8,8*j+oc_E(s)%8) for j in range(ns_E(oc_E(s)%8))) for k in range(ns_E(oc_E(r)%8)))
def Fo_E(p: Nat, q: Nat, r: Nat, s: Nat) -> Real:
    return sum(CO_E(p,i)*sum(CO_E(q,j)*Q2m_E(8*i+oc_E(p)%8,8*j+oc_E(q)%8,r,s) for j in range(ns_E(oc_E(q)%8))) for i in range(ns_E(oc_E(p)%8)))

def ido_E(a: Nat, b: Nat) -> Nat: ...
def pao_E(i: Nat) -> Nat: ...
def pbo_E(i: Nat) -> Nat: ...
def loo_E(i: Nat) -> Nat: ...
def lno_E(i: Nat) -> Nat: ...
def npo_E() -> Nat: ...
def hho_E() -> Nat: ...
def nxo_E(i: Nat, d: Nat) -> Nat:
    return i+d if i+d < loo_E(i)+lno_E(i) else i+d-lno_E(i)
def dso_E(i: Nat, j: Nat) -> Nat:
    return j-i if i <= j else j+lno_E(i)-i
def pso_E(a: Nat, b: Nat, c: Nat, d: Nat) -> Nat:
    i = ido_E(a,b)
    j = ido_E(c,d)
    return i*hho_E()+dso_E(i,j) if 2*dso_E(i,j) <= lno_E(i) else j*hho_E()+dso_E(j,i)
def oko_E(p: Nat, a: Nat, b: Nat, c: Nat, d: Nat) -> Nat:
    i = p//hho_E()
    j = nxo_E(i,p%hho_E())
    return 1 if 2*(p%hho_E()) <= lno_E(i) and ((pao_E(i) == min(a,b) and pbo_E(i) == max(a,b) and pao_E(j) == min(c,d) and pbo_E(j) == max(c,d)) or (pao_E(j) == min(a,b) and pbo_E(j) == max(a,b) and pao_E(i) == min(c,d) and pbo_E(i) == max(c,d))) else 0
@table(npo_E()*hho_E())
def To_E(p: Nat) -> Real:
    i = p//hho_E()
    j = nxo_E(i,p%hho_E())
    return Fo_E(pao_E(i),pbo_E(i),pao_E(j),pbo_E(j)) if 2*(p%hho_E()) <= lno_E(i) else 0

def cc_E(p: Nat, q: Nat) -> Nat:
    return cl_n(oc_E(p),oc_E(q))
def UU_E(p: Nat, q: Nat, r: Nat, s: Nat) -> Real:
    return (To_E(pso_E(p,r,q,s)) if oko_E(pso_E(p,r,q,s),p,r,q,s) == 1 else Fo_E(p,r,q,s)) if cc_E(p,r) == cc_E(q,s) else 0

def dd_E() -> Real: ...
def de_E() -> Real: ...
def zz_E() -> Real: ...
def gx_E(p: Nat, q: Nat) -> Nat: ...
def gn_E(B: Nat) -> Nat: ...
def rk_E(w: Nat, B: Nat) -> Nat: ...
def LI_E(w: Nat, B: Nat, i: Nat, t: Nat) -> Nat: ...
def LX_E(w: Nat, p: Nat, t: Nat) -> Real: ...
def mr_E() -> Nat: ...
nl_E = nd_E(0)+2*(nd_E(1)+nd_E(2)+nd_E(3)+nd_E(4)+nd_E(5))
assert psd(nl_E,lambda i,j: -1*CM_E(1,M_E()+M_E()+i,M_E()+M_E()+j)-dl_n(i,j)) #leh_E
def pp_E(a: Nat, b: Nat) -> Real:
    return CM_E(2,a,b)-sum(CM_E(1,a,p)*CM_E(1,b,p) for p in range(M_E()))
assert 0 < dd_E() and 0 <= zz_E() and dd_E()+2*sum(pp_E(M_E()+M_E()+i,M_E()+M_E()+i) for i in range(nl_E)) <= de_E() #del_E
@table(2,8,gn_E(0),mr_E())
def LG_E(w: Nat, B: Nat, i: Nat, t: Nat) -> Real:
    return (real(LI_E(w,B,i,t))-1073741952)/4194304
def G0_E(w: Nat, B: Nat, i: Nat, j: Nat) -> Real:
    return sum(LG_E(w,B,i,t)*LG_E(w,B,j,t) for t in range(rk_E(w,B)))
@table(8,gn_E(0)+1,gn_E(0)+1)
def GT_E(B: Nat, i: Nat, j: Nat) -> Real:
    return (G0_E(0,B,i-1,j) if j < i else (G0_E(1,B,i,j) if 1 < 2 else 0)) if i <= gn_E(B) and j < gn_E(B) else 0
def Gm_E(w: Nat, B: Nat, i: Nat, j: Nat) -> Real:
    return (GT_E(B,max(i,j)+1,min(i,j)) if w == 0 else GT_E(B,min(i,j),max(i,j))) if max(i,j) < gn_E(B) else G0_E(w,B,i,j)
def GG_E(w: Nat, p: Nat, q: Nat, r: Nat, s: Nat) -> Real:
    return (Gm_E(w,cc_E(p,q),gx_E(p,q),gx_E(r,s)) if cc_E(p,q) == cc_E(r,s) else 0) if w < 2 else 0
@table(2,M_E(),M_E())
def GX_E(w: Nat, p: Nat, q: Nat) -> Real:
    return sum(LX_E(w,p,t)*LX_E(w,q,t) for t in range(rk_E(w+2,oc_E(p)%8))) if oc_E(p)%8 == oc_E(q)%8 else 0
def Y0_E(p: Nat, q: Nat, r: Nat, s: Nat) -> Real:
    return GG_E(0,r,p,q,s)-GG_E(1,r,p,q,s)-2*GG_E(1,s,p,q,r)+GX_E(1,p,r)*dl_n(q,s)-GX_E(0,p,r)*dl_n(q,s)+zz_E()*(dl_n(p,r)*dl_n(q,s))
def YY_E(p: Nat, q: Nat, r: Nat, s: Nat) -> Real:
    return Y0_E(p,q,r,s)+Y0_E(q,p,s,r)
def HH_E(p: Nat, q: Nat) -> Real:
    return sum(GG_E(0,r,p,r,q) for r in range(M_E()))+3*sum(GG_E(1,r,p,r,q) for r in range(M_E()))+2*GG_E(0,M_E(),M_E(),p,q)+(real(6)-1)*(GX_E(0,p,q)-GX_E(1,p,q))-(6/3*sum(GX_E(1,r,r) for r in range(M_E()))+2*(real(6)-1)*zz_E())*dl_n(p,q)
ee_E = GG_E(0,M_E(),M_E(),M_E(),M_E())+6/3*sum(GX_E(1,r,r) for r in range(M_E()))*6+zz_E()*(real(6)-1)*6
def h1_E(a: Nat, b: Nat) -> Real:
    return 2*CM_E(1,M_E()+a,b)-CM_E(1,M_E()+a,M_E()+b)+(de_E() if a == b else 0)-(1/dd_E())*pp_E(M_E()+a,M_E()+b)-2*sum((CM_E(1,M_E()+M_E()+i,a)-CM_E(1,M_E()+M_E()+i,M_E()+a))*(CM_E(1,M_E()+M_E()+i,b)-CM_E(1,M_E()+M_E()+i,M_E()+b)) for i in range(nl_E))
assert psd(M_E(),lambda a,b: h1_E(a,b)-HH_E(a,b)) #one_E
assert all(qa_E(B,i) <= qb_E(B,i) and qb_E(B,i) < M_E() and cc_E(qa_E(B,i),qb_E(B,i)) == B and qi_E(qa_E(B,i),qb_E(B,i)) == i for B in range(8) for i in range(qm_E(B))) and all(cc_E(p,q) < 8 and qi_E(p,q) < qm_E(cc_E(p,q)) and qa_E(cc_E(p,q),qi_E(p,q)) == p and qb_E(cc_E(p,q),qi_E(p,q)) == q for q in range(M_E()) for p in range(q+1)) #pi_E
@table(2,8,qm_E(0),qm_E(0))
def DA_E(s: Nat, B: Nat, j: Nat, i: Nat) -> Real:
    return 2*(UU_E(qa_E(B,i),qb_E(B,i),qa_E(B,j),qb_E(B,j))-sg_n(s)*UU_E(qa_E(B,i),qb_E(B,i),qb_E(B,j),qa_E(B,j)))+(0.000000002 if i == j else 0) if i < qm_E(B) and j < qm_E(B) else 0
@table(2,8,qm_E(0),qm_E(0))
def DZ_E(s: Nat, B: Nat, i: Nat, j: Nat) -> Real:
    return hw_n(qa_E(B,i),qb_E(B,i))*hw_n(qa_E(B,j),qb_E(B,j))/2*(YY_E(qa_E(B,i),qb_E(B,i),qa_E(B,j),qb_E(B,j))-sg_n(s)*YY_E(qa_E(B,i),qb_E(B,i),qb_E(B,j),qa_E(B,j))) if i < qm_E(B) and j < qm_E(B) else 0
@table(2,8,qm_E(0),qm_E(0))
def ZA_E(s: Nat, B: Nat, j: Nat, k: Nat) -> Real:
    return sum(DZ_E(s,B,k,l)*DA_E(s,B,j,l) for l in range(qm_E(B))) if j < qm_E(B) and k < qm_E(B) else 0
assert all(psd(qm_E(B),lambda i,j: DA_E(s,B,j,i)-(0.000000001 if i == j else 0)) and psd(qm_E(B),lambda i,j: DA_E(s,B,j,i)-(0 if i < j else (real(1) if i == j else 2)*sum(DA_E(s,B,i,k)*ZA_E(s,B,j,k) for k in range(qm_E(B))))) for s in range(2) for B in range(8)) #two_E
assert -15.99765 <= show(8.5/2.507+6*(ro_E-de_E())-ee_E-OC_E/2-0.528-0.030015) #fin_E
```

The certificate's arrays, by value or by size: fN = [28, 23, 27, 45, 22, 25, 16]; fC: 7 × 45; fA0: 7 × 45; fH = [0.002, 0.002, 0.002, 0.0005, 0.001, 0.0002, 0.0002]; fM = [11500, 11500, 11500, 64000, 32000, 150000, 150000]; fK = [1000, 400, 400, 400, 200, 40, 40]; ns_E = [57, 30, 30, 13, 43, 19, 19, 7]; nb_E = [161, 49, 49, 24, 96, 38, 38, 11]; gi_E: 1288 × 3; la_E: 153; ce_E: 153; nf_E = 153; NX_E = 123; rho_E = -0.2275; de_E = 0.016; dd_E = 0.009022308701481683; XC_E: 123 × 161; xb_E: 123; no_E = [28, 15, 15, 7, 20, 10, 10, 3]; C0_E: 8 × 28 × 57; M_E = 108; oc_E: 109; idg_E: 449 × 449; pag_E: 23871; pbg_E: 23871; log_E: 23871; lng_E: 23871; npg_E = 23871; hhg_E = 2015; idx_E: 306 × 306; pax_E: 1803; pbx_E: 1803; lox_E: 1803; lnx_E: 1803; npx_E = 1803; hhx_E = 461; ido_E: 108 × 108; pao_E: 5886; pbo_E: 5886; loo_E: 5886; lno_E: 5886; npo_E = 5886; hho_E = 501; qa_E: 8 × 1000; qb_E: 8 × 1000; qm_E = [1000, 755, 755, 581, 881, 695, 695, 524]; qi_E: 108 × 108; q1_E: 8 × 3848; q2_E: 8 × 3848; qn_E = [3848, 1552, 1552, 1168, 1779, 1390, 1390, 1031]; qe_E: 449 × 108; on_E = 2; ul_E = [-4.933674252960127, -4.933674252960127]; uz_E = [0.0, 2.0]; ot_E = [[0.98, 1.96]]; cN_E = 226; cZ_E = 294; cm_E = [12, 9, 7, 5, 2, 1]; cx_E: 227; cz_E: 295; cl_E: 226; clz_E: 294; cR_E = 30.0; cB_E: 6 × 12 × 226; cW_E: 6 × 294 × 12 × 12; nd_E = [7, 3, 1, 0, 0, 0]; cD_E: 6 × 7 × 3528; cq_E: 294 × 226; sz_E: 294 × 226; sr_E: 294 × 226; zz_E = 0.10297679301842316; gx_E: 109 × 109; gn_E = [1893, 1510, 1510, 1162, 1762, 1390, 1390, 1048]; rk_E: 4 × 8; LI_E: 2 × 8 × 1893 × 288; LX_E: 2 × 108 × 108; mr_E = 288; ns_F = [38, 17, 17, 6, 25, 9, 9, 3]; nb_F = [127, 29, 29, 18, 80, 24, 24, 3]; gi_F: 1016 × 3; ….

The calls to `show` printed:

```text
[-19.28545015043431444332558 +/- 1.90e-24]
[-15.77013863988341466525881 +/- 4.10e-24]
[-15.78579445274482750962554 +/- 1.02e-24]
[-15.99763239260459297200319 +/- 3.56e-24]
```

## Proof

Comments that start with `-->` or `/->` are Lean's own output: what is new in the first goal and its hypotheses before the next tactic, apart from very long entries. In them, … is a subterm that hasn't changed since that goal or hypothesis was last shown.

```lean
section
open MeasureTheory Finset Filter Topology Function open Real (exp) set_option maxHeartbeats 600000 noncomputable section

macro "sm " i:ident n:term:max ", " b:term:67 : term => `(∑ $i:ident ∈ Finset.range $n, $b)
macro "sc" : tactic => `(tactic| refine Finset.sum_congr rfl fun _ _ => ?_)
macro "scr" : tactic => `(tactic| ((repeat sc); ring1))
macro "ic" : tactic => `(tactic| (congr 1; ext; (try simp); (try ring1)))
macro "ir" : tactic => `(tactic| (congr 1; ext; ring1))
def qf (n : ℕ) (A : ℕ → ℕ → ℝ) (x : ℕ → ℝ) : ℝ := sm i n, sm j n, x i * A i j * x j
def PSD (n : ℕ) (A : ℕ → ℕ → ℝ) := ∀ x, 0 ≤ qf n A x
lemma qf_add (n A B x) : qf n (fun i j => A i j + B i j) x = qf n A x + qf n B x := by
  simp only [qf, ← sum_add_distrib]; scr
lemma qf_sub (n A B x) : qf n (fun i j => A i j - B i j) x = qf n A x - qf n B x := by
  simp only [qf, ← sum_sub_distrib]; scr
lemma qf_mul (n c A x) : qf n (fun i j => c * A i j) x = c * qf n A x := by
  simp only [qf, mul_sum]; scr
lemma qf_diag (n) (d x : ℕ → ℝ) : qf n (fun i j => if i = j then d i else 0) x = sm i n, d i * x i ^ 2 := by
  refine sum_congr rfl fun i hi => ?_
  simp [mem_range.1 hi]; ring
lemma qf_sum (n m) (A : ℕ → ℕ → ℕ → ℝ) (x) : qf n (fun i j => sm k m, A k i j) x = sm k m, qf n (A k) x := by
  simp only [qf, mul_sum, sum_mul]; rw [sum_comm_cycle]
lemma qf_one (n) (a b x : ℕ → ℝ) : qf n (fun i j => a i * b j) x = (sm i n, a i * x i) * sm i n, b i * x i := by
  rw [sum_mul_sum, qf]; scr
lemma qf_gram (n m) (a : ℕ → ℕ → ℝ) (x) : qf n (fun i j => sm k m, a k i * a k j) x = sm k m, (sm i n, a k i * x i)^2 := by
  simp only [qf_sum, qf_one, sq]
lemma qf_conj (n m) (a W : ℕ → ℕ → ℝ) (x) : qf n (fun i j => sm k m, a k i * sm l m, W k l * a l j) x = qf m W (fun k => sm i n, a k i * x i) := by
  rw [qf_sum, qf]; sc; rw [qf_one]; simp only [mul_assoc]; rw [← mul_sum]; congr 1
  simp only [sum_mul, mul_sum]; rw [sum_comm]; scr
lemma qf_congr {n A B} (x) (h : ∀ i < n, ∀ j < n, A i j = B i j) : qf n A x = qf n B x := …  -- left out, as it's much like another proof
lemma smc {n} {f g : ℕ → ℝ} (h : ∀ i < n, f i = g i) : (sm i n, f i) = sm i n, g i := sum_congr rfl fun i hi => h i (mem_range.1 hi)
lemma sml {n} {f g : ℕ → ℝ} (h : ∀ i < n, f i ≤ g i) : (sm i n, f i) ≤ sm i n, g i := sum_le_sum fun i hi => h i (mem_range.1 hi)
lemma smn {n} {g : ℕ → ℝ} (h : ∀ i < n, 0 ≤ g i) : 0 ≤ sm i n, g i := sum_nonneg fun i hi => h i (mem_range.1 hi)
section
variable {V : Type} [AddCommGroup V] [Module ℝ V]
abbrev BF (V : Type) [AddCommGroup V] [Module ℝ V] := V →ₗ[ℝ] V →ₗ[ℝ] ℝ
macro "bl" loc:(Lean.Parser.Tactic.location)? : tactic => `(tactic| simp only [map_add, map_sub, map_neg, map_smul, LinearMap.add_apply, LinearMap.sub_apply, LinearMap.neg_apply, LinearMap.smul_apply, smul_eq_mul] $[$loc]?)
lemma bsl {ι} (B : BF V) (s : Finset ι) (c : ι → ℝ) (v : ι → V) (w) : B (∑ i ∈ s, c i • v i) w = ∑ i ∈ s, c i * B (v i) w := by simp
lemma bsr {ι} (B : BF V) (s : Finset ι) (c : ι → ℝ) (v : ι → V) (w) : B w (∑ i ∈ s, c i • v i) = ∑ i ∈ s, c i * B w (v i) := by simp
lemma bq (B : BF V) (n : ℕ) (c : ℕ → ℝ) (v w : ℕ → V) : B (sm i n, c i • v i) (sm i n, c i • w i) = qf n (fun i j => B (v i) (w j)) c := by
  rw [bsl, qf]; sc; rw [bsr, mul_sum]; sc; /-> x✝² : x✝³ ∈ range n;  x✝ : x✝¹ ∈ range n  ⊢ c x✝³ * (c x✝¹ * (B (v x✝³)) (w x✝¹)) = c x✝³ * (B (v x✝³)) (w x✝¹) * c x✝¹ -/ ring
def ON (B : BF V) (M : ℕ) (φ : ℕ → V) := ∀ p < M, ∀ q < M, B (φ p) (φ q) = if p = q then 1 else 0
structure Pos (B : BF V) : Prop where
  s : ∀ f g, B f g = B g f
  p : ∀ f, 0 ≤ B f f
def perp (B : BF V) (M : ℕ) (φ : ℕ → V) : BF V := B - sm p M, (B (φ p)).smulRight (B (φ p))
lemma perp_ap (B : BF V) (M φ f g) : perp B M φ f g = B f g - sm p M, B (φ p) f * B (φ p) g := by simp [perp, LinearMap.smulRight_apply]
lemma ON.co {B : BF V} {M φ} (h : ON B M φ) (c : ℕ → ℝ) {p} (hp : p < M) : B (φ p) (sm q M, c q • φ q) = c p := by
  rw [bsr, smc fun q hq => by rw [h p hp q hq]]; /-> ⊢ (∑ i ∈ range M, c i * if p = i then 1 else 0) = c p -/ simp [hp]
lemma Pos.two {B : BF V} (h : Pos B) (f g) : 2 * B f g ≤ B f f + B g g := by
  have := h.p (f - g); bl at this; linarith [h.s f g]
lemma Pos.perp {B : BF V} (h : Pos B) {M φ} (o : ON B M φ) : Pos (perp B M φ) := by
  refine ⟨fun f g => by simp only [perp_ap, h.s f g, mul_comm], fun f => ?_⟩
  --> f : V  ⊢ 0 ≤ ((_root_.perp B M φ) f) f
  have := h.two (sm p M, B (φ p) f • φ p) f
  --> this : 2 * (B (∑ p ∈ range M, (B (φ p)) f • φ p)) f ≤ (B (∑ p ∈ range M, (B (φ p)) f • φ p)) (∑ p ∈ range M, (B (φ p)) f • φ p) + (B f) f
  rw [bq, qf_congr _ o, qf_diag, bsl] at this
  --> this : 2 * ∑ i ∈ range M, (B (φ i)) f * (B (φ i)) f ≤ ∑ i ∈ range M, 1 * (B (φ i)) f ^ 2 + (B f) f
  simp only [one_mul, sq] at this
  --> this : 2 * ∑ i ∈ range M, (B (φ i)) f * (B (φ i)) f ≤ ∑ x ∈ range M, (B (φ x)) f * (B (φ x)) f + (B f) f
  rw [perp_ap]; /-> ⊢ 0 ≤ (B f) f - ∑ p ∈ range M, (B (φ p)) f * (B (φ p)) f -/ linarith
lemma Pos.cs {B : BF V} (h : Pos B) (f g) : B f g ^ 2 ≤ B f f * B g g := by
  have := discrim_le_zero (a := B f f) (b := 2 * B f g) (c := B g g) fun t => by
    have := h.p (t • f + g); bl at this; rw [h.s g f] at this; linarith
  unfold discrim at this; linarith
end
section
variable {X Y : Type} [TopologicalSpace X] [MeasureSpace X] [OpensMeasurableSpace X]
 [TopologicalSpace Y] [MeasureSpace Y] [OpensMeasurableSpace Y]
structure BC (f : X → ℝ) : Prop where
  c : Continuous f
  b : ∃ C, ∀ x, |f x| ≤ C
structure BI (f : X → ℝ) : Prop where
  bc : BC f
  i : Integrable f
variable {f g : X → ℝ}
lemma BC.const (c : ℝ) : BC fun _ : X => c := ⟨continuous_const, _, fun _ => le_rfl⟩
lemma BC.add (a : BC f) (b : BC g) : BC fun x => f x + g x :=
  ⟨a.c.add b.c, _, fun x => (abs_add_le _ _).trans (add_le_add (a.b.choose_spec x) (b.b.choose_spec x))⟩
lemma BC.mul (a : BC f) (b : BC g) : BC fun x => f x * g x :=
  ⟨a.c.mul b.c, _, fun x => norm_mul_le_of_le (a₁ := f x) (a₂ := g x) (a.b.choose_spec x) (b.b.choose_spec x)⟩
lemma BC.cm (a : BC f) (c : ℝ) : BC fun x => c * f x := (BC.const c).mul a
lemma BC.cg (a : BC f) (h : ∀ x, g x = f x) : BC g := by rwa [funext h]
lemma BI.cg (a : BI f) (h : ∀ x, g x = f x) : BI g := by rwa [funext h]
lemma BC.comp (a : BC f) {h : Y → X} (c : Continuous h) : BC fun y => f (h y) := ⟨a.c.comp c, _, fun _ => a.b.choose_spec _⟩
lemma BC.sum {ι} (s : Finset ι) {f : ι → X → ℝ} (h : ∀ i, BC (f i)) : BC fun x => ∑ i ∈ s, f i x := by
  classical
  induction s using Finset.induction with
  --> ⊢ BC fun x => ∑ i ∈ ∅, f i x
  | empty => exact BC.const 0
  --> a : ι;  n : a ∉ s;  ih : BC fun x => ∑ i ∈ s, f i x  ⊢ BC fun x => ∑ i ∈ insert a s, f i x
  | insert a s n ih => simpa [n] using (h a).add ih
lemma BC.prod {ι} (s : Finset ι) {f : ι → X → ℝ} (h : ∀ i, BC (f i)) : BC fun x => ∏ i ∈ s, f i x := …  -- left out, as it's much like another proof
lemma BC.int (a : BC f) (b : Integrable g) : Integrable fun x => f x * g x :=
  b.bdd_mul a.c.aestronglyMeasurable (ae_of_all _ a.b.choose_spec)
lemma BC.bi (a : BC f) (b : BI g) : BI fun x => f x * g x := ⟨a.mul b.bc, a.int b.i⟩
lemma BI.mul (a : BI f) (b : BI g) : BI fun x => f x * g x := a.bc.bi b
lemma BI.sq (a : BI f) : BI fun x => f x ^ 2 := (a.mul a).cg fun _ => pow_two _
lemma BI.cm (a : BI f) (c : ℝ) : BI fun x => c * f x := (BC.const c).bi a
lemma BI.add (a : BI f) (b : BI g) : BI fun x => f x + g x := ⟨a.bc.add b.bc, a.i.add b.i⟩
lemma BI.sub (a : BI f) (b : BI g) : BI fun x => f x - g x := (a.add (b.cm (-1))).cg fun _ => by ring
lemma BI.zero : BI fun _ : X => 0 := ⟨.const 0, by simp⟩
lemma BI.sum {ι} (s : Finset ι) {f : ι → X → ℝ} (h : ∀ i, BI (f i)) : BI fun x => ∑ i ∈ s, f i x :=
  ⟨.sum s fun i => (h i).bc, integrable_finset_sum _ fun i _ => (h i).i⟩
lemma BI.mono (a : BI f) (c : Continuous g) (h : ∀ x, |g x| ≤ f x) : BI g :=
  ⟨⟨c, _, fun x => (h x).trans ((le_abs_self _).trans (a.bc.b.choose_spec x))⟩, a.i.mono' c.aestronglyMeasurable (ae_of_all _ h)⟩
lemma BI.abs (a : BI f) : BI fun x => |f x| := ⟨⟨a.bc.c.abs, by simpa using a.bc.b⟩, a.i.abs⟩
lemma BI.cpt [IsFiniteMeasureOnCompacts (volume : Measure X)] (c : Continuous f) (h : HasCompactSupport f) : BI f :=
  ⟨⟨c, c.bounded_above_of_compact_support h⟩, c.integrable_of_hasCompactSupport h⟩
lemma isum {ι} (s : Finset ι) {f : ι → X → ℝ} (h : ∀ i, BI (f i)) : ∫ x, ∑ i ∈ s, f i x = ∑ i ∈ s, ∫ x, f i x :=
  integral_finset_sum _ fun i _ => (h i).i
variable (X) in
def LS : Submodule ℝ (X → ℝ) where
  carrier := {f | BI f}
  add_mem' := BI.add
  zero_mem' := BI.zero
  smul_mem' c _ h := BI.cm h c
lemma bi (f : LS X) : BI f.1 := f.2
def BI.v (h : BI f) : LS X := ⟨f, h⟩
@[simp] lemma BI.v_ap (h : BI f) : h.v.1 = f := rfl
def wp {w : X → ℝ} (h : BC w) : BF (LS X) := LinearMap.mk₂ ℝ (fun f g => ∫ x, w x * (f.1 x * g.1 x))
  (fun a b c => by rw [← integral_add (h.bi ((bi a).mul (bi c))).i (h.bi ((bi b).mul (bi c))).i]; /-> ⊢ ∫ (x : X), w x * (↑(a + b) x * ↑c x) = ∫ (a_1 : X), w a_1 * (↑a a_1 * ↑c a_1) + w a_1 * (↑b a_1 * ↑c a_1) -/ ic)
  (fun a b c => by rw [← integral_smul]; /-> ⊢ ∫ (x : X), w x * (↑(a • b) x * ↑c x) = ∫ (a_1 : X), a • (w a_1 * (↑b a_1 * ↑c a_1)) -/ ic)
  (fun a b c => by rw [← integral_add (h.bi ((bi a).mul (bi b))).i (h.bi ((bi a).mul (bi c))).i]; /-> ⊢ ∫ (x : X), w x * (↑a x * ↑(b + c) x) = ∫ (a_1 : X), w a_1 * (↑a a_1 * ↑b a_1) + w a_1 * (↑a a_1 * ↑c a_1) -/ ic)
  (fun a b c => by rw [← integral_smul]; /-> ⊢ ∫ (x : X), w x * (↑b x * ↑(a • c) x) = ∫ (a_1 : X), a • (w a_1 * (↑b a_1 * ↑c a_1)) -/ ic)
lemma wp_ap {w : X → ℝ} (h : BC w) (f g) : wp h f g = ∫ x, w x * (f.1 x * g.1 x) := rfl
lemma wp_s {w : X → ℝ} (h : BC w) (f g) : wp h f g = wp h g f := by simp only [wp_ap]; /-> ⊢ ∫ (x : X), w x * (↑f x * ↑g x) = ∫ (x : X), w x * (↑g x * ↑f x) -/ ir
def ip : BF (LS X) := wp (BC.const 1)
lemma ip_ap (f g : LS X) : ip f g = ∫ x, f.1 x * g.1 x := by simp [ip, wp_ap]
lemma ipP : Pos (ip (X := X)) := ⟨wp_s _, fun f => by rw [ip_ap]; /-> ⊢ 0 ≤ ∫ (x : X), ↑f x * ↑f x -/ exact integral_nonneg fun _ => mul_self_nonneg _⟩
lemma BI.pi [SigmaFinite (volume : Measure X)] [SecondCountableTopology X] {n} {f : Fin n → X → ℝ} (h : ∀ i, BI (f i)) : BI fun x : Fin n → X => ∏ i, f i (x i) :=
  ⟨.prod _ fun i => (h i).bc.comp (continuous_apply i), Integrable.fintype_prod fun i => (h i).i⟩
lemma BI.tp [SigmaFinite (volume : Measure X)] [SecondCountableTopology X] (a : BI f) (b : BI g) : BI fun x : X × X => f x.1 * g x.2 :=
  ⟨(a.bc.comp continuous_fst).mul (b.bc.comp continuous_snd), a.i.mul_prod b.i⟩
end
abbrev L1 := LS Space
abbrev L2 := LS (Space × Space)
def tp : L1 →ₗ[ℝ] L1 →ₗ[ℝ] L2 := LinearMap.mk₂ ℝ (fun f g => ((bi f).tp (bi g)).v)
  (by intros; ext; simp; ring) (by intros; ext; simp; ring) (by intros; ext; simp; ring) (by intros; ext; simp; /-> c✝ : ℝ;  m✝ n✝ : ↥L1;  x✝ : Space × Space  ⊢ ↑m✝ x✝.1 * (c✝ * ↑n✝ x✝.2) = c✝ * (↑m✝ x✝.1 * ↑n✝ x✝.2) -/ ring)
@[simp] lemma tp_ap (f g x) : (tp f g).1 x = f.1 x.1 * g.1 x.2 := rfl
lemma ip_tp (a b c d) : ip (tp a b) (tp c d) = ip a c * ip b d := by
  simp only [ip_ap, tp_ap]; rw [← integral_prod_mul]; /-> ⊢ ∫ (x : Space × Space), ↑a x.1 * ↑b x.2 * (↑c x.1 * ↑d x.2) = ∫ (z : Space × Space), ↑a z.1 * ↑c z.1 * (↑b z.2 * ↑d z.2) ∂volume.prod volume -/ exact integral_congr_ae (ae_of_all _ fun _ => by ring)
lemma BC.r12 {u : ℝ → ℝ} (h : BC u) : BC fun x : Space × Space => u ‖x.1 - x.2‖ := h.comp (by fun_prop)
def U4 {u : ℝ → ℝ} (h : BC u) (a b c d : L1) : ℝ := wp h.r12 (tp a b) (tp c d)
lemma iswap (f : Space × Space → ℝ) : ∫ x, f x = ∫ x : Space × Space, f (x.2, x.1) := (integral_prod_swap f).symm
lemma U4_sw {u} (h : BC u) (a b c d) : U4 h a b c d = U4 h b a d c := by
  simp only [U4, wp_ap]; rw [iswap]; congr 1; ext x; simp only [tp_ap, norm_sub_rev x.1]; /-> x : Space × Space  ⊢ u ‖x.2 - x.1‖ * (↑a x.2 * ↑b x.1 * (↑c x.2 * ↑d x.1)) = u ‖x.2 - x.1‖ * (↑b x.1 * ↑a x.2 * (↑d x.1 * ↑c x.2)) -/ ring
lemma U4_13 {u} (h : BC u) (a b c d) : U4 h a b c d = U4 h c b a d := by
  simp only [U4, wp_ap, tp_ap]; /-> ⊢ ∫ (x : Space × Space), u ‖x.1 - x.2‖ * (↑a x.1 * ↑b x.2 * (↑c x.1 * ↑d x.2)) = ∫ (x : Space × Space), u ‖x.1 - x.2‖ * (↑c x.1 * ↑b x.2 * (↑a x.1 * ↑d x.2)) -/ ir
lemma U4_24 {u} (h : BC u) (a b c d) : U4 h a b c d = U4 h a d c b := by
  simp only [U4, wp_ap, tp_ap]; /-> ⊢ ∫ (x : Space × Space), u ‖x.1 - x.2‖ * (↑a x.1 * ↑b x.2 * (↑c x.1 * ↑d x.2)) = ∫ (x : Space × Space), u ‖x.1 - x.2‖ * (↑a x.1 * ↑d x.2 * (↑c x.1 * ↑b x.2)) -/ ir
section
variable {X : Type} [NormedAddCommGroup X] [NormedSpace ℝ X] {f g : X → ℝ}
abbrev Sm (f : X → ℝ) := ContDiff ℝ (⊤ : ℕ∞) f
def dv (v : X) (f : X → ℝ) (x : X) : ℝ := fderiv ℝ f x v
lemma sdiff' (h : Sm f) : Differentiable ℝ f := h.differentiable (by simp)
lemma dv_c (h : Sm f) (v) : Continuous (dv v f) := (h.continuous_fderiv (by simp)).clm_apply continuous_const
lemma dv_line (h : Sm f) (v x) : HasDerivAt (fun t : ℝ => f (x + t • v)) (dv v f x) 0 :=
  (sdiff' h x).hasFDerivAt.hasLineDerivAt v
lemma dv_add (a : Sm f) (b : Sm g) (v x) : dv v (fun x => f x + g x) x = dv v f x + dv v g x :=
  (dv_line (a.add b) v x).unique ((dv_line a v x).add (dv_line b v x))
lemma dv_mul (a : Sm f) (b : Sm g) (v x) : dv v (fun x => f x * g x) x = dv v f x * g x + f x * dv v g x := by
  simpa using (dv_line (a.mul b) v x).unique ((dv_line a v x).mul (dv_line b v x))
lemma dv_cm (a : Sm f) (c : ℝ) (v x) : dv v (fun x => c * f x) x = c * dv v f x :=
  (dv_line (contDiff_const.mul a) v x).unique ((dv_line a v x).const_mul c)
lemma dv_sum {ι} (s : Finset ι) {f : ι → X → ℝ} (a : ∀ i, Sm (f i)) (v x) : dv v (fun x => ∑ i ∈ s, f i x) x = ∑ i ∈ s, dv v (f i) x :=
  (dv_line (ContDiff.sum fun i _ => a i) v x).unique (HasDerivAt.fun_sum fun i _ => dv_line (a i) v x)
end
def ee (k : Fin 3) : Space := EuclideanSpace.single k 1
structure Nice (f : Space → ℝ) : Prop where
  s : Sm f
  b : BI f
  d : ∀ k, BI (dv (ee k) f)
lemma Nice.cpt {f} (s : Sm f) (h : HasCompactSupport f) : Nice f :=
  ⟨s, .cpt s.continuous h, fun _ => .cpt (dv_c s _) (h.fderiv_apply ℝ _)⟩
def NS : Submodule ℝ (Space → ℝ) where
  carrier := {f | Nice f}
  add_mem' a b := ⟨a.s.add b.s, a.b.add b.b, fun k => ((a.d k).add (b.d k)).cg (dv_add a.s b.s _)⟩
  zero_mem' := Nice.cpt contDiff_const .zero
  smul_mem' c _ a := ⟨contDiff_const.mul a.s, a.b.cm c, fun k => ((a.d k).cm c).cg (dv_cm a.s c _)⟩
lemma ni (f : NS) : Nice f.1 := f.2
def io : NS →ₗ[ℝ] L1 := ⟨⟨fun f => (ni f).b.v, fun _ _ => rfl⟩, fun _ _ => rfl⟩
def DD (k : Fin 3) : NS →ₗ[ℝ] L1 := ⟨⟨fun f => ((ni f).d k).v, fun a b => Subtype.ext (funext (dv_add (ni a).s (ni b).s _))⟩,
  fun c a => Subtype.ext (funext (dv_cm (ni a).s c _))⟩
@[simp] lemma io_ap (f) : (io f).1 = f.1 := rfl
@[simp] lemma DD_ap (k f) : (DD k f).1 = dv (ee k) f.1 := rfl
def np : BF NS := ip.compl₁₂ io io
lemma np_io (f g) : np f g = ip (io f) (io g) := rfl
lemma npP : Pos np := ⟨fun _ _ => ipP.s _ _, fun _ => ipP.p _⟩
def KK (f g : NS) : ℝ := ∑ k, ip (DD k f) (DD k g)
def hq (κ : ℝ) {V : Space → ℝ} (h : BC V) : BF NS := κ • ∑ k, ip.compl₁₂ (DD k) (DD k) + (wp h).compl₁₂ io io
lemma hq_ap (κ) {V} (h : BC V) (f g) : hq κ h f g = κ * KK f g + wp h (io f) (io g) := by simp [hq, KK]
lemma hq_s (κ) {V} (h : BC V) (f g) : hq κ h f g = hq κ h g f := by
  simp only [hq_ap, KK, wp_s h (io f), ipP.s (DD _ f)]
lemma hq_int (κ) {V} (h : BC V) (f) : hq κ h f f = ∫ x, (κ * ∑ k, dv (ee k) f.1 x ^ 2 + V x * f.1 x ^ 2) := by
  rw [integral_add ((BI.sum _ fun k => ((ni f).d k).sq).cm κ).i (h.bi (ni f).b.sq).i, integral_const_mul, isum _ fun k => ((ni f).d k).sq]
  --> ⊢ ((hq κ h) f) f = (κ * ∑ i, ∫ (x : Space), dv (ee i) (↑f) x ^ 2) + ∫ (a : Space), V a * ↑f a ^ 2
  simp [hq_ap, KK, ip_ap, wp_ap, sq]
lemma nsq (x : Space) : ‖x‖ ^ 2 = ∑ k, x k ^ 2 := by simp [EuclideanSpace.norm_sq_eq]
def ax (z : ℝ) : Space := !₂[0, 0, z]
def OneB (κ : ℝ) {V : Space → ℝ} (h : BC V) (M : ℕ) (φ : ℕ → NS) (h1 : ℕ → ℕ → ℝ) (ε : ℝ) :=
  ∀ f, qf M h1 (fun p => np (φ p) f) + ε * np f f ≤ hq κ h f f
lemma lehmann {V : Type} [AddCommGroup V] [Module ℝ V] (q : BF V) (hs : ∀ f g, q f g = q g f) (n : ℕ)
    {ι : Type} [Fintype ι] (hn : Fintype.card ι = n) (l : V →ₗ[ℝ] ι → ℝ) (hl : ∀ f, l f = 0 → 0 ≤ q f f) (x : ℕ → V)
    (hx : PSD n fun i j => (-1) * q (x i) (x j) - if i = j then 1 else 0) (f) : 0 ≤ q f f + sm i n, q (x i) f ^ 2 := by
  let T := Fintype.linearCombination ℝ fun i : Fin n => x i
  have h1 (c) : q (T c) (T c) + ∑ i, c i ^ 2 ≤ 0 := by
    have := hx fun i => if h : i < n then c ⟨i, h⟩ else 0
    --> this : 0 ≤ qf n (fun i j => -1 * (q (x i)) (x j) - if i = j then 1 else 0) fun i => if h : i < n then c ⟨i, h⟩ else 0
    rw [qf_sub, qf_mul, qf_diag, ← bq] at this
    --> this : 0 ≤ -1 * (q (∑ i ∈ range n, (if h : i < n then c ⟨i, h⟩ else 0) • x i)) (∑ i ∈ range n, (if h : i < n then c ⟨i, h⟩ else 0) • x i) - ∑ i ∈ range n, 1 * (if h : i < n then c ⟨i, h⟩ else 0) ^ 2
    simp only [sum_range, Fin.is_lt, dite_true, one_mul, Fin.eta] at this
    --> this : 0 ≤ -1 * (q (∑ x_1, c x_1 • x ↑x_1)) (∑ x_1, c x_1 • x ↑x_1) - ∑ x, c x ^ 2
    simp only [T, Fintype.linearCombination_apply]; /-> ⊢ (q (∑ i, c i • x ↑i)) (∑ i, c i • x ↑i) + ∑ i, c i ^ 2 ≤ 0 -/ linarith
  have h2 : Injective (l ∘ₗ T) := (injective_iff_map_eq_zero _).2 fun c hc => by
    --> c : Fin n → ℝ;  hc : (l ∘ₗ T) c = 0  ⊢ c = 0
    ext i
    --> i : Fin n  ⊢ c i = 0 i
    have := single_le_sum (f := fun i => c i ^ 2) (fun _ _ => sq_nonneg _) (mem_univ i)
    --> this : c i ^ 2 ≤ ∑ x, c x ^ 2
    have := hl (T c) hc; have := h1 c; simp only [Pi.zero_apply]; /-> this✝ : 0 ≤ (q (T c)) (T c);  this : (q (T c)) (T c) + ∑ i, c i ^ 2 ≤ 0  ⊢ c i = 0 -/ nlinarith
  obtain ⟨c, hc⟩ := (LinearMap.injective_iff_surjective_of_finrank_eq_finrank (by simp [hn])).1 h2 (l f)
  --> c : Fin n → ℝ;  hc : (l ∘ₗ T) c = l f
  have h3 := hl (f - T c) (by rw [map_sub, ← hc]; /-> ⊢ (l ∘ₗ T) c - l (T c) = 0 -/ simp)
  --> h3 : 0 ≤ (q (f - T c)) (f - T c)
  have h4 : 0 ≤ ∑ i, c i ^ 2 + 2 * q (T c) f + sm i n, q (x i) f ^ 2 := by
    simp only [T, Fintype.linearCombination_apply, bsl, sum_range, mul_sum, ← sum_add_distrib]
    --> ⊢ 0 ≤ ∑ x_1, (c x_1 ^ 2 + 2 * (c x_1 * (q (x ↑x_1)) f) + (q (x ↑x_1)) f ^ 2)
    exact sum_nonneg fun i _ => by nlinarith [sq_nonneg (c i + q (x i) f)]
  bl at h3; /-> h3 : 0 ≤ (q f) f - (q (T c)) f - ((q f) (T c) - (q (T c)) (T c)) -/ linarith [h1 c, hs f (T c)]
lemma fine (κ) {V} (h : BC V) (M n : ℕ) (φ x y : ℕ → NS) (u v : ℕ → L1) (ρ δ d : ℝ) (hd : 0 < d) (o : ON np M φ)
    (q : BF NS) (hq' : q = hq κ h - ρ • np) (hu : ∀ i f, q (x i) f = ip (u i) (io f)) (hv : ∀ i f, q (y i) f = ip (v i) (io f))
    (hl : ∀ f, 0 ≤ q f f + sm i n, q (x i) f ^ 2) (h1 : ℕ → ℕ → ℝ)
    (hδ : d + 2 * (sm i n, perp ip M (fun p => io (φ p)) (u i) (u i)) ≤ δ)
    (hp : PSD M fun a b => 2 * q (y a) (φ b) - q (y a) (y b) + (if a = b then δ else 0) - (1/d) * perp ip M (fun p => io (φ p)) (v a) (v b)
      - 2 * (sm i n, (q (x i) (φ a) - q (x i) (y a)) * (q (x i) (φ b) - q (x i) (y b))) - h1 a b) : OneB κ h M φ h1 (ρ - δ) := by
  intro f
  --> f : ↥NS  ⊢ (qf M h1 fun p => (np (φ p)) f) + (ρ - δ) * (np f) f ≤ ((hq κ h) f) f
  have P : Pos (perp ip M fun p => io (φ p)) := ipP.perp o
  have e := perp_ap ip M fun p => io (φ p)
  --> e : ∀ (f g : ↥(LS Space)), ((perp ip M fun p => io (φ p)) f) g = (ip f) g - ∑ p ∈ range M, (ip (io (φ p))) f * (ip (io (φ p))) g
  generalize perp ip M (fun p => io (φ p)) = B at *
  --> B : BF ↥(LS Space);  hδ : d + 2 * ∑ i ∈ range n, (B (u i)) (u i) ≤ δ
  --> hp : PSD M fun a b => … - 1 / d * (B (v a)) (v b) - … - h1 a b;  P : Pos B
  --> e : ∀ (f g : ↥(LS Space)), (B f) g = (ip f) g - ∑ p ∈ range M, (ip (io (φ p))) f * (ip (io (φ p))) g
  set c := fun p => np (φ p) f
  --> ⊢ qf M h1 c + (ρ - δ) * (np f) f ≤ ((hq κ h) f) f
  have a := hp c
  --> a : 0 ≤ qf M (fun a b => (2 * (q (y a)) (φ b) - (q (y a)) (y b) + if a = b then δ else 0) - 1 / d * (B (v a)) (v b) - 2 * ∑ i ∈ range n, ((q (x i)) (φ a) - (q (x i)) (y a)) * ((q (x i)) (φ b) - (q (x i)) (y b)) - h1 a b) c
  simp only [qf_sub, qf_add, qf_mul] at a
  --> a : 0 ≤ 2 * qf M (fun i j => (q (y i)) (φ j)) c - qf M (fun i j => (q (y i)) (y j)) c + qf M (fun i j => if i = j then δ else 0) c - 1 / d * qf M (fun i j => (B (v i)) (v j)) c - 2 * qf M (fun i j => ∑ i_1 ∈ range n, ((q (x i_1)) (φ i) - (q (x i_1)) (y i)) * ((q (x i_1)) (φ j) - (q (x i_1)) (y j))) c - qf M h1 c
  rw [qf_diag, qf_gram, ← bq, ← bq, ← bq, ← mul_sum] at a
  --> a : 0 ≤ 2 * (q (∑ i ∈ range M, c i • y i)) (∑ i ∈ range M, c i • φ i) - (q (∑ i ∈ range M, c i • y i)) (∑ i ∈ range M, c i • y i) + δ * ∑ i ∈ range M, c i ^ 2 - 1 / d * (B (∑ i ∈ range M, c i • v i)) (∑ i ∈ range M, c i • v i) - 2 * ∑ k ∈ range n, (∑ i ∈ range M, ((q (x k)) (φ i) - (q (x k)) (y i)) * c i) ^ 2 - qf M h1 c
  set Y := sm i M, c i • y i with hY
  set W := sm i M, c i • v i with hW
  set F := sm i M, c i • φ i with hF
  have k (w z) (hw : ∀ f, q z f = ip w (io f)) : q z f = q z F + B w (io f) := by
    rw [e, hF, bsr]; simp only [hw, c, np_io, ipP.s w (io (φ _)), mul_comm]; /-> ⊢ (ip w) (io f) = ∑ i ∈ range M, (ip (io (φ i))) w * (ip (io (φ i))) (io f) + ((ip w) (io f) - ∑ p ∈ range M, (ip (io (φ p))) w * (ip (io (φ p))) (io f)) -/ ring
  have b := k W Y fun f => by simp only [hY, hW, bsl, hv]
  --> b : (q Y) f = (q Y) F + (B W) (io f)
  have s : (sm i n, q (x i) (f - Y) ^ 2) ≤ 2 * (sm i n, (sm a M, (q (x i) (φ a) - q (x i) (y a)) * c a)^2) + 2 * ((sm i n, B (u i) (u i)) * B (io f) (io f)) := by
    rw [sum_mul, mul_sum, mul_sum, ← sum_add_distrib]
    --> ⊢ … ≤ ∑ x_1 ∈ range n, (2 * (∑ a ∈ range M, ((q (x x_1)) (φ a) - (q (x x_1)) (y a)) * c a) ^ 2 + 2 * ((B (u x_1)) (u x_1) * (B (io f)) (io f)))
    refine sml fun i _ => ?_
    --> i : ℕ;  x✝ : i < n
    --> ⊢ (q (x i)) (f - Y) ^ 2 ≤ 2 * (∑ a ∈ range M, ((q (x i)) (φ a) - (q (x i)) (y a)) * c a) ^ 2 + 2 * ((B (u i)) (u i) * (B (io f)) (io f))
    have : (sm a M, (q (x i) (φ a) - q (x i) (y a)) * c a) = q (x i) F - q (x i) Y := by
      rw [hF, hY, bsr, bsr, ← sum_sub_distrib]; /-> ⊢ … = ∑ x_1 ∈ range M, (c x_1 * (q (x i)) (φ x_1) - c x_1 * (q (x i)) (y x_1)) -/ scr
    rw [this, map_sub, k _ _ (hu i)]
    --> ⊢ ((q (x i)) F + (B (u i)) (io f) - (q (x i)) Y) ^ 2 ≤ 2 * ((q (x i)) F - (q (x i)) Y) ^ 2 + …
    linarith [P.cs (u i) (io f), sq_nonneg (q (x i) F - q (x i) Y - B (u i) (io f))]
  have l := hl (f - Y)
  --> l : 0 ≤ (q (f - Y)) (f - Y) + ∑ i ∈ range n, (q (x i)) (f - Y) ^ 2
  have l2 : q (f - Y) (f - Y) = q f f - 2 * q Y f + q Y Y := by
    rw [hq']; bl; rw [hq_s κ h f Y, npP.s f Y]; /-> ⊢ ((hq κ h) f) f - ρ * (np f) f - (((hq κ h) Y) f - ρ * (np Y) f) - (((hq κ h) Y) f - ρ * (np Y) f - (((hq κ h) Y) Y - ρ * (np Y) Y)) = ((hq κ h) f) f - ρ * (np f) f - 2 * (((hq κ h) Y) f - ρ * (np Y) f) + (((hq κ h) Y) Y - ρ * (np Y) Y) -/ ring
  have t : 0 ≤ 1/d * B W W + 2 * B W (io f) + d * B (io f) (io f) := by
    have := P.p (W + d • io f); bl at this; rw [P.s (io f) W] at this
    --> this : 0 ≤ (B W) W + d * (B W) (io f) + d * ((B W) (io f) + d * (B (io f)) (io f))
    refine (div_nonneg this hd.le).trans_eq ?_; field_simp; /-> ⊢ (B W) W + d * (B W) (io f) + d * ((B W) (io f) + d * (B (io f)) (io f)) = (B W) W + d * (B W) (io f) * 2 + d ^ 2 * (B (io f)) (io f) -/ ring
  have n1 : np f f = B (io f) (io f) + sm i M, c i ^ 2 := by simp [e, c, np_io, sq]
  have n2 : q f f = hq κ h f f - ρ * np f f := by rw [hq']; /-> ⊢ ((hq κ h - ρ • np) f) f = ((hq κ h) f) f - ρ * (np f) f -/ rfl
  have := mul_le_mul_of_nonneg_right hδ (P.p (io f))
  --> this : (d + 2 * ∑ i ∈ range n, (B (u i)) (u i)) * (B (io f)) (io f) ≤ δ * (B (io f)) (io f)
  rw [n1] at n2 ⊢; /-> n2 : (q f) f = ((hq κ h) f) f - ρ * ((B (io f)) (io f) + ∑ i ∈ range M, c i ^ 2)  ⊢ qf M h1 c + (ρ - δ) * ((B (io f)) (io f) + ∑ i ∈ range M, c i ^ 2) ≤ ((hq κ h) f) f -/ linarith

end
end

section
open MeasureTheory Finset Filter Topology Function open Real (exp) set_option maxHeartbeats 600000 noncomputable section

attribute [fun_prop] intervalIntegral.continuous_parametric_intervalIntegral_of_continuous'
section
variable {f g : ℝ → ℝ} {a b : ℝ}
lemma Iadd (hf : Continuous f) (hg : Continuous g) : ∫ x in a..b, f x + g x = (∫ x in a..b, f x) + ∫ x in a..b, g x :=
  intervalIntegral.integral_add (hf.intervalIntegrable _ _) (hg.intervalIntegrable _ _)
lemma Isub (hf : Continuous f) (hg : Continuous g) : ∫ x in a..b, f x - g x = (∫ x in a..b, f x) - ∫ x in a..b, g x :=
  intervalIntegral.integral_sub (hf.intervalIntegrable _ _) (hg.intervalIntegrable _ _)
lemma Isum {n} {f : ℕ → ℝ → ℝ} (hf : ∀ i, Continuous (f i)) : (∫ x in a..b, sm i n, f i x) = sm i n, ∫ x in a..b, f i x :=
  intervalIntegral.integral_finset_sum fun i _ => (hf i).intervalIntegrable _ _
macro "ilin" loc:(Lean.Parser.Tactic.location)? : tactic => `(tactic| simp (disch := (intros; fun_prop)) only [Iadd, Isub, Isum, intervalIntegral.integral_const_mul, intervalIntegral.integral_mul_const, intervalIntegral.integral_const, smul_eq_mul] $[$loc]?)
lemma Imono (h : a ≤ b) (f g : ℝ → ℝ) (l : ∀ x, a ≤ x → x ≤ b → f x ≤ g x) (hf : Continuous f := by fun_prop) (hg : Continuous g := by fun_prop) : ∫ x in a..b, f x ≤ ∫ x in a..b, g x := …  -- left out, as it's much like another proof
lemma Ile (h : a ≤ b) {F : ℝ → ℝ} (d : ∀ x, HasDerivAt F (f x) x) (g : ℝ → ℝ) (l : ∀ x, a ≤ x → x ≤ b → f x ≤ g x) (hg : Continuous g := by fun_prop) : F b - F a ≤ ∫ x in a..b, g x :=
  intervalIntegral.sub_le_integral_of_hasDeriv_right_of_le h (fun x _ => (d x).continuousAt.continuousWithinAt) (fun x _ => (d x).hasDerivWithinAt) hg.integrableOn_Icc fun x m => l x m.1.le m.2.le
lemma Isplit (x : ℕ → ℝ) (n) (hf : Continuous f) : ∫ t in x 0..x n, f t = sm i n, ∫ t in x i..x (i+1), f t :=
  (intervalIntegral.sum_integral_adjacent_intervals fun _ _ => hf.intervalIntegrable _ _).symm
def av (a b : ℝ) (f : ℝ → ℝ) := (b - a)⁻¹ * ∫ x in a..b, f x
lemma av_eq (h : a < b) (f : ℝ → ℝ) : ∫ x in a..b, f x = (b - a) * av a b f := by
  have := sub_pos.2 h; unfold av; /-> this : 0 < b - a  ⊢ ∫ (x : ℝ) in a..b, f x = (b - a) * ((b - a)⁻¹ * ∫ (x : ℝ) in a..b, f x) -/ field_simp
lemma av_cs (h : a < b) (hf : Continuous f) : (b - a) * av a b f ^ 2 ≤ ∫ x in a..b, f x ^ 2 := by
  have := Imono h.le (fun x => 2 * av a b f * f x - av a b f ^ 2) (fun x => f x ^ 2) fun x _ _ => by linarith [sq_nonneg (f x - av a b f)]
  --> this : ∫ (x : ℝ) in a..b, 2 * av a b f * f x - av a b f ^ 2 ≤ ∫ (x : ℝ) in a..b, f x ^ 2
  ilin at this; rw [av_eq h f] at this; /-> this : 2 * av a b f * ((b - a) * av a b f) - (b - a) * av a b f ^ 2 ≤ ∫ (x : ℝ) in a..b, f x ^ 2 -/ linarith
lemma dcont (d : ∀ x, HasDerivAt f (g x) x) : Continuous f := continuous_iff_continuousAt.2 fun x => (d x).continuousAt
lemma poinc (h : a < b) (d : ∀ x, HasDerivAt f (g x) x) (hg : Continuous g) :
    (∫ x in a..b, f x ^ 2) - (b - a) * av a b f ^ 2 ≤ (b - a)^2/2 * ∫ x in a..b, g x ^ 2 := by
  have hf := dcont d
  --> hf : Continuous f
  have h0 := sub_pos.2 h
  --> h0 : 0 < b - a
  have e := av_eq h f
  --> e : ∫ (x : ℝ) in a..b, f x = (b - a) * av a b f
  generalize av a b f = m at *
  --> m : ℝ;  e : ∫ (x : ℝ) in a..b, f x = (b - a) * m
  --> ⊢ (∫ (x : ℝ) in a..b, f x ^ 2) - (b - a) * m ^ 2 ≤ (b - a) ^ 2 / 2 * ∫ (x : ℝ) in a..b, g x ^ 2
  have := Imono h.le (fun x => f x ^ 2 - 2 * f a * f x + f a ^ 2) (fun x => (x - a) * ∫ x in a..b, g x ^ 2) fun x h1 h2 => by
    --> x : ℝ;  h1 : a ≤ x;  h2 : x ≤ b
    --> ⊢ f x ^ 2 - 2 * f a * f x + f a ^ 2 ≤ (x - a) * ∫ (x : ℝ) in a..b, g x ^ 2
    rcases h1.eq_or_lt with rfl | h1
    --> h1 : a ≤ a;  h2 : a ≤ b  ⊢ f a ^ 2 - 2 * f a * f a + f a ^ 2 ≤ (a - a) * ∫ (x : ℝ) in a..b, g x ^ 2
    · linarith
    --> h1 : a < x
    have e := av_eq h1 g
    --> e : ∫ (x : ℝ) in a..x, g x = (x - a) * av a x g
    rw [intervalIntegral.integral_eq_sub_of_hasDerivAt (fun x _ => d x) (hg.intervalIntegrable _ _)] at e
    --> e : f x - f a = (x - a) * av a x g
    have := (av_cs h1 hg).trans (intervalIntegral.integral_mono_interval le_rfl h1.le h2 (ae_of_all _ fun _ => sq_nonneg _) (Continuous.intervalIntegrable (by fun_prop) _ _))
    --> this : (x - a) * av a x g ^ 2 ≤ ∫ (x : ℝ) in a..b, g x ^ 2
    have := mul_le_mul_of_nonneg_left this (sub_pos.2 h1).le
    --> this : (x - a) * ((x - a) * av a x g ^ 2) ≤ (x - a) * ∫ (x : ℝ) in a..b, g x ^ 2
    rw [sub_eq_iff_eq_add.1 e]; /-> ⊢ ((x - a) * av a x g + f a) ^ 2 - 2 * f a * ((x - a) * av a x g + f a) + f a ^ 2 ≤ … -/ linarith
  --> this : ∫ (x : ℝ) in a..b, f x ^ 2 - 2 * f a * f x + f a ^ 2 ≤ ∫ (x : ℝ) in a..b, (x - a) * ∫ (x : ℝ) in a..b, g x ^ 2
  ilin at this; rw [e, integral_id] at this
  --> this : (∫ (x : ℝ) in a..b, f x ^ 2) - 2 * f a * ((b - a) * m) + (b - a) * f a ^ 2 ≤ ((b ^ 2 - a ^ 2) / 2 - (b - a) * a) * ∫ (x : ℝ) in a..b, g x ^ 2
  linarith [mul_nonneg h0.le (sq_nonneg (m - f a))]
lemma flux (h : a < b) (d : ∀ x, HasDerivAt f (g x) x) (hg : Continuous g) :
    2 * ((f a - av a b f)^2 + (f b - av a b f)^2) ≤ (b - a) * ∫ x in a..b, g x ^ 2 := by
  have hf := dcont d
  --> hf : Continuous f
  have h0 := sub_pos.2 h
  --> h0 : 0 < b - a
  have e := av_eq h f
  --> e : ∫ (x : ℝ) in a..b, f x = (b - a) * av a b f
  generalize av a b f = m at *
  --> m : ℝ;  e : ∫ (x : ℝ) in a..b, f x = (b - a) * m
  --> ⊢ 2 * ((f a - m) ^ 2 + (f b - m) ^ 2) ≤ (b - a) * ∫ (x : ℝ) in a..b, g x ^ 2
  have k (s t : ℝ) : 2 * ((s + t * (b-a)) * f b - s * f a - t * ((b-a) * m)) - (s^2 * (b-a) + s*t*(b-a)^2 + t^2*(b-a)^3/3) ≤ ∫ x in a..b, g x ^ 2 := by
    have l (x : ℝ) := (hasDerivAt_id' x).sub_const a
    --> l : ∀ (x : ℝ), HasDerivAt (fun x => x - a) 1 x
    have := Ile h.le (fun x => (((((l x).const_mul t).const_add s).fun_mul (d x)).const_mul 2).fun_sub ((((l x).const_mul (s^2)).fun_add (((l x).fun_pow 2).const_mul (s*t))).fun_add (((l x).fun_pow 3).const_mul (t^2/3)))) (fun x => g x ^ 2 + 2 * t * f x) fun x _ _ => by
      --> x : ℝ;  x✝¹ : a ≤ x;  x✝ : x ≤ b
      --> ⊢ 2 * (t * 1 * f x + (s + t * (x - a)) * g x) - (s ^ 2 * 1 + s * t * (↑2 * (x - a) ^ (2 - 1) * 1) + t ^ 2 / 3 * (↑3 * (x - a) ^ (3 - 1) * 1)) ≤ g x ^ 2 + 2 * t * f x
      norm_num; /-> ⊢ 2 * (t * f x + (s + t * (x - a)) * g x) ≤ g x ^ 2 + 2 * t * f x + (s ^ 2 + s * t * (2 * (x - a)) + t ^ 2 / 3 * (3 * (x - a) ^ 2)) -/ linarith [sq_nonneg (g x - s - t * (x - a))]
    --> this : 2 * ((s + t * (b - a)) * f b) - (s ^ 2 * (b - a) + s * t * (b - a) ^ 2 + t ^ 2 / 3 * (b - a) ^ 3) - (2 * ((s + t * (a - a)) * f a) - (s ^ 2 * (a - a) + s * t * (a - a) ^ 2 + t ^ 2 / 3 * (a - a) ^ 3)) ≤ ∫ (x : ℝ) in a..b, g x ^ 2 + 2 * t * f x
    ilin at this; rw [e] at this; /-> this : … ≤ (∫ (x : ℝ) in a..b, g x ^ 2) + 2 * t * ((b - a) * m) -/ linarith
  have := mul_le_mul_of_nonneg_left (k (2 * (m - f a)/(b-a)) (2 * (f a + f b - 2*m)/(b-a)^2)) h0.le
  --> this : (b - a) * (2 * ((2 * (m - f a) / (b - a) + 2 * (f a + f b - 2 * m) / (b - a) ^ 2 * (b - a)) * f b - 2 * (m - f a) / (b - a) * f a - 2 * (f a + f b - 2 * m) / (b - a) ^ 2 * ((b - a) * m)) - ((2 * (m - f a) / (b - a)) ^ 2 * (b - a) + 2 * (m - f a) / (b - a) * (2 * (f a + f b - 2 * m) / (b - a) ^ 2) * (b - a) ^ 2 + (2 * (f a + f b - 2 * m) / (b - a) ^ 2) ^ 2 * (b - a) ^ 3 / 3)) ≤ (b - a) * ∫ (x : ℝ) in a..b, g x ^ 2
  refine le_trans ((le_add_of_nonneg_right (show 0 ≤ 2/3 * (f a + f b - 2*m)^2 by positivity)).trans_eq ?_) this
  field_simp; /-> ⊢ ((f a - m) ^ 2 + (f b - m) ^ 2) * 3 + (f a + f b - 2 * m) ^ 2 = 2 * (3 * (f b * (m - f a + (f a + f b - 2 * m)) - f a * (m - f a) - m * (f a + f b - 2 * m)) - (3 * (m - f a) * (m - f a + (f a + f b - 2 * m)) + (f a + f b - 2 * m) ^ 2)) -/ ring
def res (x p l : ℕ → ℝ) (i : ℕ) := (x (i+1) - x i) / (2 * p i - l i * (x (i+1) - x i)^2)
def df (k i : ℕ) : ℝ := (if i = k + 1 then 1 else 0) - if i = k then 1 else 0
def fvA (n : ℕ) (x p l : ℕ → ℝ) (i j : ℕ) := sm k (n-1), 1 / (res x p l k + res x p l (k+1)) * (df k i * df k j)
def Grid (n : ℕ) (x p l : ℕ → ℝ) := ∀ i < n, x i < x (i+1) ∧ 0 ≤ l i ∧ 0 < 2 * p i - l i * (x (i+1) - x i)^2
lemma Grid.le {n x p l} (G : Grid n x p l) : ∀ i ≤ n, x 0 ≤ x i := by
  intro i; induction i with
  --> ⊢ 0 ≤ n → x 0 ≤ x 0
  | zero => simp
  --> i : ℕ;  ih : i ≤ n → x 0 ≤ x i  ⊢ i + 1 ≤ n → x 0 ≤ x (i + 1)
  | succ i ih => exact fun h => (ih (by omega)).trans (G i h).1.le
lemma fv {n x p l} (G : Grid n x p l) (d : ∀ x, HasDerivAt f (g x) x) (hg : Continuous g) :
    qf n (fvA n x p l) (fun i => av (x i) (x (i+1)) f) ≤ sm i n, (p i * (∫ t in x i..x (i+1), g t ^ 2) - l i * ((∫ t in x i..x (i+1), f t ^ 2) - (x (i+1) - x i) * av (x i) (x (i+1)) f ^ 2)) := by
  set m := fun i => av (x i) (x (i+1)) f
  --> ⊢ qf n (fvA n x p l) m ≤ …
  have r (i) (h : i < n) : 0 < res x p l i := div_pos (sub_pos.2 (G i h).1) (G i h).2.2
  refine le_trans ?_ (sml (f := fun i => (f (x i) - m i)^2 / res x p l i + (f (x (i+1)) - m i)^2 / res x p l i) fun i h => ?_)
  --> ⊢ qf n (fvA n x p l) m ≤ ∑ i ∈ range n, ((f (x i) - m i) ^ 2 / res x p l i + (f (x (i + 1)) - m i) ^ 2 / res x p l i)
  · unfold fvA; generalize res x p l = R at *
    --> R : ℕ → ℝ;  r : ∀ i < n, 0 < R i
    --> ⊢ qf n (fun i j => ∑ k ∈ range (n - 1), 1 / (R k + R (k + 1)) * (df k i * df k j)) m ≤ ∑ i ∈ range n, ((f (x i) - m i) ^ 2 / R i + (f (x (i + 1)) - m i) ^ 2 / R i)
    rcases n with _ | n
    --> G : Grid 0 x p l;  r : ∀ i < 0, 0 < R i
    --> ⊢ qf 0 (fun i j => ∑ k ∈ range (0 - 1), …) m ≤ ∑ i ∈ range 0, …
    · simp [qf]
    --> G : Grid (n + 1) x p l;  r : ∀ i < n + 1, 0 < R i
    --> ⊢ qf (n + 1) (fun i j => ∑ k ∈ range (n + 1 - 1), …) m ≤ ∑ i ∈ range (n + 1), …
    rw [qf_sum, sum_add_distrib, sum_range_succ' _ n, sum_range_succ _ n]
    --> ⊢ ∑ k ∈ range (n + 1 - 1), qf (n + 1) (fun i j => …) m ≤ ∑ k ∈ range n, (f (x (k + 1)) - m (k + 1)) ^ 2 / R (k + 1) + (f (x 0) - m 0) ^ 2 / R 0 + (∑ x_1 ∈ range n, (f (x (x_1 + 1)) - m x_1) ^ 2 / R x_1 + (f (x (n + 1)) - m n) ^ 2 / R n)
    have : (sm k n, qf (n+1) (fun i j => 1 / (R k + R (k+1)) * (df k i * df k j)) m) ≤ sm i n, ((f (x (i+1)) - m (i+1))^2 / R (i+1) + (f (x (i+1)) - m i)^2 / R i) := sml fun i h => by
      --> i : ℕ;  h : i < n
      --> ⊢ qf (n + 1) (fun i_1 j => 1 / (R i + R (i + 1)) * (df i i_1 * df i j)) m ≤ (f (x (i + 1)) - m (i + 1)) ^ 2 / R (i + 1) + (f (x (i + 1)) - m i) ^ 2 / R i
      have a := r i (by omega); have b := r (i+1) (by omega)
      --> a : 0 < R i;  b : 0 < R (i + 1)
      have : (sm j (n+1), df i j * m j) = m (i+1) - m i := by simp [df, sub_mul, h, h.le]
      rw [qf_mul, qf_one, this]; field_simp
      --> ⊢ R i * R (i + 1) * (m (i + 1) - m i) ^ 2 ≤ (R i + R (i + 1)) * (R i * (f (x (i + 1)) - m (i + 1)) ^ 2 + R (i + 1) * (f (x (i + 1)) - m i) ^ 2)
      nlinarith [sq_nonneg ((f (x (i+1)) - m (i+1)) * R i + (f (x (i+1)) - m i) * R (i+1))]
    rw [sum_add_distrib] at this
    --> this : … ≤ ∑ x_1 ∈ range n, (f (x (x_1 + 1)) - m (x_1 + 1)) ^ 2 / R (x_1 + 1) + ∑ x_1 ∈ range n, (f (x (x_1 + 1)) - m x_1) ^ 2 / R x_1
    have a := r 0 (by omega); have b := r n (by omega)
    --> a : 0 < R 0;  b : 0 < R n
    exact this.trans (add_le_add (le_add_of_nonneg_right (by positivity)) (le_add_of_nonneg_right (by positivity)))
  --> i : ℕ;  h : i < n
  --> ⊢ (f (x i) - m i) ^ 2 / res x p l i + (f (x (i + 1)) - m i) ^ 2 / res x p l i ≤ … - …
  · obtain ⟨a, b, c⟩ := G i h
    --> a : x i < x (i + 1);  b : 0 ≤ l i;  c : 0 < 2 * p i - l i * (x (i + 1) - x i) ^ 2
    have h1 := mul_le_mul_of_nonneg_left (poinc a d hg) b
    --> h1 : l i * ((∫ (x : ℝ) in x i..x (i + 1), f x ^ 2) - (x (i + 1) - x i) * av (x i) (x (i + 1)) f ^ 2) ≤ l i * ((x (i + 1) - x i) ^ 2 / 2 * ∫ (x : ℝ) in x i..x (i + 1), g x ^ 2)
    have h2 := mul_le_mul_of_nonneg_left (flux a d hg) c.le
    --> h2 : (2 * p i - l i * (x (i + 1) - x i) ^ 2) * (2 * ((f (x i) - av (x i) (x (i + 1)) f) ^ 2 + (f (x (i + 1)) - av (x i) (x (i + 1)) f) ^ 2)) ≤ (2 * p i - l i * (x (i + 1) - x i) ^ 2) * ((x (i + 1) - x i) * ∫ (x : ℝ) in x i..x (i + 1), g x ^ 2)
    rw [← add_div, res, div_div_eq_mul_div, div_le_iff₀ (sub_pos.2 a)]
    --> ⊢ ((f (x i) - m i) ^ 2 + (f (x (i + 1)) - m i) ^ 2) * (2 * p i - l i * (x (i + 1) - x i) ^ 2) ≤ (… - …) * (x (i + 1) - x i)
    have := mul_le_mul_of_nonneg_left h1 (sub_pos.2 a).le
    --> this : (x (i + 1) - x i) * (l i * ((∫ (x : ℝ) in x i..x (i + 1), f x ^ 2) - (x (i + 1) - x i) * av (x i) (x (i + 1)) f ^ 2)) ≤ (x (i + 1) - x i) * (l i * ((x (i + 1) - x i) ^ 2 / 2 * ∫ (x : ℝ) in x i..x (i + 1), g x ^ 2))
    simp only [m]; /-> ⊢ ((f (x i) - av (x i) (x (i + 1)) f) ^ 2 + (f (x (i + 1)) - av (x i) (x (i + 1)) f) ^ 2) * … ≤ … -/ linarith
end
lemma Ider {f g : ℝ → ℝ → ℝ} (hf : Continuous (uncurry f)) (hg : Continuous (uncurry g)) (d : ∀ s t, HasDerivAt (f · t) (g s t) s) (a b s : ℝ) :
    HasDerivAt (fun s => ∫ t in a..b, f s t) (∫ t in a..b, g s t) s := …  -- left out, as it's proved elsewhere
def saw (s a b w t : ℝ) := s * (t - (a + b) / 2) + (s * (b - a)^2 / 8)^2 / w
lemma sawle (s f g : ℝ) {a b w t} (h : 0 < w) (l : a ≤ t) (r : t ≤ b) : s * (t - (a+b)/2) * f^2 + s / 2 * ((t-a) * (t-b)) * (2 * (f * g)) ≤ saw s a b w t * f^2 + w * g^2 := by
  have k : ((t-a) * (b-t))^2 ≤ ((b-a)^2/4)^2 := pow_le_pow_left₀ (mul_nonneg (by linarith) (by linarith)) (by linarith [sq_nonneg (2*t-a-b)]) 2
  have : s * ((t-a) * (t-b)) * (f * g) - w * g^2 ≤ (s * (b - a)^2 / 8)^2 * f^2 / w := by
    rw [le_div_iff₀ h]; /-> ⊢ (s * ((t - a) * (t - b)) * (f * g) - w * g ^ 2) * w ≤ (s * (b - a) ^ 2 / 8) ^ 2 * f ^ 2 -/ linarith [mul_le_mul_of_nonneg_left k (sq_nonneg (s * f)), sq_nonneg (w * g - s/2 * ((t-a) * (t-b)) * f)]
  rw [mul_div_right_comm] at this; unfold saw; /-> this : s * ((t - a) * (t - b)) * (f * g) - w * g ^ 2 ≤ (s * (b - a) ^ 2 / 8) ^ 2 / w * f ^ 2  ⊢ … ≤ (s * (t - (a + b) / 2) + (s * (b - a) ^ 2 / 8) ^ 2 / w) * f ^ 2 + w * g ^ 2 -/ linarith
lemma sawd (s a b t : ℝ) : HasDerivAt (fun t => s / 2 * ((t-a) * (t-b))) (s * (t - (a+b)/2)) t :=
  ((((hasDerivAt_id' t).sub_const a).fun_mul ((hasDerivAt_id' t).sub_const b)).const_mul _).congr_deriv (by ring)
lemma radial {n x p l} (G : Grid n x p l) (xp : 0 < x 0) (x1 : 2 ≤ x n) {κ γ : ℝ} (hγ : 0 < γ) (hκ : γ ≤ κ) (hp : ∀ i, p i = (κ - 4 * γ) * x i)
    {f g V : ℝ → ℝ} (d : ∀ x, HasDerivAt f (g x) x) (hg : Continuous g) (hV : Continuous V) (q E sr : ℕ → ℝ)
    (h0 : ∀ t, 0 ≤ t → t ≤ x 0 → 0 ≤ V t + γ * (1 - 2 * t))
    (h1 : ∀ i < n, 0 ≤ q i + l i ∧ ∀ t, x i ≤ t → t ≤ x (i+1) → q i + E i + saw (sr i) (x i) (x (i+1)) (3 * γ * x i) t ≤ V t + γ * (1 - 2 * t)) :
    qf n (fun i j => fvA n x p l i j + if i = j then q i * (x (i+1) - x i) else 0) (fun i => av (x i) (x (i+1)) f) + (sm i n, E i * ∫ t in x i..x (i+1), f t ^ 2) ≤ ∫ t in 0..x n, κ * t * g t ^ 2 + V t * f t ^ 2 := by
  have hf := dcont d
  --> hf : Continuous f
  have x0 := xp.le
  --> x0 : 0 ≤ x 0
  have R : 0 < x n := by linarith
  have a := Ile R.le (fun t => (((hasDerivAt_id' t).fun_mul (((hasDerivAt_id' t).mul_const (x n)⁻¹).const_sub 1)).fun_mul ((d t).fun_pow 2)).const_mul (-γ))
    (fun t => (κ * t * g t ^ 2 + V t * f t ^ 2) - ((κ - γ) * t * g t ^ 2 + (V t + γ * (1 - 2 * t)) * f t ^ 2)) fun t t0 t1 => by
      --> t : ℝ;  t0 : 0 ≤ t;  t1 : t ≤ x n
      --> ⊢ -γ * ((1 * (1 - t * (x n)⁻¹) + t * -(1 * (x n)⁻¹)) * f t ^ 2 + t * (1 - t * (x n)⁻¹) * (↑2 * f t ^ (2 - 1) * g t)) ≤ κ * t * g t ^ 2 + V t * f t ^ 2 - ((κ - γ) * t * g t ^ 2 + (V t + γ * (1 - 2 * t)) * f t ^ 2)
      have s0 : 0 ≤ t * (x n)⁻¹ := by positivity
      have s1 : t * (x n)⁻¹ ≤ 1 := (div_le_one R).2 t1
      have s2 : t * (x n)⁻¹ ≤ t / 2 := div_le_div_of_nonneg_left t0 two_pos x1
      have : 0 ≤ γ * (t * (g t + (1 - t * (x n)⁻¹) * f t)^2 + (t * (t * (x n)⁻¹) * (2 - t * (x n)⁻¹) + (t - 2 * (t * (x n)⁻¹))) * f t ^ 2) := by
        have : 0 ≤ 2 - t * (x n)⁻¹ := by linarith
        have : 0 ≤ t - 2 * (t * (x n)⁻¹) := by linarith
        positivity
      norm_num; /-> ⊢ (κ - γ) * t * g t ^ 2 + (V t + γ * (1 - 2 * t)) * f t ^ 2 ≤ κ * t * g t ^ 2 + V t * f t ^ 2 + γ * ((1 - t * (x n)⁻¹ + -(t * (x n)⁻¹)) * f t ^ 2 + t * (1 - t * (x n)⁻¹) * (2 * f t * g t)) -/ linarith
  --> a : -γ * (x n * (1 - x n * (x n)⁻¹) * f (x n) ^ 2) - -γ * (0 * (1 - 0 * (x n)⁻¹) * f 0 ^ 2) ≤ ∫ (x : ℝ) in 0..x n, κ * x * g x ^ 2 + V x * f x ^ 2 - ((κ - γ) * x * g x ^ 2 + (V x + γ * (1 - 2 * x)) * f x ^ 2)
  rw [Isub (by fun_prop) (by fun_prop), mul_inv_cancel₀ R.ne'] at a
  --> a : -γ * (x n * (1 - 1) * f (x n) ^ 2) - … ≤ (∫ (x : ℝ) in 0..x n, κ * x * g x ^ 2 + V x * f x ^ 2) - ∫ (x : ℝ) in 0..x n, (κ - γ) * x * g x ^ 2 + (V x + γ * (1 - 2 * x)) * f x ^ 2
  have k := sub_nonneg.2 hκ
  --> k : 0 ≤ κ - γ
  set F := fun t => (κ - γ) * t * g t ^ 2 + (V t + γ * (1 - 2 * t)) * f t ^ 2
  have c : Continuous F := by fun_prop
  have b : 0 ≤ ∫ t in 0..x 0, F t := intervalIntegral.integral_nonneg x0 fun t ⟨a, b⟩ => by have := h0 t a b; /-> t : ℝ;  x✝ : t ∈ Set.Icc 0 (x 0);  a : 0 ≤ t;  b : t ≤ x 0;  this : 0 ≤ V t + γ * (1 - 2 * t)  ⊢ 0 ≤ F t -/ positivity
  have e := intervalIntegral.integral_add_adjacent_intervals (μ := volume) (c.intervalIntegrable 0 (x 0)) (c.intervalIntegrable _ (x n))
  --> e : (∫ (x : ℝ) in 0..x 0, F x) + ∫ (x : ℝ) in x 0..x n, F x = ∫ (x : ℝ) in 0..x n, F x
  refine le_trans (b := ∫ t in x 0..x n, F t) ?_ (by linarith)
  --> ⊢ … ≤ ∫ (t : ℝ) in x 0..x n, F t
  rw [qf_add, qf_diag, Isplit x n c]; grw [fv G d hg]; rw [← sum_add_distrib, ← sum_add_distrib]
  --> ⊢ ∑ x_1 ∈ range n, ((p x_1 * ∫ (t : ℝ) in x x_1..x (x_1 + 1), g t ^ 2) - l x_1 * ((∫ (t : ℝ) in x x_1..x (x_1 + 1), f t ^ 2) - (x (x_1 + 1) - x x_1) * av (x x_1) (x (x_1 + 1)) f ^ 2) + q x_1 * (x (x_1 + 1) - x x_1) * av (x x_1) (x (x_1 + 1)) f ^ 2 + E x_1 * ∫ (t : ℝ) in x x_1..x (x_1 + 1), f t ^ 2) ≤ ∑ i ∈ range n, ∫ (t : ℝ) in x i..x (i + 1), F t
  refine sml fun i h => ?_
  --> i : ℕ;  h : i < n
  --> ⊢ (p i * ∫ (t : ℝ) in x i..x (i + 1), g t ^ 2) - l i * ((∫ (t : ℝ) in x i..x (i + 1), f t ^ 2) - (x (i + 1) - x i) * av (x i) (x (i + 1)) f ^ 2) + q i * (x (i + 1) - x i) * av (x i) (x (i + 1)) f ^ 2 + E i * ∫ (t : ℝ) in x i..x (i + 1), f t ^ 2 ≤ ∫ (t : ℝ) in x i..x (i + 1), F t
  have xi := xp.trans_le (G.le i h.le)
  --> xi : 0 < x i
  have := Ile (G i h).1.le (fun t => (sawd (sr i) (x i) (x (i+1)) t).fun_mul ((d t).fun_pow 2)) (fun t => F t - (p i * g t ^ 2 + (q i + E i) * f t ^ 2)) fun t a b => by
    --> t : ℝ;  a : x i ≤ t;  b : t ≤ x (i + 1)
    --> ⊢ sr i * (t - (x i + x (i + 1)) / 2) * f t ^ 2 + sr i / 2 * ((t - x i) * (t - x (i + 1))) * (↑2 * f t ^ (2 - 1) * g t) ≤ F t - (p i * g t ^ 2 + (q i + E i) * f t ^ 2)
    have u := mul_le_mul_of_nonneg_right ((h1 i h).2 t a b) (sq_nonneg (f t))
    --> u : (q i + E i + saw (sr i) (x i) (x (i + 1)) (3 * γ * x i) t) * f t ^ 2 ≤ (V t + γ * (1 - 2 * t)) * f t ^ 2
    have v := sawle (sr i) (f t) (g t) (show 0 < 3 * γ * x i by positivity) a b
    --> v : sr i * (t - (x i + x (i + 1)) / 2) * f t ^ 2 + sr i / 2 * ((t - x i) * (t - x (i + 1))) * (2 * (f t * g t)) ≤ saw (sr i) (x i) (x (i + 1)) (3 * γ * x i) t * f t ^ 2 + 3 * γ * x i * g t ^ 2
    have w := mul_le_mul_of_nonneg_right a (mul_nonneg k (sq_nonneg (g t)))
    --> w : x i * ((κ - γ) * g t ^ 2) ≤ t * ((κ - γ) * g t ^ 2)
    simp only [F, hp]; norm_num; /-> ⊢ … + … * (2 * f t * g t) ≤ (κ - γ) * t * g t ^ 2 + (V t + γ * (1 - 2 * t)) * f t ^ 2 - ((κ - 4 * γ) * x i * g t ^ 2 + (q i + E i) * f t ^ 2) -/ linarith
  --> this : sr i / 2 * ((x (i + 1) - x i) * (x (i + 1) - x (i + 1))) * f (x (i + 1)) ^ 2 - sr i / 2 * ((x i - x i) * (x i - x (i + 1))) * f (x i) ^ 2 ≤ ∫ (x : ℝ) in x i..x (i + 1), F x - (p i * g x ^ 2 + (q i + E i) * f x ^ 2)
  clear_value F
  rw [Isub c (by fun_prop)] at this
  --> this : … ≤ (∫ (x : ℝ) in x i..x (i + 1), F x) - ∫ (x : ℝ) in x i..x (i + 1), p i * g x ^ 2 + (q i + E i) * f x ^ 2
  ilin at this
  --> this : … ≤ (∫ (x : ℝ) in x i..x (i + 1), F x) - ((p i * ∫ (x : ℝ) in x i..x (i + 1), g x ^ 2) + (q i + E i) * ∫ (x : ℝ) in x i..x (i + 1), f x ^ 2)
  linarith [mul_le_mul_of_nonneg_left (av_cs (G i h).1 hf) (h1 i h).1]
lemma sm_mul (n m) (f : ℕ → ℝ) : (sm i (n * m), f i) = sm k n, sm a m, f (k * m + a) := by
  induction n with
  | zero => simp
  | succ n ih => rw [Nat.succ_mul, sum_range_add, ih, sum_range_succ]
lemma qf_blk (n m) (A : ℕ → ℕ → ℕ → ℕ → ℝ) (y : ℕ → ℕ → ℝ) : qf (n * m) (fun i j => A (i / m) (i % m) (j / m) (j % m)) (fun i => y (i / m) (i % m)) = sm k n, sm a m, sm l n, sm b m, y k a * A k a l b * y l b := by
  have e (k a) (h : a < m) : (k * m + a) / m = k ∧ (k * m + a) % m = a := (Nat.div_mod_unique (by omega)).2 ⟨by ring, h⟩
  simp only [qf, sm_mul]
  exact smc fun k _ => smc fun a ha => smc fun l _ => smc fun b hb => by simp only [e _ _ ha, e _ _ hb]
def axM (n m : ℕ) (z : ℕ → ℝ) (κ : ℝ) (l : ℕ → ℝ) (W : ℕ → ℕ → ℕ → ℝ) (i j : ℕ) : ℝ :=
  (if i % m = j % m then fvA n z (fun _ => κ) l (i/m) (j/m) else 0) + if i / m = j / m then (z (i/m+1) - z (i/m)) * W (i/m) (i%m) (j%m) else 0
lemma axial {n m z κ l} (G : Grid n z (fun _ => κ) l) {f g : ℕ → ℝ → ℝ} (d : ∀ a x, HasDerivAt (f a) (g a x) x) (hg : ∀ a, Continuous (g a))
    (W : ℕ → ℕ → ℕ → ℝ) (hW : ∀ k < n, PSD m fun a b => W k a b + if a = b then l k else 0) {F : ℝ → ℝ} (hF : Continuous F)
    (h : ∀ k < n, ∫ t in z k..z (k+1), κ * (sm a m, g a t ^ 2) + qf m (W k) (f · t) ≤ ∫ t in z k..z (k+1), F t) :
    qf (n * m) (axM n m z κ l W) (fun i => av (z (i/m)) (z (i/m+1)) (f (i%m))) ≤ ∫ t in z 0..z n, F t := by
  have hf := fun a => dcont (d a)
  --> hf : ∀ (a : ℕ), Continuous (f a)
  let y := fun k a => av (z k) (z (k+1)) (f a)
  have e := qf_blk n m (fun k a j b => (if a = b then fvA n z (fun _ => κ) l k j else 0) + if k = j then (z (k+1) - z k) * W k a b else 0) y
  --> e : (qf (n * m) (fun i j => (if i % m = j % m then fvA n z (fun x => κ) l (i / m) (j / m) else 0) + if i / m = j / m then (z (i / m + 1) - z (i / m)) * W (i / m) (i % m) (j % m) else 0) fun i => y (i / m) (i % m)) = ∑ k ∈ range n, ∑ a ∈ range m, ∑ l_1 ∈ range n, ∑ b ∈ range m, y k a * ((if a = b then fvA n z (fun x => κ) l k l_1 else 0) + if k = l_1 then (z (k + 1) - z k) * W k a b else 0) * y l_1 b
  refine e.trans_le (le_trans (b := (sm a m, qf n (fvA n z (fun _ => κ) l) (y · a)) + sm k n, (z (k+1) - z k) * qf m (W k) (y k)) (le_of_eq ?_) ?_)
  --> ⊢ ∑ k ∈ range n, ∑ a ∈ range m, ∑ l_1 ∈ range n, ∑ b ∈ range m, y k a * ((if a = b then fvA n z (fun x => κ) l k l_1 else 0) + if k = l_1 then (z (k + 1) - z k) * W k a b else 0) * y l_1 b = (∑ a ∈ range m, qf n (fvA n z (fun x => κ) l) fun x => y x a) + ∑ k ∈ range n, (z (k + 1) - z k) * qf m (W k) (y k)
  · simp only [qf, mul_sum]; rw [sum_comm (s := range m)]; simp only [← sum_add_distrib]
    --> ⊢ … = ∑ x ∈ range n, ∑ x_1 ∈ range m, (∑ x_2 ∈ range n, y x x_1 * fvA n z (fun x => κ) l x x_2 * y x_2 x_1 + ∑ i ∈ range m, (z (x + 1) - z x) * (y x x_1 * W x x_1 i * y x i))
    refine smc fun k hk => smc fun a ha => ?_
    --> k : ℕ;  hk : k < n;  a : ℕ;  ha : a < m
    --> ⊢ … = ∑ x ∈ range n, y k a * fvA n z (fun x => κ) l k x * y x a + ∑ i ∈ range m, (z (k + 1) - z k) * (y k a * W k a i * y k i)
    simp [mul_add, add_mul, sum_add_distrib, hk, ha]; /-> ⊢ ∑ x ∈ range m, y k a * ((z (k + 1) - z k) * W k a x) * y k x = … -/ scr
  --> ⊢ (∑ a ∈ range m, qf n (fvA n z (fun x => κ) l) fun x => y x a) + ∑ k ∈ range n, (z (k + 1) - z k) * qf m (W k) (y k) ≤ ∫ (t : ℝ) in z 0..z n, F t
  grw [sml fun a _ => fv G (d a) (hg a)]
  --> ⊢ ∑ i ∈ range m, ∑ i_1 ∈ range n, ((κ * ∫ (t : ℝ) in z i_1..z (i_1 + 1), g i t ^ 2) - l i_1 * ((∫ (t : ℝ) in z i_1..z (i_1 + 1), f i t ^ 2) - (z (i_1 + 1) - z i_1) * av (z i_1) (z (i_1 + 1)) (f i) ^ 2)) + … ≤ ∫ (t : ℝ) in z 0..z n, F t
  rw [sum_comm, ← sum_add_distrib, Isplit z n hF]
  --> ⊢ ∑ x ∈ range n, (∑ x_1 ∈ range m, ((κ * ∫ (t : ℝ) in z x..z (x + 1), g x_1 t ^ 2) - l x * ((∫ (t : ℝ) in z x..z (x + 1), f x_1 t ^ 2) - (z (x + 1) - z x) * av (z x) (z (x + 1)) (f x_1) ^ 2)) + (z (x + 1) - z x) * qf m (W x) (y x)) ≤ ∑ i ∈ range n, ∫ (t : ℝ) in z i..z (i + 1), F t
  refine sml fun k hk => ?_
  --> k : ℕ;  hk : k < n
  --> ⊢ ∑ x ∈ range m, ((κ * ∫ (t : ℝ) in z k..z (k + 1), g x t ^ 2) - l k * ((∫ (t : ℝ) in z k..z (k + 1), f x t ^ 2) - (z (k + 1) - z k) * av (z k) (z (k + 1)) (f x) ^ 2)) + (z (k + 1) - z k) * qf m (W k) (y k) ≤ ∫ (t : ℝ) in z k..z (k + 1), F t
  have := Imono (G k hk).1.le (fun t => κ * (sm a m, g a t ^ 2) + (sm a m, sm b m, (y k a * W k a b * f b t + f a t * W k a b * y k b - y k a * W k a b * y k b)) - sm a m, l k * (f a t ^ 2 - 2 * y k a * f a t + y k a ^ 2)) (fun t => κ * (sm a m, g a t ^ 2) + qf m (W k) (f · t)) (hg := by unfold qf; fun_prop) fun t a b => by
    --> t : ℝ;  a : z k ≤ t;  b : t ≤ z (k + 1)
    --> ⊢ κ * ∑ a ∈ range m, g a t ^ 2 + ∑ a ∈ range m, ∑ b ∈ range m, (y k a * W k a b * f b t + f a t * W k a b * y k b - y k a * W k a b * y k b) - ∑ a ∈ range m, l k * (f a t ^ 2 - 2 * y k a * f a t + y k a ^ 2) ≤ κ * ∑ a ∈ range m, g a t ^ 2 + qf m (W k) fun x => f x t
    have h1 := hW k hk fun a => f a t - y k a
    --> h1 : 0 ≤ qf m (fun a b => W k a b + if a = b then l k else 0) fun a => f a t - y k a
    rw [qf_add, qf_diag] at h1
    --> h1 : 0 ≤ (qf m (W k) fun a => f a t - y k a) + ∑ i ∈ range m, l k * (f i t - y k i) ^ 2
    refine (le_add_of_nonneg_right h1).trans_eq ?_
    --> ⊢ … + ((qf m (W k) fun a => f a t - y k a) + ∑ i ∈ range m, l k * (f i t - y k i) ^ 2) = …
    simp only [qf, mul_sum, ← sum_add_distrib, ← sum_sub_distrib]; sc
    --> x✝ : x✝¹ ∈ range m
    --> ⊢ κ * g x✝¹ t ^ 2 + ∑ b ∈ range m, (y k x✝¹ * W k x✝¹ b * f b t + f x✝¹ t * W k x✝¹ b * y k b - y k x✝¹ * W k x✝¹ b * y k b) - l k * (f x✝¹ t ^ 2 - 2 * y k x✝¹ * f x✝¹ t + y k x✝¹ ^ 2) + (∑ x ∈ range m, (f x✝¹ t - y k x✝¹) * W k x✝¹ x * (f x t - y k x) + l k * (f x✝¹ t - y k x✝¹) ^ 2) = κ * g x✝¹ t ^ 2 + ∑ x ∈ range m, f x✝¹ t * W k x✝¹ x * f x t
    rw [show ∀ A B C D E : ℝ, A + B - C + (D + E) = A + (B + D) + (E - C) by intros; ring, ← sum_add_distrib]
    --> ⊢ κ * g x✝¹ t ^ 2 + ∑ x ∈ range m, (y k x✝¹ * W k x✝¹ x * f x t + f x✝¹ t * W k x✝¹ x * y k x - y k x✝¹ * W k x✝¹ x * y k x + …) + (l k * (f x✝¹ t - y k x✝¹) ^ 2 - l k * (f x✝¹ t ^ 2 - 2 * y k x✝¹ * f x✝¹ t + y k x✝¹ ^ 2)) = …
    rw [add_eq_left.2 (by ring)]; congr 1; /-> ⊢ ∑ x ∈ range m, (y k x✝¹ * W k x✝¹ x * f x t + f x✝¹ t * W k x✝¹ x * y k x - y k x✝¹ * W k x✝¹ x * y k x + (f x✝¹ t - y k x✝¹) * W k x✝¹ x * (f x t - y k x)) = ∑ x ∈ range m, f x✝¹ t * W k x✝¹ x * f x t -/ scr
  --> this : ∫ (x : ℝ) in z k..z (k + 1), κ * ∑ a ∈ range m, g a x ^ 2 + ∑ a ∈ range m, ∑ b ∈ range m, (y k a * W k a b * f b x + f a x * W k a b * y k b - y k a * W k a b * y k b) - ∑ a ∈ range m, l k * (f a x ^ 2 - 2 * y k a * f a x + y k a ^ 2) ≤ ∫ (x : ℝ) in z k..z (k + 1), κ * ∑ a ∈ range m, g a x ^ 2 + qf m (W k) fun x_1 => f x_1 x
  replace this := this.trans (h k hk)
  --> this : … ≤ ∫ (t : ℝ) in z k..z (k + 1), F t
  ilin at this
  refine le_trans (le_of_eq ?_) this
  simp only [av_eq (G k hk).1 (f _), qf, mul_sum, ← sum_add_distrib, ← sum_sub_distrib, y]; sc
  --> x✝ : x✝¹ ∈ range m  ⊢ (long)
  rw [sub_add_eq_add_sub]; congr 1
  · congr 1; /-> ⊢ ∑ i ∈ range m, (z (k + 1) - z k) * (av (z k) (z (k + 1)) (f x✝¹) * W k x✝¹ i * av (z k) (z (k + 1)) (f i)) = ∑ x ∈ range m, (av (z k) (z (k + 1)) (f x✝¹) * W k x✝¹ x * ((z (k + 1) - z k) * av (z k) (z (k + 1)) (f x)) + (z (k + 1) - z k) * av (z k) (z (k + 1)) (f x✝¹) * W k x✝¹ x * av (z k) (z (k + 1)) (f x) - av (z k) (z (k + 1)) (f x✝¹) * W k x✝¹ x * ((z (k + 1) - z k) * av (z k) (z (k + 1)) (f x))) -/ scr
  --> ⊢ l k * ((∫ (t : ℝ) in z k..z (k + 1), f x✝¹ t ^ 2) - (z (k + 1) - z k) * av (z k) (z (k + 1)) (f x✝¹) ^ 2) = l k * ((∫ (x : ℝ) in z k..z (k + 1), f x✝¹ x ^ 2) - 2 * av (z k) (z (k + 1)) (f x✝¹) * ((z (k + 1) - z k) * av (z k) (z (k + 1)) (f x✝¹)) + (z (k + 1) - z k) * av (z k) (z (k + 1)) (f x✝¹) ^ 2)
  · ring
def ell (n m : ℕ) (x z : ℕ → ℝ) (B : ℕ → ℕ → ℝ) (f : ℝ → ℝ → ℝ) (i : ℕ) :=
  av (z (i/m)) (z (i/m+1)) fun s => sm j n, B (i%m) j * av (x j) (x (j+1)) (f s)
structure Sector (n nz m : ℕ) (x z l lz : ℕ → ℝ) (κ γ : ℝ) (V : ℝ → ℝ → ℝ) (B : ℕ → ℕ → ℝ) (W : ℕ → ℕ → ℕ → ℝ) (q sz sr : ℕ → ℕ → ℝ) : Prop where
  h0 : ∀ s t, 0 ≤ t → t ≤ x 0 → 0 ≤ V s t + γ * (1 - 2 * t)
  h1 : ∀ k < nz, ∀ s, z k ≤ s → s ≤ z (k+1) → ∀ i < n, 0 ≤ q k i + l i ∧ ∀ t, x i ≤ t → t ≤ x (i+1) → q k i + saw (sz k i) (z k) (z (k+1)) (3 * γ * x i) s + saw (sr k i) (x i) (x (i+1)) (3 * γ * x i) t ≤ V s t + γ * (1 - 2 * t)
  hB : PSD n fun i j => (if i = j then x i * (x (i+1) - x i) else 0) - sm a m, B a i * B a j
  hW : ∀ k < nz, PSD m fun a b => W k a b + if a = b then lz k else 0
  hR : ∀ k < nz, PSD n fun i j => (fvA n x (fun i => (κ - 4 * γ) * x i) l i j + if i = j then q k i * (x (i+1) - x i) else 0) - sm a m, B a i * sm b m, W k a b * B b j
structure Grids (n nz : ℕ) (x z l lz : ℕ → ℝ) (κ γ : ℝ) : Prop where
  G : Grid n x (fun i => (κ - 4 * γ) * x i) l
  Z : Grid nz z (fun _ => κ - 3 * γ) lz
  xp : 0 < x 0
  x1 : 2 ≤ x n
  gp : 0 < γ
  g3 : 3 * γ ≤ κ
lemma Grids.x0 {n nz x z l lz κ γ} (G : Grids n nz x z l lz κ γ) : 0 ≤ x 0 := G.xp.le
lemma Grids.g0 {n nz x z l lz κ γ} (G : Grids n nz x z l lz κ γ) : 0 ≤ γ := G.gp.le
lemma Grids.g1 {n nz x z l lz κ γ} (G : Grids n nz x z l lz κ γ) : γ ≤ κ := by linarith [G.gp, G.g3]
lemma plane {n nz m x z l lz κ γ V B W q sz sr} (G : Grids n nz x z l lz κ γ) (S : Sector n nz m x z l lz κ γ V B W q sz sr) {f g h : ℝ → ℝ → ℝ}
    (cf : Continuous (uncurry f)) (cg : Continuous (uncurry g)) (ch : Continuous (uncurry h)) (cV : Continuous (uncurry V))
    (dg : ∀ s t, HasDerivAt (f s) (g s t) t) (dh : ∀ s t, HasDerivAt (f · t) (h s t) s) :
    qf (nz * m) (axM nz m z (κ - 3 * γ) lz W) (ell n m x z B f) ≤ ∫ s in z 0..z nz, ∫ t in 0..x n, κ * (t * h s t ^ 2) + (κ * t * g s t ^ 2 + V s t * f s t ^ 2) := by
  refine axial G.Z (f := fun a s => sm j n, B a j * av (x j) (x (j+1)) (f s)) (g := fun a s => sm j n, B a j * av (x j) (x (j+1)) (h s))
    (fun a s => HasDerivAt.fun_sum fun j _ => ((Ider cf ch dh _ _ s).const_mul _).const_mul _) (fun a => by unfold av; fun_prop) W S.hW (by fun_prop) fun k hk => ?_
  --> k : ℕ;  hk : k < nz
  --> ⊢ (∫ (t : ℝ) in z k..z (k + 1), (κ - 3 * γ) * ∑ a ∈ range m, (∑ j ∈ range n, B a j * av (x j) (x (j + 1)) (h t)) ^ 2 + qf m (W k) fun x_1 => ∑ j ∈ range n, B x_1 j * av (x j) (x (j + 1)) (f t)) ≤ ∫ (t : ℝ) in z k..z (k + 1), ∫ (t_1 : ℝ) in 0..x n, κ * (t_1 * h t t_1 ^ 2) + (κ * t_1 * g t t_1 ^ 2 + V t t_1 * f t t_1 ^ 2)
  rw [← sub_nonneg, ← Isub (by fun_prop) (by unfold qf av; /-> ⊢ Continuous fun t => (κ - 3 * γ) * ∑ a ∈ range m, (∑ j ∈ range n, B a j * ((x (j + 1) - x j)⁻¹ * ∫ (x : ℝ) in x j..x (j + 1), h t x)) ^ 2 + ∑ i ∈ range m, ∑ j ∈ range m, (fun x_1 => ∑ j ∈ range n, B x_1 j * ((x (j + 1) - x j)⁻¹ * ∫ (x : ℝ) in x j..x (j + 1), f t x)) i * W k i j * (fun x_1 => ∑ j ∈ range n, B x_1 j * ((x (j + 1) - x j)⁻¹ * ∫ (x : ℝ) in x j..x (j + 1), f t x)) j -/ fun_prop)]
  --> ⊢ 0 ≤ ∫ (x_1 : ℝ) in z k..z (k + 1), (∫ (t : ℝ) in 0..x n, κ * (t * h x_1 t ^ 2) + (κ * t * g x_1 t ^ 2 + V x_1 t * f x_1 t ^ 2)) - ((κ - 3 * γ) * ∑ a ∈ range m, (∑ j ∈ range n, B a j * av (x j) (x (j + 1)) (h x_1)) ^ 2 + qf m (W k) fun x_2 => ∑ j ∈ range n, B x_2 j * av (x j) (x (j + 1)) (f x_1))
  have D (a b s) := Ider (f := fun s t => f s t ^ 2) (g := fun s t => 2 * (f s t * h s t)) (by fun_prop) (by fun_prop) (fun s t => ((dh s t).fun_pow 2).congr_deriv (by simp [mul_assoc])) a b s
  --> D : ∀ (a b s : ℝ), HasDerivAt (fun s => ∫ (t : ℝ) in a..b, f s t ^ 2) (∫ (t : ℝ) in a..b, 2 * (f s t * h s t)) s
  refine le_trans (by simp) (Ile (G.Z k hk).1.le (fun s => HasDerivAt.fun_sum (u := range n) fun i _ => (sawd (sz k i) (z k) (z (k+1)) s).fun_mul (D (x i) (x (i+1)) s)) _ (fun s a b => ?_) (by unfold qf av; /-> ⊢ Continuous fun x_1 => … - ((κ - 3 * γ) * ∑ a ∈ range m, (∑ j ∈ range n, B a j * ((x (j + 1) - x j)⁻¹ * ∫ (x : ℝ) in x j..x (j + 1), h x_1 x)) ^ 2 + ∑ i ∈ range m, ∑ j ∈ range m, (fun x_2 => ∑ j ∈ range n, B x_2 j * ((x (j + 1) - x j)⁻¹ * ∫ (x : ℝ) in x j..x (j + 1), f x_1 x)) i * W k i j * (fun x_2 => ∑ j ∈ range n, B x_2 j * ((x (j + 1) - x j)⁻¹ * ∫ (x : ℝ) in x j..x (j + 1), f x_1 x)) j) -/ fun_prop))
  --> s : ℝ;  a : z k ≤ s;  b : s ≤ z (k + 1)  ⊢ (long)
  rw [Iadd (by fun_prop) (by fun_prop), intervalIntegral.integral_const_mul]
  have xi (i) (hi : i < n) := G.xp.trans_le (G.G.le i hi.le)
  --> xi : ∀ i < n, 0 < x i  ⊢ (long)
  have g0 := G.gp
  --> g0 : 0 < γ  ⊢ (long)
  have e1 := S.hB fun j => av (x j) (x (j+1)) (h s)
  --> e1 : 0 ≤ qf n (fun i j => (if i = j then x i * (x (i + 1) - x i) else 0) - ∑ a ∈ range m, B a i * B a j) fun j => av (x j) (x (j + 1)) (h s)
  --> ⊢ (long)
  rw [qf_sub, qf_diag, qf_gram, sub_nonneg] at e1
  --> e1 : ∑ k ∈ range m, (∑ i ∈ range n, B k i * av (x i) (x (i + 1)) (h s)) ^ 2 ≤ ∑ i ∈ range n, x i * (x (i + 1) - x i) * av (x i) (x (i + 1)) (h s) ^ 2
  --> ⊢ (long)
  replace e1 := e1.trans (sml (g := fun i => x i * ∫ t in x i..x (i+1), h s t ^ 2) fun i hi => by
    --> i : ℕ;  hi : i < n
    --> ⊢ x i * (x (i + 1) - x i) * av (x i) (x (i + 1)) (h s) ^ 2 ≤ x i * ∫ (t : ℝ) in x i..x (i + 1), h s t ^ 2
    linarith [mul_le_mul_of_nonneg_left (av_cs (G.G i hi).1 (ch.uncurry_left s)) (xi i hi).le])
  --> e1 : … ≤ ∑ i ∈ range n, x i * ∫ (t : ℝ) in x i..x (i + 1), h s t ^ 2  ⊢ (long)
  have e2 : (sm i n, x i * ∫ t in x i..x (i+1), h s t ^ 2) ≤ ∫ t in 0..x n, t * h s t ^ 2 := by
    have c : Continuous fun t => t * h s t ^ 2 := by fun_prop
    rw [← intervalIntegral.integral_add_adjacent_intervals (c.intervalIntegrable 0 (x 0)) (c.intervalIntegrable _ (x n)), Isplit x n c]
    --> ⊢ … ≤ (∫ (x : ℝ) in 0..x 0, x * h s x ^ 2) + ∑ i ∈ range n, ∫ (t : ℝ) in x i..x (i + 1), t * h s t ^ 2
    refine le_add_of_nonneg_of_le (intervalIntegral.integral_nonneg G.x0 fun t ⟨a, _⟩ => by positivity) (sml fun i hi => ?_)
    --> i : ℕ;  hi : i < n
    --> ⊢ x i * ∫ (t : ℝ) in x i..x (i + 1), h s t ^ 2 ≤ ∫ (t : ℝ) in x i..x (i + 1), t * h s t ^ 2
    have := Imono (G.G i hi).1.le (fun t => x i * h s t ^ 2) (fun t => t * h s t ^ 2) fun t a _ => by gcongr
    --> this : ∫ (x_1 : ℝ) in x i..x (i + 1), x i * h s x_1 ^ 2 ≤ ∫ (x : ℝ) in x i..x (i + 1), x * h s x ^ 2
    rwa [intervalIntegral.integral_const_mul] at this
  have e3 := S.hR k hk fun j => av (x j) (x (j+1)) (f s)
  --> e3 : 0 ≤ qf n (fun i j => (fvA n x (fun i => (κ - 4 * γ) * x i) l i j + if i = j then q k i * (x (i + 1) - x i) else 0) - ∑ a ∈ range m, B a i * ∑ b ∈ range m, W k a b * B b j) fun j => av (x j) (x (j + 1)) (f s)
  --> ⊢ (long)
  rw [qf_sub, qf_conj, sub_nonneg] at e3
  --> e3 : (qf m (W k) fun k => ∑ i ∈ range n, B k i * av (x i) (x (i + 1)) (f s)) ≤ qf n (fun i j => … + …) fun j => av (x j) (x (j + 1)) (f s)
  --> ⊢ (long)
  have e4 := radial G.G G.xp G.x1 G.gp G.g1 (fun _ => rfl) (dg s) (cg.uncurry_left s) (cV.uncurry_left s) (q k) (fun i => saw (sz k i) (z k) (z (k+1)) (3 * γ * x i) s) (sr k) (S.h0 s) (S.h1 k hk s a b)
  --> e4 : (qf n (fun i j => fvA n x (fun i => (κ - 4 * γ) * x i) l i j + if i = j then q k i * (x (i + 1) - x i) else 0) fun i => av (x i) (x (i + 1)) (f s)) + ∑ i ∈ range n, saw (sz k i) (z k) (z (k + 1)) (3 * γ * x i) s * ∫ (t : ℝ) in x i..x (i + 1), f s t ^ 2 ≤ ∫ (t : ℝ) in 0..x n, κ * t * g s t ^ 2 + V s t * f s t ^ 2
  --> ⊢ (long)
  refine (sml (g := fun i => saw (sz k i) (z k) (z (k+1)) (3 * γ * x i) s * (∫ t in x i..x (i+1), f s t ^ 2) + 3 * γ * (x i * ∫ t in x i..x (i+1), h s t ^ 2)) fun i hi => ?_).trans ?_
  --> i : ℕ;  hi : i < n
  --> ⊢ (sz k i * (s - (z k + z (k + 1)) / 2) * ∫ (t : ℝ) in x i..x (i + 1), f s t ^ 2) + sz k i / 2 * ((s - z k) * (s - z (k + 1))) * ∫ (t : ℝ) in x i..x (i + 1), 2 * (f s t * h s t) ≤ (saw (sz k i) (z k) (z (k + 1)) (3 * γ * x i) s * ∫ (t : ℝ) in x i..x (i + 1), f s t ^ 2) + 3 * γ * (x i * ∫ (t : ℝ) in x i..x (i + 1), h s t ^ 2)
  · have := xi i hi
    --> this : 0 < x i
    have := Imono (G.G i hi).1.le _ _ fun t _ _ => sawle (sz k i) (f s t) (h s t) (show 0 < 3 * γ * x i by positivity) a b
    --> this : ∫ (x : ℝ) in x i..x (i + 1), sz k i * (s - (z k + z (k + 1)) / 2) * f s x ^ 2 + sz k i / 2 * ((s - z k) * (s - z (k + 1))) * (2 * (f s x * h s x)) ≤ ∫ (x_1 : ℝ) in x i..x (i + 1), saw (sz k i) (z k) (z (k + 1)) (3 * γ * x i) s * f s x_1 ^ 2 + 3 * γ * x i * h s x_1 ^ 2
    rw [Iadd (by fun_prop) (by fun_prop), Iadd (by fun_prop) (by fun_prop)] at this
    --> this : (∫ (x : ℝ) in x i..x (i + 1), …) + ∫ (x : ℝ) in x i..x (i + 1), … ≤ (∫ (x_1 : ℝ) in x i..x (i + 1), …) + ∫ (x_1 : ℝ) in x i..x (i + 1), 3 * γ * x i * h s x_1 ^ 2
    simp only [intervalIntegral.integral_const_mul] at this ⊢; /-> this : (… * ∫ (x : ℝ) in x i..x (i + 1), f s x ^ 2) + … * (2 * ∫ (x : ℝ) in x i..x (i + 1), f s x * h s x) ≤ (… * ∫ (x : ℝ) in x i..x (i + 1), f s x ^ 2) + 3 * γ * x i * ∫ (x : ℝ) in x i..x (i + 1), h s x ^ 2  ⊢ … + … * (2 * ∫ (x : ℝ) in x i..x (i + 1), f s x * h s x) ≤ … -/ linarith
  rw [sum_add_distrib, ← mul_sum]
  linarith [mul_le_mul_of_nonneg_left e1 (sub_nonneg.2 G.g3), mul_le_mul_of_nonneg_left e2 (G.g0.trans G.g1)]
open Real (sin cos)
def md (k : ℕ) (t : ℝ) : ℝ := if k % 2 = 0 then cos (((k+1)/2 : ℕ) * t) else sin (((k+1)/2 : ℕ) * t)
@[fun_prop] lemma md_c (k) : Continuous (md k) := by unfold md; /-> ⊢ Continuous fun t => if k % 2 = 0 then cos (↑((k + 1) / 2) * t) else sin (↑((k + 1) / 2) * t) -/ split_ifs <;> fun_prop
def fc (k : ℕ) (f : ℝ → ℝ) := ∫ t in -Real.pi..Real.pi, md k t * f t
def mw (k : ℕ) : ℝ := (if k = 0 then 1 else 2) * (2 * Real.pi)⁻¹
lemma hpi : -Real.pi < Real.pi := by linarith [Real.pi_pos]
def fp (f : ℝ → ℝ) (n : ℤ) := 2 * Real.pi * ‖fourierCoeffOn hpi (fun t => (f t : ℂ)) n‖ ^ 2
lemma fp0 (f n) : 0 ≤ fp f n := by unfold fp; /-> ⊢ 0 ≤ 2 * Real.pi * ‖fourierCoeffOn hpi (fun t => ↑(f t)) n‖ ^ 2 -/ positivity
lemma fp_sum {f : ℝ → ℝ} (c : Continuous f) : HasSum (fp f) (∫ t in -Real.pi..Real.pi, f t ^ 2) := by
  have c' : Continuous fun t => (f t : ℂ) := by fun_prop
  have := (hasSum_sq_fourierCoeffOn hpi ((memLp_two_iff_integrable_sq_norm c'.aestronglyMeasurable).2 (Continuous.integrableOn_Ioc (by fun_prop)))).mul_left (2 * Real.pi)
  simp only [Complex.norm_real, Real.norm_eq_abs, sq_abs, smul_eq_mul, sub_neg_eq_add, ← two_mul] at this
  rwa [mul_inv_cancel_left₀ (by positivity)] at this
lemma fp_eq {f : ℝ → ℝ} (c : Continuous f) (n : ℤ) : fp f n = (2 * Real.pi)⁻¹ * ((∫ t in -Real.pi..Real.pi, cos (n * t) * f t)^2 + (∫ t in -Real.pi..Real.pi, sin (n * t) * f t)^2) := by
  have e (t : ℝ) : fourier (-n) (t : AddCircle (Real.pi - -Real.pi)) • (f t : ℂ) = (cos (n * t) * f t : ℝ) - (sin (n * t) * f t : ℝ) * Complex.I := by
    rw [fourier_coe_apply, show 2 * Real.pi * Complex.I * (-n : ℤ) * t / (Real.pi - -Real.pi : ℝ) = -(n * t) * Complex.I by push_cast; rw [sub_neg_eq_add, ← two_mul]; field_simp, Complex.exp_mul_I]
    --> ⊢ (Complex.cos (-(↑n * ↑t)) + Complex.sin (-(↑n * ↑t)) * Complex.I) • ↑(f t) = …
    simp; /-> ⊢ (Complex.cos (↑n * ↑t) + -(Complex.sin (↑n * ↑t) * Complex.I)) * ↑(f t) = Complex.cos (↑n * ↑t) * ↑(f t) - Complex.sin (↑n * ↑t) * ↑(f t) * Complex.I -/ ring
  rw [fp, fourierCoeffOn_eq_integral]; simp only [e]
  --> ⊢ 2 * Real.pi * ‖(1 / (Real.pi - -Real.pi)) • ∫ (x : ℝ) in -Real.pi..Real.pi, ↑(cos (↑n * x) * f x) - ↑(sin (↑n * x) * f x) * Complex.I‖ ^ 2 = …
  rw [intervalIntegral.integral_sub (Continuous.intervalIntegrable (by fun_prop) _ _) (Continuous.intervalIntegrable (by fun_prop) _ _), intervalIntegral.integral_mul_const, intervalIntegral.integral_ofReal, intervalIntegral.integral_ofReal, norm_smul, mul_pow, Complex.sq_norm, Complex.normSq_apply, Real.norm_eq_abs, sq_abs]
  simp [← two_mul]; /-> ⊢ 2 * Real.pi * ((Real.pi⁻¹ * 2⁻¹) ^ 2 * (((∫ (x : ℝ) in -Real.pi..Real.pi, cos (↑n * x) * f x) * ∫ (x : ℝ) in -Real.pi..Real.pi, cos (↑n * x) * f x) + (∫ (x : ℝ) in -Real.pi..Real.pi, sin (↑n * x) * f x) * ∫ (x : ℝ) in -Real.pi..Real.pi, sin (↑n * x) * f x)) = Real.pi⁻¹ * 2⁻¹ * ((∫ (x : ℝ) in -Real.pi..Real.pi, cos (↑n * x) * f x) ^ 2 + (∫ (x : ℝ) in -Real.pi..Real.pi, sin (↑n * x) * f x) ^ 2) -/ field_simp
lemma fp_fin {f : ℝ → ℝ} (c : Continuous f) (a b : ℝ) : ∑ n ∈ ({0,1,-1,2,-2,3,-3,4,-4,5,-5} : Finset ℤ), (a + b * (n:ℝ)^2) * fp f n = sm k 11, mw k * ((a + b * (((k+1)/2 : ℕ) : ℝ)^2) * fc k f ^ 2) := by
  simp [fp_eq c, sum_range_succ, mw, fc, md]; ring
lemma ang1 {f : ℝ → ℝ} (c : Continuous f) : (sm k 11, mw k * fc k f ^ 2) ≤ ∫ t in -Real.pi..Real.pi, f t ^ 2 := by
  have := fp_fin c 1 0
  --> this : ∑ n ∈ {0, 1, -1, 2, -2, 3, -3, 4, -4, 5, -5}, (1 + 0 * ↑n ^ 2) * fp f n = ∑ k ∈ range 11, mw k * ((1 + 0 * ↑((k + 1) / 2) ^ 2) * fc k f ^ 2)
  simp only [zero_mul, add_zero, one_mul] at this
  --> this : ∑ x ∈ {0, 1, -1, 2, -2, 3, -3, 4, -4, 5, -5}, fp f x = ∑ x ∈ range 11, mw x * fc x f ^ 2
  rw [← this]; /-> ⊢ ∑ x ∈ {0, 1, -1, 2, -2, 3, -3, 4, -4, 5, -5}, fp f x ≤ ∫ (t : ℝ) in -Real.pi..Real.pi, f t ^ 2 -/ exact sum_le_hasSum _ (fun _ _ => fp0 _ _) (fp_sum c)
lemma ang2 {f g : ℝ → ℝ} (d : ∀ x, HasDerivAt f (g x) x) (c : Continuous g) (p : f Real.pi = f (-Real.pi)) {a b : ℝ} (hb : 0 ≤ b) (h : 0 ≤ a + b * 36) :
    (sm k 11, mw k * ((a + b * (((k+1)/2 : ℕ) : ℝ)^2) * fc k f ^ 2)) ≤ a * (∫ t in -Real.pi..Real.pi, f t ^ 2) + b * ∫ t in -Real.pi..Real.pi, g t ^ 2 := by
  have e (n : ℤ) : (n:ℝ)^2 * fp f n ≤ fp g n := by
    by_cases hn : n = 0
    --> hn : n = 0
    · simp [hn, fp0]
    --> hn : ¬n = 0
    rw [fp, fourierCoeffOn_of_hasDerivAt hpi hn (fun x _ => (d x).ofReal_comp) (Continuous.intervalIntegrable (by fun_prop) _ _), p, fp]
    --> ⊢ ↑n ^ 2 * (2 * Real.pi * ‖1 / (-2 * ↑Real.pi * Complex.I * ↑n) * ((fourier (-n)) ↑(-Real.pi) * (↑(f (-Real.pi)) - ↑(f (-Real.pi))) - (↑Real.pi - ↑(-Real.pi)) * fourierCoeffOn hpi (fun x => ↑(g x)) n)‖ ^ 2) ≤ 2 * Real.pi * ‖fourierCoeffOn hpi (fun t => ↑(g t)) n‖ ^ 2
    apply le_of_eq; simp [← two_mul, mul_pow]; /-> ⊢ ↑n ^ 2 * (2 * Real.pi * ((↑n ^ 2)⁻¹ * ((Real.pi ^ 2)⁻¹ * (2 ^ 2)⁻¹) * (2 ^ 2 * Real.pi ^ 2 * ‖…‖ ^ 2))) = … -/ field_simp
  rw [← fp_fin (dcont d)]
  --> ⊢ ∑ n ∈ {0, 1, -1, 2, -2, 3, -3, 4, -4, 5, -5}, (a + b * ↑n ^ 2) * fp f n ≤ …
  refine le_trans (sum_le_sum fun n _ => ?_) (sum_le_hasSum _ (fun n hn => ?_) (((fp_sum (dcont d)).mul_left a).add ((fp_sum c).mul_left b)))
  --> n : ℤ;  x✝ : n ∈ {0, 1, -1, 2, -2, 3, -3, 4, -4, 5, -5}
  --> ⊢ (a + b * ↑n ^ 2) * fp f n ≤ a * fp f n + b * fp g n
  · nlinarith [e n]
  --> n : ℤ;  hn : n ∉ {0, 1, -1, 2, -2, 3, -3, 4, -4, 5, -5}  ⊢ 0 ≤ a * fp f n + b * fp g n
  · have : n ≤ -6 ∨ 6 ≤ n := by simp at hn; /-> hn : ¬n = 0 ∧ ¬n = 1 ∧ ¬n = -1 ∧ ¬n = 2 ∧ ¬n = -2 ∧ ¬n = 3 ∧ ¬n = -3 ∧ ¬n = 4 ∧ ¬n = -4 ∧ ¬n = 5 ∧ ¬n = -5 -/ omega
    have : (36:ℝ) ≤ (n:ℝ)^2 := by norm_cast; /-> ⊢ 36 ≤ n ^ 2 -/ rcases this with h | h <;> nlinarith
    linarith [mul_le_mul_of_nonneg_left (e n) hb, mul_nonneg h (fp0 f n), mul_le_mul_of_nonneg_left this (mul_nonneg hb (fp0 f n))]
def v3 (a b c : ℝ) : Space := a • ee 0 + b • ee 1 + c • ee 2
def cy (z r t : ℝ) : Space := v3 (r * cos t) (r * sin t) z
@[fun_prop] lemma cy_c : Continuous fun p : ℝ × ℝ × ℝ => cy p.1 p.2.1 p.2.2 := by unfold cy v3; /-> ⊢ Continuous fun p => (p.2.1 * cos p.2.2) • ee 0 + (p.2.1 * sin p.2.2) • ee 1 + p.1 • ee 2 -/ fun_prop
lemma polar {F : ℝ × ℝ → ℝ} (c : Continuous F) (i : Integrable F) {R} (hR : 0 ≤ R) (h : ∀ r t, R ≤ r → 0 ≤ F (r * cos t, r * sin t)) :
    ∫ r in 0..R, r * ∫ t in -Real.pi..Real.pi, F (r * cos t, r * sin t) ≤ ∫ p, F p := by
  have m : MeasurableSet {p : ℝ × ℝ | p.1^2 + p.2^2 ≤ R^2} := measurableSet_le (by fun_prop) (by fun_prop)
  have e (r t : ℝ) : (r * cos t)^2 + (r * sin t)^2 = r^2 := by linear_combination r^2 * Real.cos_sq_add_sin_sq t
  rw [← integral_add_compl m i, ← integral_indicator m, ← integral_indicator m.compl, ← integral_comp_polarCoord_symm, ← integral_comp_polarCoord_symm (Set.indicator _ _)]
  --> ⊢ … ≤ (∫ (p : ℝ × ℝ) in polarCoord.target, p.1 • {p | p.1 ^ 2 + p.2 ^ 2 ≤ R ^ 2}.indicator F (↑polarCoord.symm p)) + ∫ (p : ℝ × ℝ) in polarCoord.target, p.1 • {p | p.1 ^ 2 + p.2 ^ 2 ≤ R ^ 2}ᶜ.indicator F (↑polarCoord.symm p)
  refine le_add_of_le_of_nonneg (le_of_eq ?_) (setIntegral_nonneg polarCoord.open_target.measurableSet fun p hp => ?_)
  --> ⊢ … = ∫ (p : ℝ × ℝ) in polarCoord.target, …
  · simp only [← intervalIntegral.integral_const_mul]
    --> ⊢ ∫ (r : ℝ) in 0..R, ∫ (x : ℝ) in -Real.pi..Real.pi, r * F (r * cos x, r * sin x) = …
    simp only [intervalIntegral.integral_of_le hR, intervalIntegral.integral_of_le hpi.le, integral_Ioc_eq_integral_Ioo (x := -Real.pi)]
    --> ⊢ ∫ (r : ℝ) in Set.Ioc 0 R, ∫ (x : ℝ) in Set.Ioo (-Real.pi) Real.pi, r * F (r * cos x, r * sin x) ∂volume ∂volume = …
    rw [← setIntegral_prod (fun p : ℝ × ℝ => p.1 * F (p.1 * cos p.2, p.1 * sin p.2)) ((Continuous.continuousOn (by fun_prop) |>.integrableOn_compact (isCompact_Icc.prod isCompact_Icc)).mono_set (Set.prod_mono Set.Ioc_subset_Icc_self Set.Ioo_subset_Icc_self)),
      ← integral_indicator (measurableSet_Ioc.prod measurableSet_Ioo), ← integral_indicator polarCoord.open_target.measurableSet]
    --> ⊢ ∫ (x : ℝ × ℝ), (Set.Ioc 0 R ×ˢ Set.Ioo (-Real.pi) Real.pi).indicator (fun z => z.1 * F (z.1 * cos z.2, z.1 * sin z.2)) x ∂volume.prod volume = ∫ (x : ℝ × ℝ), polarCoord.target.indicator (fun p => …) x ∂volume
    refine integral_congr_ae (ae_of_all _ fun p => ?_)
    --> p : ℝ × ℝ  ⊢ … … p = polarCoord.target.indicator … p
    by_cases a : 0 < p.1
    --> a : 0 < p.1
    · by_cases b : p.1 ≤ R <;> simp [Set.indicator, e, a, b, sq_le_sq₀ a.le hR]
    --> a : ¬0 < p.1
    · simp [Set.indicator, a]
  --> p : ℝ × ℝ;  hp : p ∈ polarCoord.target
  --> ⊢ 0 ≤ p.1 • {p | p.1 ^ 2 + p.2 ^ 2 ≤ R ^ 2}ᶜ.indicator F (↑polarCoord.symm p)
  · have a : 0 < p.1 := hp.1
    refine mul_nonneg a.le (Set.indicator_apply_nonneg fun b => h _ _ ?_)
    --> b : ↑polarCoord.symm p ∈ {p | p.1 ^ 2 + p.2 ^ 2 ≤ R ^ 2}ᶜ  ⊢ R ≤ p.1
    simp [e] at b; /-> b : R ^ 2 < p.1 ^ 2 -/ nlinarith
lemma cyl {F : Space → ℝ} (b : BI F) {R z0 z1} (hR : 0 ≤ R) (hz : z0 ≤ z1) (h : ∀ z r t, R ≤ r ∨ z ≤ z0 ∨ z1 ≤ z → 0 ≤ F (cy z r t)) :
    ∫ z in z0..z1, ∫ r in 0..R, r * ∫ t in -Real.pi..Real.pi, F (cy z r t) ≤ ∫ x, F x := by
  have c := b.bc.c
  --> c : Continuous F
  let e : Space ≃ᵐ ℝ × ℝ × ℝ := (MeasurableEquiv.toLp 2 _).symm.trans ((MeasurableEquiv.piFinSuccAbove (fun _ => ℝ) 2).trans (.prodCongr (.refl _) .finTwoArrow))
  have m : MeasurePreserving e := (((MeasurePreserving.id volume).prod (volume_preserving_finTwoArrow ℝ)).comp (volume_preserving_piFinSuccAbove (fun _ : Fin 3 => ℝ) 2)).comp (EuclideanSpace.volume_preserving_symm_measurableEquiv_toLp _)
  let G := fun p : ℝ × ℝ × ℝ => F (v3 p.2.1 p.2.2 p.1)
  have k : F = G ∘ e := by
    ext x; show F x = F (v3 (x 0) (x 1) (x 2)); congr 1; ext i; /-> x : Space;  i : Fin 3  ⊢ x.ofLp i = (v3 (x.ofLp 0) (x.ofLp 1) (x.ofLp 2)).ofLp i -/ fin_cases i <;> simp [v3, ee]
  have i : Integrable G (volume.prod volume) := (m.integrable_comp_emb e.measurableEmbedding).1 (k ▸ b.i)
  have : ∫ x, F x = ∫ z, ∫ p, G (z, p) := by rw [← integral_prod _ i, k]; /-> ⊢ ∫ (x : Space), (G ∘ ⇑e) x = ∫ (z : ℝ × ℝ × ℝ), G z ∂volume.prod volume -/ exact m.integral_comp' G
  rw [this, intervalIntegral.integral_of_le hz, ← integral_indicator measurableSet_Ioc]
  --> ⊢ ∫ (x : ℝ), (Set.Ioc z0 z1).indicator (fun x => ∫ (r : ℝ) in 0..R, r * ∫ (t : ℝ) in -Real.pi..Real.pi, F (cy x r t)) x ∂volume ≤ ∫ (z : ℝ) (p : ℝ × ℝ), G (z, p)
  refine integral_mono_ae ((Continuous.integrableOn_Ioc (by fun_prop)).integrable_indicator measurableSet_Ioc) i.integral_prod_left ?_
  --> ⊢ ((Set.Ioc z0 z1).indicator fun x => …) ≤ᵐ[volume] fun z => ∫ (p : ℝ × ℝ), G (z, p)
  filter_upwards [i.prod_right_ae] with z iz
  --> z : ℝ;  iz : Integrable (fun y => G (z, y)) volume
  --> ⊢ (Set.Ioc z0 z1).indicator (fun x => …) z ≤ ∫ (p : ℝ × ℝ), G (z, p)
  have cG : Continuous fun p => G (z, p) := by simp only [G, v3]; /-> ⊢ Continuous fun p => F (p.1 • ee 0 + p.2 • ee 1 + z • ee 2) -/ fun_prop
  by_cases a : z ∈ Set.Ioc z0 z1
  --> a : z ∈ Set.Ioc z0 z1
  · rw [Set.indicator_of_mem a]; /-> ⊢ ∫ (r : ℝ) in 0..R, r * ∫ (t : ℝ) in -Real.pi..Real.pi, F (cy z r t) ≤ ∫ (p : ℝ × ℝ), G (z, p) -/ exact polar cG iz hR fun r t a => h z r t (.inl a)
  --> a : z ∉ Set.Ioc z0 z1
  · simpa [a] using polar cG iz le_rfl fun r t _ => h z r t (.inr (by grind))
lemma v3d {f : Space → ℝ} (s : Sm f) {a b c : ℝ → ℝ} {a' b' c' t} (ha : HasDerivAt a a' t) (hb : HasDerivAt b b' t) (hc : HasDerivAt c c' t) :
    HasDerivAt (fun t => f (v3 (a t) (b t) (c t))) (a' * dv (ee 0) f (v3 (a t) (b t) (c t)) + b' * dv (ee 1) f (v3 (a t) (b t) (c t)) + c' * dv (ee 2) f (v3 (a t) (b t) (c t))) t :=
  ((sdiff' s _).hasFDerivAt.comp_hasDerivAt t (((ha.smul_const (ee 0)).fun_add (hb.smul_const (ee 1))).fun_add (hc.smul_const (ee 2)))).congr_deriv (by simp [dv, v3])
def Vm (κ : ℝ) (v : ℝ → ℝ → ℝ) (m : ℕ) (s t : ℝ) := t * v s t + κ / max t 0.001 * (m:ℝ)^2
theorem count {m : ℕ → ℕ} {n nz x z l lz κ γ} {V : Space → ℝ} (hV : BC V) (ρ : ℝ) (v : ℝ → ℝ → ℝ) (hv : ∀ s r t, V (cy s r t) - ρ = v s r)
    (G : Grids n nz x z l lz κ γ) (B : ℕ → ℕ → ℕ → ℝ) (W : ℕ → ℕ → ℕ → ℕ → ℝ) (q : ℕ → ℕ → ℕ → ℝ) (sz sr : ℕ → ℕ → ℝ)
    (S : ∀ k < 6, Sector n nz (m k) x z l lz κ γ (Vm κ v k) (B k) (W k) (q k) sz sr)
    (ht : ∀ s t, z 0 ≤ s → s ≤ z nz → 0 ≤ t → t ≤ x n → 0 ≤ Vm κ v 6 s t)
    (ho : ∀ s r, x n ≤ r ∨ s ≤ z 0 ∨ z nz ≤ s → 0 ≤ v s r) (nd : ℕ → ℕ) (D : ℕ → ℕ → ℕ → ℝ)
    (hD : ∀ k < 6, PSD (nz * m k) fun i j => axM nz (m k) z (κ - 3 * γ) lz (W k) i j + sm a (nd k), D k a i * D k a j) :
    ∃ L : NS →ₗ[ℝ] (Σ k : Fin 11, Fin (nd ((k.1+1)/2))) → ℝ, ∀ f, L f = 0 → 0 ≤ (hq κ hV - ρ • np) f f := by
  let e (f : NS) (k i : ℕ) := ell n (m ((k+1)/2)) x z (B ((k+1)/2)) (fun s r => fc k fun t => f.1 (cy s r t)) i
  have cf (f : NS) : Continuous f.1 := (ni f).s.continuous
  have e1 (f g k i) : e (f + g) k i = e f k i + e g k i := by
    have := cf f; have := cf g
    --> this✝ : Continuous ↑f;  this : Continuous ↑g
    simp only [e, ell, av, fc, Submodule.coe_add, Pi.add_apply]
    simp only [mul_add]
    conv_lhs => enter [2, 1, s, 2, j]; (conv => enter [2, 2, 1, r]; rw [Iadd (by fun_prop) (by fun_prop)]); rw [Iadd (by fun_prop) (by fun_prop)]
    simp only [mul_add, sum_add_distrib]; rw [Iadd (by fun_prop) (by fun_prop), mul_add]
  have e2 (c : ℝ) (f k i) : e (c • f) k i = c * e f k i := by
    simp only [e, ell, av, fc, Submodule.coe_smul, Pi.smul_apply, smul_eq_mul, mul_comm c, ← mul_assoc, intervalIntegral.integral_mul_const, ← sum_mul]
  refine ⟨⟨⟨fun f p => sm i (nz * m ((p.1.1+1)/2)), D ((p.1.1+1)/2) p.2 i * e f p.1 i, fun f g => by ext; simp [e1, mul_add, sum_add_distrib]⟩, fun c f => by ext; simp [e2, mul_sum, mul_left_comm]⟩, fun f hf => ?_⟩
  --> f : ↥NS
  --> hf : { toFun := fun f p => ∑ i ∈ range (nz * m ((↑p.fst + 1) / 2)), D ((↑p.fst + 1) / 2) (↑p.snd) i * e f (↑p.fst) i, map_add' := ⋯, map_smul' := ⋯ } f = 0
  have k0 := G.g0.trans G.g1
  --> k0 : 0 ≤ κ
  have N := ni f
  --> N : Nice ↑f
  have c0 := cf f; have c1 := dv_c N.s (ee 0); have c2 := dv_c N.s (ee 1); have c3 := dv_c N.s (ee 2)
  --> c0 : Continuous ↑f;  c1 : Continuous (dv (ee 0) ↑f);  c2 : Continuous (dv (ee 1) ↑f)
  --> c3 : Continuous (dv (ee 2) ↑f)
  have cV := hV.c
  --> cV : Continuous V
  have cv : Continuous (uncurry v) := by
    rw [show v = fun s r => V (cy s r 0) - ρ by simp [hv]]; /-> ⊢ Continuous (uncurry fun s r => V (cy s r 0) - ρ) -/ fun_prop
  have cm (k) : Continuous (uncurry (Vm κ v k)) := by unfold Vm; /-> ⊢ Continuous (uncurry fun s t => t * v s t + κ / max t 1e-3 * ↑k ^ 2) -/ fun_prop (disch := intro; /-> x✝ : ℝ × ℝ  ⊢ max x✝.2 1e-3 ≠ 0 -/ positivity)
  have b := ((BI.sum univ fun k => (N.d k).sq).cm κ).add (hV.bi N.b.sq)
  --> b : BI fun x => κ * ∑ i, dv (ee i) (↑f) x ^ 2 + V x * ↑f x ^ 2
  have : (hq κ hV - ρ • np) f f = ∫ x, (κ * ∑ k, dv (ee k) f.1 x ^ 2 + V x * f.1 x ^ 2 - ρ * f.1 x ^ 2) := by
    rw [integral_sub b.i (N.b.sq.cm ρ).i, ← hq_int κ hV, integral_const_mul]; /-> ⊢ ((hq κ hV - ρ • np) f) f = ((hq κ hV) f) f - ρ * ∫ (a : Space), ↑f a ^ 2 -/ simp [np_io, ip_ap, sq]
  have R : 0 ≤ x n := by linarith [G.x1]
  rw [this]
  --> ⊢ 0 ≤ ∫ (x : Space), κ * ∑ k, dv (ee k) (↑f) x ^ 2 + V x * ↑f x ^ 2 - ρ * ↑f x ^ 2
  refine le_trans ?_ (cyl (b.sub (N.b.sq.cm ρ)) R (G.Z.le nz le_rfl) fun s r t h => by
    --> s r t : ℝ;  h : x n ≤ r ∨ s ≤ z 0 ∨ z nz ≤ s
    --> ⊢ 0 ≤ κ * ∑ i, dv (ee i) (↑f) (cy s r t) ^ 2 + V (cy s r t) * ↑f (cy s r t) ^ 2 - ρ * ↑f (cy s r t) ^ 2
    rw [add_sub_assoc, ← sub_mul, hv]; have := ho s r h; /-> this : 0 ≤ v s r  ⊢ 0 ≤ κ * ∑ i, dv (ee i) (↑f) (cy s r t) ^ 2 + v s r * ↑f (cy s r t) ^ 2 -/ positivity)
  --> ⊢ 0 ≤ ∫ (z : ℝ) in z 0..z nz, ∫ (r : ℝ) in 0..x n, r * ∫ (t : ℝ) in -Real.pi..Real.pi, κ * ∑ i, dv (ee i) (↑f) (cy z r t) ^ 2 + V (cy z r t) * ↑f (cy z r t) ^ 2 - ρ * ↑f (cy z r t) ^ 2
  simp only [add_sub_assoc, ← sub_mul, hv, Fin.sum_univ_three]
  --> ⊢ 0 ≤ ∫ (z : ℝ) in z 0..z nz, ∫ (r : ℝ) in 0..x n, r * ∫ (t : ℝ) in -Real.pi..Real.pi, κ * (dv (ee 0) (↑f) (cy z r t) ^ 2 + dv (ee 1) (↑f) (cy z r t) ^ 2 + dv (ee 2) (↑f) (cy z r t) ^ 2) + v z r * ↑f (cy z r t) ^ 2
  let fr := fun s r t => cos t * dv (ee 0) f.1 (cy s r t) + sin t * dv (ee 1) f.1 (cy s r t)
  let T := fun k s r => κ * (r * (fc k fun t => dv (ee 2) f.1 (cy s r t)) ^ 2) + (κ * r * fc k (fr s r) ^ 2 + Vm κ v ((k+1)/2) s r * (fc k fun t => f.1 (cy s r t)) ^ 2)
  have cT (k) : Continuous (uncurry (T k)) := by have := cm ((k+1)/2); simp only [T, fc, fr]; /-> this : Continuous (uncurry (Vm κ v ((k + 1) / 2)))  ⊢ Continuous (uncurry fun s r => κ * (r * (∫ (t : ℝ) in -Real.pi..Real.pi, md k t * dv (ee 2) (↑f) (cy s r t)) ^ 2) + (κ * r * (∫ (t : ℝ) in -Real.pi..Real.pi, md k t * (cos t * dv (ee 0) (↑f) (cy s r t) + sin t * dv (ee 1) (↑f) (cy s r t))) ^ 2 + Vm κ v ((k + 1) / 2) s r * (∫ (t : ℝ) in -Real.pi..Real.pi, md k t * ↑f (cy s r t)) ^ 2)) -/ fun_prop
  have pT (k) (hk : k < 11) : 0 ≤ ∫ s in z 0..z nz, ∫ r in 0..x n, T k s r := by
    refine le_trans ?_ (plane G (S ((k+1)/2) (by omega)) (f := fun s r => fc k fun t => f.1 (cy s r t)) (g := fun s r => fc k (fr s r)) (h := fun s r => fc k fun t => dv (ee 2) f.1 (cy s r t))
      (by unfold fc; fun_prop) (by simp only [fc, fr]; fun_prop) (by unfold fc; fun_prop) (cm _) (fun s r => ?_) fun s r => ?_)
    --> ⊢ 0 ≤ qf (nz * m ((k + 1) / 2)) (axM nz (m ((k + 1) / 2)) z (κ - 3 * γ) lz (W ((k + 1) / 2))) (ell n (m ((k + 1) / 2)) x z (B ((k + 1) / 2)) fun s r => fc k fun t => ↑f (cy s r t))
    · have := hD ((k+1)/2) (by omega) (e f k)
      --> this : 0 ≤ qf (nz * m ((k + 1) / 2)) (fun i j => axM nz (m ((k + 1) / 2)) z (κ - 3 * γ) lz (W ((k + 1) / 2)) i j + ∑ a ∈ range (nd ((k + 1) / 2)), D ((k + 1) / 2) a i * D ((k + 1) / 2) a j) (e f k)
      rwa [qf_add, qf_gram, sum_eq_zero, add_zero] at this
      --> this : 0 ≤ qf (nz * m ((k + 1) / 2)) (axM nz (m ((k + 1) / 2)) z (κ - 3 * γ) lz (W ((k + 1) / 2))) (e f k) + ∑ k_1 ∈ range (nd ((k + 1) / 2)), (∑ i ∈ range (nz * m ((k + 1) / 2)), D ((k + 1) / 2) k_1 i * e f k i) ^ 2
      --> ⊢ ∀ x ∈ range (nd ((k + 1) / 2)), (∑ i ∈ range (nz * m ((k + 1) / 2)), D ((k + 1) / 2) x i * e f k i) ^ 2 = 0
      exact fun a ha => sq_eq_zero_iff.2 (congrFun hf ⟨⟨k, hk⟩, a, mem_range.1 ha⟩)
    --> s r : ℝ  ⊢ HasDerivAt (fun r => fc k fun t => ↑f (cy s r t)) (fc k (fr s r)) r
    · exact Ider (f := fun r t => md k t * f.1 (cy s r t)) (g := fun r t => md k t * fr s r t) (by fun_prop) (by simp only [fr]; fun_prop) (fun r t => ((v3d N.s (hasDerivAt_mul_const (cos t)) (hasDerivAt_mul_const (sin t)) (hasDerivAt_const r s)).congr_deriv (by simp [fr, cy])).const_mul _) _ _ _
    --> s r : ℝ
    --> ⊢ HasDerivAt (fun x => fc k fun t => ↑f (cy x r t)) (fc k fun t => dv (ee 2) (↑f) (cy s r t)) s
    · exact Ider (f := fun s t => md k t * f.1 (cy s r t)) (g := fun s t => md k t * dv (ee 2) f.1 (cy s r t)) (by fun_prop) (by fun_prop) (fun s t => ((v3d N.s (hasDerivAt_const s (r * cos t)) (hasDerivAt_const s (r * sin t)) (hasDerivAt_id' s)).congr_deriv (by simp [cy])).const_mul _) _ _ _
  have key (s r) (s0 : z 0 ≤ s) (s1 : s ≤ z nz) (r0 : 0 ≤ r) (r1 : r ≤ x n) : (sm k 11, mw k * T k s r) ≤ r * ∫ t in -Real.pi..Real.pi, κ * (dv (ee 0) f.1 (cy s r t) ^ 2 + dv (ee 1) f.1 (cy s r t) ^ 2 + dv (ee 2) f.1 (cy s r t) ^ 2) + v s r * f.1 (cy s r t) ^ 2 := by
    let g := fun t => cos t * dv (ee 1) f.1 (cy s r t) - sin t * dv (ee 0) f.1 (cy s r t)
    have cg : Continuous g := by fun_prop
    have cr : Continuous (fr s r) := by simp only [fr]; /-> ⊢ Continuous fun t => cos t * dv (ee 0) (↑f) (cy s r t) + sin t * dv (ee 1) (↑f) (cy s r t) -/ fun_prop
    have a1 := mul_le_mul_of_nonneg_left (ang1 cr) (mul_nonneg k0 r0)
    --> a1 : κ * r * ∑ k ∈ range 11, mw k * fc k (fr s r) ^ 2 ≤ κ * r * ∫ (t : ℝ) in -Real.pi..Real.pi, fr s r t ^ 2
    have a2 := mul_le_mul_of_nonneg_left (ang1 (f := fun t => dv (ee 2) f.1 (cy s r t)) (by fun_prop)) (mul_nonneg k0 r0)
    --> a2 : κ * r * ∑ k ∈ range 11, mw k * (fc k fun t => dv (ee 2) (↑f) (cy s r t)) ^ 2 ≤ κ * r * ∫ (t : ℝ) in -Real.pi..Real.pi, dv (ee 2) (↑f) (cy s r t) ^ 2
    have a3 := ang2 (f := fun t => f.1 (cy s r t)) (g := fun t => r * g t) (a := r * v s r) (b := κ / max r 0.001)
      (fun t => (v3d N.s ((Real.hasDerivAt_cos t).const_mul r) ((Real.hasDerivAt_sin t).const_mul r) (hasDerivAt_const t s)).congr_deriv (by simp [g, cy]; /-> t : ℝ  ⊢ -(r * sin t * dv (ee 0) (↑f) (v3 (r * cos t) (r * sin t) s)) + r * cos t * dv (ee 1) (↑f) (v3 (r * cos t) (r * sin t) s) = r * (cos t * dv (ee 1) (↑f) (v3 (r * cos t) (r * sin t) s) - sin t * dv (ee 0) (↑f) (v3 (r * cos t) (r * sin t) s)) -/ ring))
      (by fun_prop) (by simp [cy]) (by positivity) (by have := ht s r s0 s1 r0 r1; unfold Vm at this; push_cast at this; /-> this : 0 ≤ r * v s r + κ / max r 1e-3 * 6 ^ 2  ⊢ 0 ≤ r * v s r + κ / max r 1e-3 * 36 -/ linarith)
    --> a3 : ∑ k ∈ range 11, mw k * ((r * v s r + κ / max r 1e-3 * ↑((k + 1) / 2) ^ 2) * (fc k fun t => ↑f (cy s r t)) ^ 2) ≤ (r * v s r * ∫ (t : ℝ) in -Real.pi..Real.pi, ↑f (cy s r t) ^ 2) + κ / max r 1e-3 * ∫ (t : ℝ) in -Real.pi..Real.pi, (r * g t) ^ 2
    have a4 : κ / max r 0.001 * r ^ 2 ≤ κ * r := by
      rw [div_mul_eq_mul_div, div_le_iff₀ (by positivity), sq, ← mul_assoc]; gcongr; /-> ⊢ r ≤ max r 1e-3 -/ simp
    have a5 := mul_le_mul_of_nonneg_right a4 (intervalIntegral.integral_nonneg (μ := volume) hpi.le fun t _ => sq_nonneg (g t))
    --> a5 : κ / max r 1e-3 * r ^ 2 * ∫ (u : ℝ) in -Real.pi..Real.pi, g u ^ 2 ≤ κ * r * ∫ (u : ℝ) in -Real.pi..Real.pi, g u ^ 2
    have this (t) : dv (ee 0) f.1 (cy s r t) ^ 2 + dv (ee 1) f.1 (cy s r t) ^ 2 = fr s r t ^ 2 + g t ^ 2 := by
      simp only [fr, g]; ring_nf; simp only [Real.sin_sq]; /-> ⊢ … = dv (ee 0) (↑f) (cy s r t) ^ 2 * cos t ^ 2 + dv (ee 0) (↑f) (cy s r t) ^ 2 * (1 - cos t ^ 2) + dv (ee 1) (↑f) (cy s r t) ^ 2 * cos t ^ 2 + dv (ee 1) (↑f) (cy s r t) ^ 2 * (1 - cos t ^ 2) -/ ring
    simp only [this, mul_pow] at a3 ⊢
    --> a3 : … ≤ … + κ / max r 1e-3 * ∫ (t : ℝ) in -Real.pi..Real.pi, r ^ 2 * g t ^ 2
    --> ⊢ ∑ k ∈ range 11, mw k * T k s r ≤ r * ∫ (t : ℝ) in -Real.pi..Real.pi, κ * (fr s r t ^ 2 + g t ^ 2 + dv (ee 2) (↑f) (cy s r t) ^ 2) + v s r * ↑f (cy s r t) ^ 2
    ilin at a3 ⊢
    --> a3 : … ≤ … + κ / max r 1e-3 * (r ^ 2 * ∫ (x : ℝ) in -Real.pi..Real.pi, g x ^ 2)
    --> ⊢ ∑ k ∈ range 11, mw k * T k s r ≤ r * (κ * (((∫ (x : ℝ) in -Real.pi..Real.pi, fr s r x ^ 2) + ∫ (x : ℝ) in -Real.pi..Real.pi, g x ^ 2) + ∫ (x : ℝ) in -Real.pi..Real.pi, dv (ee 2) (↑f) (cy s r x) ^ 2) + v s r * ∫ (x : ℝ) in -Real.pi..Real.pi, ↑f (cy s r x) ^ 2)
    simp only [T, Vm, sum_range_succ, sum_range_zero] at a1 a2 a3 ⊢
    --> a1 : κ * r * (0 + mw 0 * fc 0 (fr s r) ^ 2 + mw 1 * fc 1 (fr s r) ^ 2 + mw 2 * fc 2 (fr s r) ^ 2 + mw 3 * fc 3 (fr s r) ^ 2 + mw 4 * fc 4 (fr s r) ^ 2 + mw 5 * fc 5 (fr s r) ^ 2 + mw 6 * fc 6 (fr s r) ^ 2 + mw 7 * fc 7 (fr s r) ^ 2 + mw 8 * fc 8 (fr s r) ^ 2 + mw 9 * fc 9 (fr s r) ^ 2 + mw 10 * fc 10 (fr s r) ^ 2) ≤ …
    --> ⊢ (long)
    linarith
  clear_value T
  refine le_trans ?_ (Imono (G.Z.le nz le_rfl) (fun s => ∫ r in 0..x n, sm k 11, mw k * T k s r) _ fun s a b => Imono R _ _ fun r => key s r a b)
  --> ⊢ 0 ≤ ∫ (x_1 : ℝ) in z 0..z nz, ∫ (r : ℝ) in 0..x n, ∑ k ∈ range 11, mw k * T k x_1 r
  conv_rhs => enter [1, s]; rw [Isum fun _ => by fun_prop]
  --> ⊢ 0 ≤ ∫ (s : ℝ) in z 0..z nz, ∑ i ∈ range 11, ∫ (x : ℝ) in 0..x n, mw i * T i s x
  rw [Isum fun _ => by fun_prop]; simp only [intervalIntegral.integral_const_mul]
  --> ⊢ 0 ≤ ∑ x_1 ∈ range 11, mw x_1 * ∫ (x_2 : ℝ) in z 0..z nz, ∫ (x : ℝ) in 0..x n, T x_1 x_2 x
  exact smn fun k hk => mul_nonneg (by unfold mw; positivity) (pT k hk)

end
end

section
open MeasureTheory Finset Filter Topology Function open Real (exp) set_option maxHeartbeats 600000 noncomputable section

def s4 (M : ℕ) (F : ℕ → ℕ → ℕ → ℕ → ℝ) := sm p M, sm q M, sm r M, sm s M, F p q r s
lemma s4c {M F G} (h : ∀ p q r s, F p q r s = G p q r s) : s4 M F = s4 M G := by simp only [s4, h]
lemma s12 (M F) : s4 M F = s4 M fun p q r s => F q p r s := sum_comm
lemma s23 (M F) : s4 M F = s4 M fun p q r s => F p r q s := by unfold s4; sc; exact sum_comm
lemma s34 (M F) : s4 M F = s4 M fun p q r s => F p q s r := by unfold s4; sc; sc; exact sum_comm
lemma s4add (M F G) : s4 M (fun p q r s => F p q r s + G p q r s) = s4 M F + s4 M G := by simp only [s4, sum_add_distrib]
lemma s4mul (M) (c : ℝ) (F) : s4 M (fun p q r s => c * F p q r s) = c * s4 M F := by simp only [s4, mul_sum]
lemma s4sum {ι} (t : Finset ι) (M) (F : ι → ℕ → ℕ → ℕ → ℕ → ℝ) : s4 M (fun p q r s => ∑ i ∈ t, F i p q r s) = ∑ i ∈ t, s4 M (F i) := by
  simp only [s4, sum_comm (t := t)]
def dl (p q : ℕ) : ℝ := if p = q then 1 else 0
def sg (e : ℕ) : ℝ := if e % 2 = 0 then 1 else -1
def TwoB (ns M : ℕ) (φ : ℕ → L1) (Y : ℕ → ℕ → ℕ → ℕ → ℝ) (w : ℝ → ℝ) := ∀ Φ : L2, (ns = 2 ∨ ns = 1 ∧ ∀ a b, ip (tp a b) Φ = - ip (tp b a) Φ) →
  s4 M (fun p q r s => Y p q r s * (ip (tp (φ p) (φ q)) Φ * ip (tp (φ r) (φ s)) Φ)) ≤ ∫ x, w ‖x.1 - x.2‖ * Φ.1 x ^ 2
lemma minv {n} {U Y : ℕ → ℕ → ℝ} {η : ℝ} (h0 : 0 < η) (h1 : PSD n fun i j => U i j - if i = j then η else 0)
    (h2 : PSD n fun i j => U i j - sm k n, U k i * sm l n, Y k l * U l j) (c) : ∃ t, qf n Y c ≤ 2 * (sm i n, t i * c i) - qf n U t := by
  let T := (Matrix.of fun i j : Fin n => U i j).mulVecLin
  let e (t : Fin n → ℝ) (i : ℕ) := if h : i < n then t ⟨i, h⟩ else 0
  have k (t) (i) (h : i < n) : (sm j n, U i j * e t j) = T t ⟨i, h⟩ := by simp [T, e, sum_range, Matrix.mulVec, dotProduct]
  have k2 (t) : qf n U t = sm i n, t i * sm j n, U i j * t j := by simp only [qf, mul_sum, mul_assoc]
  have : Injective T := (injective_iff_map_eq_zero _).2 fun t ht => by
    --> t : Fin n → ℝ;  ht : T t = 0  ⊢ t = 0
    have := h1 (e t)
    --> this : 0 ≤ qf n (fun i j => U i j - if i = j then η else 0) (e t)
    rw [qf_sub, qf_diag, k2, sum_eq_zero fun i hi => by rw [k t i (mem_range.1 hi), ht]; simp] at this
    --> this : 0 ≤ 0 - ∑ i ∈ range n, η * e t i ^ 2
    ext i
    --> i : Fin n  ⊢ t i = 0 i
    have b := single_le_sum (f := fun i => η * e t i ^ 2) (fun _ _ => by positivity) (mem_range.2 i.2)
    --> b : η * e t ↑i ^ 2 ≤ ∑ x ∈ range n, η * e t x ^ 2
    have : e t i ^ 2 ≤ 0 := by nlinarith
    simpa [e] using this
  obtain ⟨t, ht⟩ := LinearMap.injective_iff_surjective.1 this fun i => c i
  --> t : Fin n → ℝ;  ht : T t = fun i => c ↑i
  have k3 (i) (h : i < n) : (sm j n, U i j * e t j) = c i := by rw [k t i h, ht]
  have := h2 (e t)
  --> this : 0 ≤ qf n (fun i j => U i j - ∑ k ∈ range n, U k i * ∑ l ∈ range n, Y k l * U l j) (e t)
  rw [qf_sub, qf_conj, qf.eq_1 n Y, smc fun i hi => smc fun j hj => by rw [k3 i hi, k3 j hj]] at this
  --> this : 0 ≤ qf n U (e t) - ∑ i ∈ range n, ∑ i_1 ∈ range n, c i * Y i i_1 * c i_1
  have b := k2 (e t); rw [smc fun i hi => by rw [k3 i hi]] at b
  --> b : qf n U (e t) = ∑ i ∈ range n, e t i * c i
  exact ⟨e t, by rw [qf.eq_1 n Y]; /-> ⊢ ∑ i ∈ range n, ∑ j ∈ range n, c i * Y i j * c j ≤ 2 * ∑ i ∈ range n, e t i * c i - qf n U (e t) -/ linarith⟩
def PI (M : ℕ) (n : ℕ → ℕ) (cl pa pb ix : ℕ → ℕ → ℕ) :=
  (∀ B < 8, ∀ i < n B, pa B i ≤ pb B i ∧ pb B i < M ∧ cl (pa B i) (pb B i) = B ∧ ix (pa B i) (pb B i) = i) ∧
  ∀ q < M, ∀ p < q + 1, cl p q < 8 ∧ ix p q < n (cl p q) ∧ pa (cl p q) (ix p q) = p ∧ pb (cl p q) (ix p q) = q
def hw (p q : ℕ) : ℝ := if p = q then 1/2 else 1
lemma PI.sum {M n cl pa pb ix} (h : PI M n cl pa pb ix) (F : ℕ → ℕ → ℝ) : (sm p M, sm q M, F p q) = sm B 8, sm i (n B), hw (pa B i) (pb B i) * (F (pa B i) (pb B i) + F (pb B i) (pa B i)) := by
  have this (M) : (sm p M, sm q M, F p q) = sm q M, sm p (q+1), hw p q * (F p q + F q p) := by
    induction M with
    --> h : PI M n cl pa pb ix
    --> ⊢ ∑ p ∈ range 0, ∑ q ∈ range 0, F p q = ∑ q ∈ range 0, ∑ p ∈ range (q + 1), hw p q * (F p q + F q p)
    | zero => simp
    | succ M ih =>
      --> ih : ∑ p ∈ range M, ∑ q ∈ range M, F p q = ∑ q ∈ range M, ∑ p ∈ range (q + 1), hw p q * (F p q + F q p)
      --> ⊢ ∑ p ∈ range (M + 1), ∑ q ∈ range (M + 1), F p q = ∑ q ∈ range (M + 1), …
      rw [sum_range_succ _ M, sum_range_succ (fun q => sm p (q+1), _), ← ih]; simp only [sum_range_succ, sum_add_distrib]
      --> ⊢ ∑ x ∈ range M, ∑ q ∈ range M, F x q + ∑ x ∈ range M, F x M + (∑ q ∈ range M, F M q + F M M) = ∑ x ∈ range M, ∑ q ∈ range M, F x q + (∑ p ∈ range M, hw p M * (F p M + F M p) + hw M M * (F M M + F M M))
      rw [smc (f := fun p => hw p M * _) fun p hp => by rw [hw, if_neg hp.ne, one_mul], sum_add_distrib]; simp [hw]; /-> ⊢ … = ∑ x ∈ range M, ∑ q ∈ range M, F x q + (∑ x ∈ range M, F x M + ∑ q ∈ range M, F M q + 2⁻¹ * (F M M + F M M)) -/ ring
  rw [this, sum_sigma', sum_sigma']
  --> ⊢ ∑ x ∈ (range M).sigma fun q => range (q + 1), hw x.snd x.fst * (F x.snd x.fst + F x.fst x.snd) = ∑ x ∈ (range 8).sigma fun B => range (n B), hw (pa x.fst x.snd) (pb x.fst x.snd) * (F (pa x.fst x.snd) (pb x.fst x.snd) + F (pb x.fst x.snd) (pa x.fst x.snd))
  obtain ⟨a, b⟩ := h
  --> a : ∀ B < 8, ∀ i < n B, pa B i ≤ pb B i ∧ pb B i < M ∧ cl (pa B i) (pb B i) = B ∧ ix (pa B i) (pb B i) = i
  --> b : ∀ q < M, ∀ p < q + 1, cl p q < 8 ∧ ix p q < n (cl p q) ∧ pa (cl p q) (ix p q) = p ∧ pb (cl p q) (ix p q) = q
  refine sum_nbij' (fun x => ⟨cl x.2 x.1, ix x.2 x.1⟩) (fun x => ⟨pb x.1 x.2, pa x.1 x.2⟩) ?_ ?_ ?_ ?_ ?_ <;> rintro ⟨x, y⟩ m <;> simp only [mem_sigma, mem_range] at m <;>
    first | (have := a x m.1 y m.2; simp [this]) | (have := b x m.1 y m.2; simp [this])
lemma BC.inv {u : ℝ → ℝ} (h : BC u) (p : ∀ r, 0.00001 ≤ u r) : BC fun r => (u r)⁻¹ :=
  have q (r) : 0 < u r := by linarith [p r]
  ⟨h.c.inv₀ fun r => (q r).ne', _, fun r => (abs_of_pos (inv_pos.2 (q r))).trans_le (inv_anti₀ (by norm_num) (p r))⟩
theorem twoB {M n cl pa pb ix} (h : PI M n cl pa pb ix) (ns) (φ : ℕ → L1) {u} (hu : BC u) (up : ∀ r, 0.00001 ≤ u r) (Y U : ℕ → ℕ → ℕ → ℕ → ℝ)
    (cs : ∀ p q, cl p q = cl q p) (Ys : ∀ p q r s, Y p q r s = Y q p s r) (hU : ∀ p q r s, U4 hu (φ p) (φ q) (φ r) (φ s) = U p q r s)
    (z : ∀ p q r s, cl p q ≠ cl r s → Y p q r s = 0 ∧ U p q r s = 0) (A Z : ℕ → ℕ → ℕ → ℕ → ℝ)
    (hA : ∀ B, ∀ i < n B, ∀ j < n B, ∀ s, A s B i j = 2 * (U (pa B i) (pb B i) (pa B j) (pb B j) - sg s * U (pa B i) (pb B i) (pb B j) (pa B j)) + if i = j then 0.000000002 else 0)
    (hZ : ∀ B, ∀ i < n B, ∀ j < n B, ∀ s, Z s B i j = hw (pa B i) (pb B i) * hw (pa B j) (pb B j) / 2 * (Y (pa B i) (pb B i) (pa B j) (pb B j) - sg s * Y (pa B i) (pb B i) (pb B j) (pa B j)))
    (hp : ∀ s < ns, ∀ B < 8, (PSD (n B) fun i j => A s B i j - if i = j then 0.000000001 else 0) ∧ PSD (n B) fun i j => A s B i j - sm k (n B), A s B k i * sm l (n B), Z s B k l * A s B l j) :
    TwoB ns M φ Y fun r => (u r)⁻¹ := by
  intro Φ hΦ
  --> Φ : ↥L2;  hΦ : ns = 2 ∨ ns = 1 ∧ ∀ (a b : ↥L1), (ip ((tp a) b)) Φ = -(ip ((tp b) a)) Φ
  --> ⊢ (s4 M fun p q r s => Y p q r s * ((ip ((tp (φ p)) (φ q))) Φ * (ip ((tp (φ r)) (φ s))) Φ)) ≤ ∫ (x : Space × Space), (fun r => (u r)⁻¹) ‖x.1 - x.2‖ * ↑Φ x ^ 2
  let e (s B i) := tp (φ (pa B i)) (φ (pb B i)) - sg s • tp (φ (pb B i)) (φ (pa B i))
  have Z' (B) (hB : B < 8) (C) (hC : C < 8) (i) (hi : i < n B) (j) (hj : j < n C) (ne : C ≠ B) :=
    And.intro (z (pa B i) (pb B i) (pa C j) (pb C j) (by have := h.1 B hB i hi; have := h.1 C hC j hj; /-> B : ℕ;  hB : B < 8;  C : ℕ;  hC : C < 8;  i : ℕ;  hi : i < n B;  j : ℕ;  hj : j < n C;  ne : C ≠ B;  this✝ : pa B i ≤ pb B i ∧ pb B i < M ∧ cl (pa B i) (pb B i) = B ∧ ix (pa B i) (pb B i) = i;  this : pa C j ≤ pb C j ∧ pb C j < M ∧ cl (pa C j) (pb C j) = C ∧ ix (pa C j) (pb C j) = j  ⊢ cl (pa B i) (pb B i) ≠ cl (pa C j) (pb C j) -/ omega))
      (z (pa B i) (pb B i) (pb C j) (pa C j) (by have := h.1 B hB i hi; have := h.1 C hC j hj; rw [cs (pb C j)]; omega))
  --> Z' : ∀ B < 8, ∀ C < 8, ∀ i < n B, ∀ j < n C, C ≠ B → (Y (pa B i) (pb B i) (pa C j) (pb C j) = 0 ∧ U (pa B i) (pb B i) (pa C j) (pb C j) = 0) ∧ Y (pa B i) (pb B i) (pb C j) (pa C j) = 0 ∧ U (pa B i) (pb B i) (pb C j) (pa C j) = 0
  have e1 : s4 M (fun p q r s => Y p q r s * (ip (tp (φ p) (φ q)) Φ * ip (tp (φ r) (φ s)) Φ)) = sm s ns, sm B 8, qf (n B) (Z s B) fun i => ip (e s B i) Φ := by
    rw [s4, h.sum]; simp only [h.sum, qf, sum_comm (s := range ns)]
    refine smc fun B hB => smc fun i hi => ?_
    --> B : ℕ;  hB : B < 8;  i : ℕ;  hi : i < n B  ⊢ (long)
    simp only [← sum_add_distrib, mul_sum, Ys (pb B i)]
    rw [sum_eq_single_of_mem B (mem_range.2 hB) fun C hC ne => sum_eq_zero fun j hj => by simp [Z' B hB C (mem_range.1 hC) i hi j (mem_range.1 hj) ne]]
    refine smc fun j hj => ?_
    --> j : ℕ;  hj : j < n B  ⊢ (long)
    simp only [hZ B i hi j hj, e]; bl
    rcases hΦ with rfl | ⟨rfl, a⟩
    --> hp : ∀ s < 2, ∀ B < 8, (PSD (n B) fun i j => A s B i j - if i = j then 1e-9 else 0) ∧ PSD (n B) fun i j => A s B i j - ∑ k ∈ range (n B), A s B k i * ∑ l ∈ range (n B), Z s B k l * A s B l j
    --> ⊢ (long)
    · simp [sum_range_succ, sg]; ring
    --> a : ∀ (a b : ↥L1), (ip ((tp a) b)) Φ = -(ip ((tp b) a)) Φ
    --> hp : ∀ s < 1, ∀ B < 8, (PSD (n B) fun i j => A s B i j - if i = j then 1e-9 else 0) ∧ PSD (n B) fun i j => A s B i j - ∑ k ∈ range (n B), A s B k i * ∑ l ∈ range (n B), Z s B k l * A s B l j
    --> ⊢ (long)
    · simp [sg, a (φ (pb B _))]; ring
  have e2 (s s' B C i j) : wp hu.r12 (e s B i) (e s' C j) = (1 + sg s * sg s') * U (pa B i) (pb B i) (pa C j) (pb C j) - (sg s + sg s') * U (pa B i) (pb B i) (pb C j) (pa C j) := by
    simp only [e]; bl; simp only [← U4.eq_1 hu, U4_sw hu (φ (pb B i))]; simp only [hU]; /-> ⊢ … - sg s * … - sg s' * (U (pa B i) (pb B i) (pb C j) (pa C j) - sg s * U (pa B i) (pb B i) (pa C j) (pb C j)) = (1 + sg s * sg s') * U (pa B i) (pb B i) (pa C j) (pb C j) - (sg s + sg s') * U (pa B i) (pb B i) (pb C j) (pa C j) -/ ring
  choose! t ht using fun s hs B hB => minv (by norm_num) (hp s hs B hB).1 (hp s hs B hB).2 fun i => ip (e s B i) Φ
  --> t : ℕ → ℕ → ℕ → ℝ
  --> ht : ∀ s < ns, ∀ B < 8, (qf (n B) (Z s B) fun i => (ip (e s B i)) Φ) ≤ 2 * ∑ i ∈ range (n B), t s B i * (ip (e s B i)) Φ - qf (n B) (A s B) (t s B)
  let x (s B) := sm i (n B), t s B i • e s B i
  have n2 : ns ≤ 2 := by omega
  have e3 (s) (hs : s < ns) (B) (hB : B < 8) : wp hu.r12 (x s B) (sm s ns, sm B 8, x s B) ≤ qf (n B) (A s B) (t s B) := by
    rw [map_sum, sum_eq_single_of_mem s (mem_range.2 hs), map_sum, sum_eq_single_of_mem B (mem_range.2 hB), bq, qf_congr _ fun i hi j hj => hA B i hi j hj s, qf_add, qf_diag]
    --> ⊢ qf (n B) (fun i j => ((wp ⋯) (e s B i)) (e s B j)) (t s B) ≤ qf (n B) (fun i j => 2 * (U (pa B i) (pb B i) (pa B j) (pb B j) - sg s * U (pa B i) (pb B i) (pb B j) (pa B j))) (t s B) + ∑ i ∈ range (n B), 2e-9 * t s B i ^ 2
    · refine le_add_of_le_of_nonneg (qf_congr _ fun i _ j _ => ?_).le (by positivity)
      --> i : ℕ;  x✝¹ : i < n B;  j : ℕ;  x✝ : j < n B  ⊢ ((wp ⋯) (e s B i)) (e s B j) = …
      rw [e2, sg]; /-> ⊢ (1 + (if s % 2 = 0 then 1 else -1) * if s % 2 = 0 then 1 else -1) * … - ((if s % 2 = 0 then 1 else -1) + if s % 2 = 0 then 1 else -1) * … = 2 * (U (pa B i) (pb B i) (pa B j) (pb B j) - (if s % 2 = 0 then 1 else -1) * U (pa B i) (pb B i) (pb B j) (pa B j)) -/ split_ifs <;> ring
    --> ⊢ ∀ b ∈ range 8, b ≠ B → ((wp ⋯) (x s B)) (x s b) = 0
    · intro C hC ne; rw [bsl]; refine sum_eq_zero fun i hi => ?_
      --> C : ℕ;  hC : C ∈ range 8;  ne : C ≠ B;  i : ℕ;  hi : i ∈ range (n B)
      --> ⊢ t s B i * ((wp ⋯) (e s B i)) (x s C) = 0
      rw [bsr, sum_eq_zero fun j hj => by simp [e2, Z' B hB C (mem_range.1 hC) i (mem_range.1 hi) j (mem_range.1 hj) ne], mul_zero]
    --> ⊢ ∀ b ∈ range ns, b ≠ s → ((wp ⋯) (x s B)) (∑ B ∈ range 8, x b B) = 0
    · intro s' h' ne
      --> s' : ℕ;  h' : s' ∈ range ns;  ne : s' ≠ s  ⊢ ((wp ⋯) (x s B)) (∑ B ∈ range 8, x s' B) = 0
      obtain ⟨rfl, rfl⟩ | ⟨rfl, rfl⟩ : s = 0 ∧ s' = 1 ∨ s = 1 ∧ s' = 0 := by simp at h'; /-> h' : s' < ns -/ omega
      --> ⊢ ((wp ⋯) (x 0 B)) (∑ B ∈ range 8, x 1 B) = 0
      all_goals simp [x, e2, sg]
  generalize hX : (sm s ns, sm B 8, x s B) = X at e3
  --> X : ↥L2;  hX : ∑ s ∈ range ns, ∑ B ∈ range 8, x s B = X
  --> e3 : ∀ s < ns, ∀ B < 8, ((wp ⋯) (x s B)) X ≤ qf (n B) (A s B) (t s B)
  refine le_trans (b := 2 * ip X Φ - wp hu.r12 X X) ?_ ?_
  --> ⊢ … ≤ 2 * (ip X) Φ - ((wp ⋯) X) X
  · nth_rw 1 2 [← hX]; rw [e1]; simp only [map_sum, LinearMap.sum_apply, mul_sum, ← sum_sub_distrib]
    --> ⊢ (∑ s ∈ range ns, ∑ B ∈ range 8, qf (n B) (Z s B) fun i => (ip (e s B i)) Φ) ≤ ∑ x_1 ∈ range ns, ∑ x_2 ∈ range 8, (2 * (ip (x x_1 x_2)) Φ - ((wp ⋯) (x x_1 x_2)) X)
    exact sml fun s hs => sml fun B hB => by rw [bsl ip]; /-> s : ℕ;  hs : s < ns;  B : ℕ;  hB : B < 8  ⊢ (qf (n B) (Z s B) fun i => (ip (e s B i)) Φ) ≤ 2 * ∑ i ∈ range (n B), t s B i * (ip (e s B i)) Φ - ((wp ⋯) (x s B)) X -/ linarith [ht s hs B hB, e3 s hs B hB]
  --> ⊢ 2 * (ip X) Φ - ((wp ⋯) X) X ≤ ∫ (x : Space × Space), (fun r => (u r)⁻¹) ‖x.1 - x.2‖ * ↑Φ x ^ 2
  have a := ((bi X).mul (bi Φ)).cm 2; have b := hu.r12.bi ((bi X).mul (bi X))
  --> a : BI fun x => 2 * (↑X x * ↑Φ x);  b : BI fun x => u ‖x.1 - x.2‖ * (↑X x * ↑X x)
  rw [ip_ap, wp_ap, ← integral_const_mul, ← integral_sub a.i b.i]
  --> ⊢ ∫ (a : Space × Space), 2 * (↑X a * ↑Φ a) - u ‖a.1 - a.2‖ * (↑X a * ↑X a) ≤ …
  refine integral_mono (a.sub b).i ((hu.inv up).r12.bi (bi Φ).sq).i fun y => ?_
  --> y : Space × Space
  --> ⊢ 2 * (↑X y * ↑Φ y) - u ‖y.1 - y.2‖ * (↑X y * ↑X y) ≤ (fun r => (u r)⁻¹) ‖y.1 - y.2‖ * ↑Φ y ^ 2
  dsimp only; rw [le_inv_mul_iff₀ (by linarith [up ‖y.1 - y.2‖])]
  --> ⊢ u ‖y.1 - y.2‖ * (2 * (↑X y * ↑Φ y) - u ‖y.1 - y.2‖ * (↑X y * ↑X y)) ≤ ↑Φ y ^ 2
  linarith [sq_nonneg (Φ.1 y - u ‖y.1 - y.2‖ * X.1 y)]
section
variable (M : ℕ) (γ : ℕ → ℕ → ℝ) (Γ : ℕ → ℕ → ℕ → ℕ → ℝ)
def v1 (h : ℕ → ℕ → ℝ) := sm p M, sm q M, h p q * γ p q
def v2 (Y : ℕ → ℕ → ℕ → ℕ → ℝ) := s4 M fun p q r s => Y p q r s * Γ p q r s
def vX (N : ℝ) (h : ℕ → ℕ → ℝ) := (N - 1) * v1 M γ h - v2 M Γ fun p q r s => h p r * dl q s
structure RDM (N : ℝ) : Prop where
  sy : ∀ p q r s, Γ p q r s = Γ q p s r
  G : ∀ (L : ℕ → ℕ → ℝ) (l : ℝ), 0 ≤ v1 M γ (fun p q => sm r M, L r p * L r q) + v2 M Γ (fun p q r s => L r p * L q s) + 2 * l * v1 M γ L + l ^ 2
  T : N = 6 → ∀ L : ℕ → ℕ → ℝ, 0 ≤ 3 * v1 M γ (fun p q => sm r M, L r p * L r q) - v2 M Γ (fun p q r s => L r p * L q s) - 2 * v2 M Γ (fun p q r s => L s p * L q r)
  X : ∀ f : ℕ → ℝ, 0 ≤ vX M γ Γ N fun p q => f p * f q
  Y : ∀ f : ℕ → ℝ, (vX M γ Γ N fun p q => f p * f q) ≤ N / 3 * (sm p M, f p * f p) * (N - v1 M γ dl)
  Q : vX M γ Γ N dl ≤ (N - 1) * (N - v1 M γ dl)
lemma v1add (a b) : v1 M γ (fun p q => a p q + b p q) = v1 M γ a + v1 M γ b := by simp only [v1, add_mul, sum_add_distrib]
lemma v1sub (a b) : v1 M γ (fun p q => a p q - b p q) = v1 M γ a - v1 M γ b := by simp only [v1, sub_mul, sum_sub_distrib]
lemma v1mul (c : ℝ) (a) : v1 M γ (fun p q => c * a p q) = c * v1 M γ a := by simp only [v1, mul_sum, mul_assoc]
lemma v1sum {ι} (t : Finset ι) (a : ι → ℕ → ℕ → ℝ) : v1 M γ (fun p q => ∑ i ∈ t, a i p q) = ∑ i ∈ t, v1 M γ (a i) := by
  simp only [v1, sum_mul, sum_comm (t := t)]
lemma v2add (a b) : v2 M Γ (fun p q r s => a p q r s + b p q r s) = v2 M Γ a + v2 M Γ b := by simp only [v2, add_mul, s4add]
lemma v2sub (a b) : v2 M Γ (fun p q r s => a p q r s - b p q r s) = v2 M Γ a - v2 M Γ b := by simp only [v2, s4, sub_mul, sum_sub_distrib]
lemma v2mul (c : ℝ) (a) : v2 M Γ (fun p q r s => c * a p q r s) = c * v2 M Γ a := by simp only [v2, mul_assoc, s4mul]
lemma v2sum {ι} (t : Finset ι) (a : ι → ℕ → ℕ → ℕ → ℕ → ℝ) : v2 M Γ (fun p q r s => ∑ i ∈ t, a i p q r s) = ∑ i ∈ t, v2 M Γ (a i) := by
  simp only [v2, sum_mul, s4sum]
def IsGram {α : Type} (A : α → α → ℝ) := ∃ (t : Finset (Σ _ : ℕ, ℕ)) (L : (Σ _ : ℕ, ℕ) → α → ℝ), ∀ a b, A a b = ∑ i ∈ t, L i a * L i b
lemma isGram {α : Type} (c : α → ℕ) (h : ∀ a, c a < 8) (r : ℕ → ℕ) (L : α → ℕ → ℝ) : IsGram fun a b => if c a = c b then sm t (r (c a)), L a t * L b t else 0 := by
  refine ⟨(range 8).sigma fun B => range (r B), fun i a => if c a = i.1 then L a i.2 else 0, fun a b => ?_⟩
  --> a b : α
  --> ⊢ (fun a b => …) a b = ∑ i ∈ (range 8).sigma fun B => range (r B), (fun i a => if c a = i.fst then L a i.snd else 0) i a * (fun i a => if c a = i.fst then L a i.snd else 0) i b
  rw [sum_sigma, sum_eq_single_of_mem (c a) (mem_range.2 (h a)) fun B _ n => by simp [n.symm]]
  --> ⊢ … = ∑ s ∈ range (r (c a)), … ⟨c a, s⟩ a * … ⟨c a, s⟩ b
  simp [eq_comm]
def cY0 (G T : ℕ → ℕ → ℕ → ℕ → ℝ) (X Y : ℕ → ℕ → ℝ) (z : ℝ) (p q r s : ℕ) := G r p q s - T r p q s - 2 * T s p q r + Y p r * dl q s - X p r * dl q s + z * (dl p r * dl q s)
def cH (N : ℝ) (G T : ℕ → ℕ → ℕ → ℕ → ℝ) (g X Y : ℕ → ℕ → ℝ) (z : ℝ) (p q : ℕ) :=
  (sm r M, G r p r q) + 3 * (sm r M, T r p r q) + 2 * g p q + (N - 1) * (X p q - Y p q) - (N / 3 * (sm r M, Y r r) + 2 * (N - 1) * z) * dl p q
variable {M γ Γ}
theorem RDM.cert {N} (R : RDM M γ Γ N) {G T X Y z} (hz : 0 ≤ z) (hG : IsGram fun a b : ℕ × ℕ => G a.1 a.2 b.1 b.2) (hT : IsGram fun a b : ℕ × ℕ => T a.1 a.2 b.1 b.2)
    (hN : N = 6 ∨ ∀ p q r s, T p q r s = 0) (hX : IsGram X) (hY : IsGram Y) :
    0 ≤ v1 M γ (cH M N G T (G M M) X Y z) + v2 M Γ (fun p q r s => cY0 G T X Y z p q r s + cY0 G T X Y z q p s r) / 2 + (G M M M M + N / 3 * (sm r M, Y r r) * N + z * (N - 1) * N) := by
  have e (Y : ℕ → ℕ → ℕ → ℕ → ℝ) : v2 M Γ (fun p q r s => Y q p s r) = v2 M Γ Y := by
    rw [v2, s12, s34]; /-> ⊢ (s4 M fun p q r s => Y p q r s * Γ q p s r) = v2 M Γ Y -/ exact s4c fun p q r s => by rw [R.sy]
  rw [v2add, e (cY0 G T X Y z)]
  --> ⊢ 0 ≤ v1 M γ (cH M N G T (G M M) X Y z) + (v2 M Γ (cY0 G T X Y z) + v2 M Γ (cY0 G T X Y z)) / 2 + …
  have a : 0 ≤ v1 M γ (fun p q => sm r M, G r p r q) + v2 M Γ (fun p q r s => G r p q s) + 2 * v1 M γ (fun p q => G M M p q) + G M M M M := by
    obtain ⟨t, L, h⟩ := hG; simp only [Prod.forall] at h
    --> t : Finset ((_ : ℕ) × ℕ);  L : (_ : ℕ) × ℕ → ℕ × ℕ → ℝ
    --> h : ∀ (a b a_1 b_1 : ℕ), G a b a_1 b_1 = ∑ i ∈ t, L i (a, b) * L i (a_1, b_1)
    simp only [h, sum_comm (t := t), v1sum _ _ t, v2sum, v1mul, mul_sum, ← sum_add_distrib]
    --> ⊢ 0 ≤ ∑ x ∈ t, (((v1 M γ fun p q => ∑ x_1 ∈ range M, L x (x_1, p) * L x (x_1, q)) + v2 M Γ fun p q r s => L x (r, p) * L x (q, s)) + 2 * (L x (M, M) * v1 M γ fun p q => L x (p, q)) + L x (M, M) * L x (M, M))
    exact sum_nonneg fun i _ => by linarith [R.G (fun p q => L i (p, q)) (L i (M, M))]
  have b : 0 ≤ 3 * v1 M γ (fun p q => sm r M, T r p r q) - v2 M Γ (fun p q r s => T r p q s) - 2 * v2 M Γ (fun p q r s => T s p q r) := by
    rcases hN with hN | h; swap; /-> h : ∀ (p q r s : ℕ), T p q r s = 0 -/ simp [h, v1, v2, s4]
    --> hN : N = 6
    obtain ⟨t, L, h⟩ := hT; simp only [Prod.forall] at h
    --> t : Finset ((_ : ℕ) × ℕ);  L : (_ : ℕ) × ℕ → ℕ × ℕ → ℝ
    --> h : ∀ (a b a_1 b_1 : ℕ), T a b a_1 b_1 = ∑ i ∈ t, L i (a, b) * L i (a_1, b_1)
    simp only [h, sum_comm (t := t), v1sum _ _ t, v2sum, mul_sum, ← sum_sub_distrib]
    --> ⊢ 0 ≤ ∑ x ∈ t, (((3 * v1 M γ fun p q => ∑ x_1 ∈ range M, L x (x_1, p) * L x (x_1, q)) - v2 M Γ fun p q r s => L x (r, p) * L x (q, s)) - 2 * v2 M Γ fun p q r s => L x (s, p) * L x (q, r))
    exact sum_nonneg fun i _ => R.T hN fun p q => L i (p, q)
  have k (t : Finset (Σ _ : ℕ, ℕ)) (L : _ → ℕ → ℕ → ℝ) : vX M γ Γ N (fun p q => ∑ i ∈ t, L i p q) = ∑ i ∈ t, vX M γ Γ N (L i) := by
    simp only [vX, sum_mul, v1sum, v2sum, mul_sum, sum_sub_distrib]
  have c : 0 ≤ vX M γ Γ N X := by
    obtain ⟨t, L, h⟩ := hX; rw [funext₂ h, k]; /-> t : Finset ((_ : ℕ) × ℕ);  L : (_ : ℕ) × ℕ → ℕ → ℝ;  h : ∀ (a b : ℕ), X a b = ∑ i ∈ t, L i a * L i b  ⊢ 0 ≤ ∑ i ∈ t, vX M γ Γ N fun a b => L i a * L i b -/ exact sum_nonneg fun i _ => R.X _
  have d : vX M γ Γ N Y ≤ N / 3 * (sm r M, Y r r) * (N - v1 M γ dl) := by
    obtain ⟨t, L, h⟩ := hY; rw [funext₂ h, k, sum_comm, mul_sum, sum_mul]; /-> t : Finset ((_ : ℕ) × ℕ);  L : (_ : ℕ) × ℕ → ℕ → ℝ;  h : ∀ (a b : ℕ), Y a b = ∑ i ∈ t, L i a * L i b  ⊢ (∑ i ∈ t, vX M γ Γ N fun a b => L i a * L i b) ≤ ∑ i ∈ t, (N / 3 * ∑ x ∈ range M, L i x * L i x) * (N - v1 M γ dl) -/ exact sum_le_sum fun i _ => R.Y _
  have f := mul_le_mul_of_nonneg_left R.Q hz
  --> f : z * vX M γ Γ N dl ≤ z * ((N - 1) * (N - v1 M γ dl))
  unfold cH cY0 vX at *
  --> k : ∀ (t : Finset ((_ : ℕ) × ℕ)) (L : (_ : ℕ) × ℕ → ℕ → ℕ → ℝ), (((N - 1) * v1 M γ fun p q => ∑ i ∈ t, L i p q) - v2 M Γ fun p q r s => (fun p q => ∑ i ∈ t, L i p q) p r * dl q s) = ∑ i ∈ t, ((N - 1) * v1 M γ (L i) - v2 M Γ fun p q r s => L i p r * dl q s)
  --> c : 0 ≤ (N - 1) * v1 M γ X - v2 M Γ fun p q r s => X p r * dl q s
  --> d : ((N - 1) * v1 M γ Y - v2 M Γ fun p q r s => Y p r * dl q s) ≤ (N / 3 * ∑ r ∈ range M, Y r r) * (N - v1 M γ dl)
  --> f : z * ((N - 1) * v1 M γ dl - v2 M Γ fun p q r s => dl p r * dl q s) ≤ z * ((N - 1) * (N - v1 M γ dl))
  --> ⊢ (long)
  simp only [v1add, v1sub, v1mul, v2add, v2sub, v2mul]
  linarith
end
section
variable {V : Type} [AddCommGroup V] [Module ℝ V]
structure Ops (B : BF V) (M : ℕ) (E : Fin 6 → ℕ → ℕ → V →ₗ[ℝ] V) (P : Fin 6 → Fin 6 → V →ₗ[ℝ] V) : Prop where
  pos : Pos B
  adj : ∀ i p q f g, B (E i p q f) g = B f (E i q p g)
  mul : ∀ i p, ∀ q < M, ∀ r < M, ∀ s f, E i p q (E i r s f) = if q = r then E i p s f else 0
  com : ∀ i j, i ≠ j → ∀ p q r s f, E i p q (E j r s f) = E j r s (E i p q f)
  ex : ∀ i j, i ≠ j → ∀ p q r s f, E i p q (E j r s (P i j f)) = E i p s (E j r q f)
  pe : ∀ i j k p q f, P i j (E k p q f) = E (Equiv.swap i j k) p q (P i j f)
  pa : ∀ i j f g, B (P i j f) g = B f (P i j g)
  ps : ∀ i j, P i j = P j i
  pp : ∀ i j f, P i j (P i j f) = f
  p3 : ∀ i a b, i ≠ a → i ≠ b → a ≠ b → ∀ f, P i a (P i b f) = P i b (P a b f)
def Op (M : ℕ) (E : ℕ → ℕ → V →ₗ[ℝ] V) (L : ℕ → ℕ → ℝ) : V →ₗ[ℝ] V := sm p M, sm q M, L p q • E p q
lemma Op_ap (M) (E : ℕ → ℕ → V →ₗ[ℝ] V) (L f) : Op M E L f = sm p M, sm q M, L p q • E p q f := by simp [Op]
lemma u6 (F : Fin 6 → Fin 6 → ℝ) : ∑ i, ∑ j ∈ univ.erase i, F i j = ∑ i, ∑ j ∈ univ.erase i, F j i := by
  simp only [sum_erase_eq_sub (mem_univ _), sum_sub_distrib]; /-> ⊢ ∑ x, ∑ j, F x j - ∑ x, F x x = ∑ x, ∑ j, F j x - ∑ x, F x x -/ rw [sum_comm]
macro "six" loc:(Lean.Parser.Tactic.location)? : tactic => `(tactic| simp only [sum_erase_eq_sub (mem_univ _), Fin.sum_univ_six] $[$loc]?)
variable {B : BF V} {M E P} (O : Ops B M E P)
include O
lemma Ops.oadj (i L f g) : B (Op M (E i) L f) g = B f (Op M (E i) (fun p q => L q p) g) := by
  simp [Op_ap, O.adj]; /-> ⊢ ∑ x ∈ range M, ∑ x_1 ∈ range M, L x x_1 * (B f) ((E i x_1 x) g) = ∑ x ∈ range M, ∑ x_1 ∈ range M, L x_1 x * (B f) ((E i x x_1) g) -/ exact sum_comm
lemma Ops.omul (i L K f) : Op M (E i) L (Op M (E i) K f) = Op M (E i) (fun p q => sm r M, L p r * K r q) f := by
  rw [Op_ap]; simp only [Op_ap, map_sum, map_smul, sum_smul]; sc
  --> x✝ : x✝¹ ∈ range M
  --> ⊢ ∑ x ∈ range M, L x✝¹ x • ∑ x_1 ∈ range M, ∑ x_2 ∈ range M, K x_1 x_2 • (E i x✝¹ x) ((E i x_1 x_2) f) = ∑ x ∈ range M, ∑ i_1 ∈ range M, (L x✝¹ i_1 * K i_1 x) • (E i x✝¹ x) f
  conv_rhs => rw [sum_comm]
  --> ⊢ … = ∑ y ∈ range M, ∑ x ∈ range M, (L x✝¹ y * K y x) • (E i x✝¹ x) f
  refine sum_congr rfl fun q hq => ?_
  --> q : ℕ;  hq : q ∈ range M
  --> ⊢ L x✝¹ q • ∑ x ∈ range M, ∑ x_1 ∈ range M, K x x_1 • (E i x✝¹ q) ((E i x x_1) f) = ∑ x ∈ range M, (L x✝¹ q * K q x) • (E i x✝¹ x) f
  rw [sum_eq_single_of_mem q hq fun r hr n => by simp [O.mul _ _ q (mem_range.1 hq) r (mem_range.1 hr), n.symm]]
  --> ⊢ L x✝¹ q • ∑ x ∈ range M, K q x • (E i x✝¹ q) ((E i q x) f) = ∑ x ∈ range M, (L x✝¹ q * K q x) • (E i x✝¹ x) f
  simp [O.mul _ _ q (mem_range.1 hq) q (mem_range.1 hq), smul_sum, mul_smul]
lemma Ops.o2 (i j L K f g) : B g (Op M (E i) L (Op M (E j) K f)) = s4 M fun p q r s => L p r * K q s * B g (E i p r (E j q s f)) := by
  rw [s23, Op_ap]; simp only [Op_ap, map_sum, map_smul, smul_eq_mul, s4, mul_sum]; /-> ⊢ ∑ x ∈ range M, ∑ x_1 ∈ range M, ∑ x_2 ∈ range M, ∑ i_1 ∈ range M, L x x_1 * (K x_2 i_1 * (B g) ((E i x x_1) ((E j x_2 i_1) f))) = ∑ x ∈ range M, ∑ x_1 ∈ range M, ∑ x_2 ∈ range M, ∑ x_3 ∈ range M, L x x_1 * K x_2 x_3 * (B g) ((E i x x_1) ((E j x_2 x_3) f)) -/ scr
lemma Ops.ocom {i j} (h : i ≠ j) (L K f g) : B g (Op M (E i) L (Op M (E j) K f)) = B g (Op M (E j) K (Op M (E i) L f)) := by
  rw [O.o2, O.o2, s12, s34]; /-> ⊢ (s4 M fun p q r s => L q s * K p r * (B g) ((E i q s) ((E j p r) f))) = s4 M fun p q r s => K p r * L q s * (B g) ((E j p r) ((E i q s) f)) -/ exact s4c fun p q r s => by rw [O.com i j h]; /-> p q r s : ℕ  ⊢ L q s * K p r * (B g) ((E j p r) ((E i q s) f)) = K p r * L q s * (B g) ((E j p r) ((E i q s) f)) -/ ring
lemma Ops.ope (i j k L f) : P i j (Op M (E k) L f) = Op M (E (Equiv.swap i j k)) L (P i j f) := by simp [Op_ap, O.pe]
lemma Ops.oex {i j} (h : i ≠ j) (L K f g) : B g (Op M (E i) L (Op M (E j) K (P i j f))) = s4 M fun p q r s => L p s * K q r * B g (E i p r (E j q s f)) := by
  rw [O.o2, s34]; /-> ⊢ (s4 M fun p q r s => L p s * K q r * (B g) ((E i p s) ((E j q r) ((P i j) f)))) = … -/ simp only [O.ex i j h]
lemma Ops.young {i a b c : Fin 6} (n : i ≠ a ∧ i ≠ b ∧ i ≠ c ∧ a ≠ b ∧ a ≠ c ∧ b ≠ c) {f} (h1 : P a b f = -f) (h2 : P a c f = -f) (h3 : P b c f = -f) :
    B f (P i a f) + B f (P i b f) + B f (P i c f) ≤ B f f := by
  have := O.pos.p (f - P i a f - P i b f - P i c f); bl at this
  --> this : 0 ≤ (B f) f - (B ((P i a) f)) f - (B ((P i b) f)) f - (B ((P i c) f)) f - ((B f) ((P i a) f) - (B ((P i a) f)) ((P i a) f) - (B ((P i b) f)) ((P i a) f) - (B ((P i c) f)) ((P i a) f)) - ((B f) ((P i b) f) - (B ((P i a) f)) ((P i b) f) - (B ((P i b) f)) ((P i b) f) - (B ((P i c) f)) ((P i b) f)) - ((B f) ((P i c) f) - (B ((P i a) f)) ((P i c) f) - (B ((P i b) f)) ((P i c) f) - (B ((P i c) f)) ((P i c) f))
  have k {a b} (n1 : i ≠ a) (n2 : i ≠ b) (n3 : a ≠ b) (h : P a b f = -f) : P i a (P i b f) = - P i b f ∧ P i b (P i a f) = - P i a f := by
    have := O.p3 _ _ _ n1 n2 n3 f
    --> this : (P i a) ((P i b) f) = (P i b) ((P a b) f)
    rw [h, map_neg] at this; refine ⟨this, ?_⟩
    --> this : (P i a) ((P i b) f) = -(P i b) f  ⊢ (P i b) ((P i a) f) = -(P i a) f
    rw [O.p3 _ _ _ n2 n1 n3.symm, O.ps b a, h, map_neg]
  obtain ⟨n1, n2, n3, n4, n5, n6⟩ := n
  --> n1 : i ≠ a;  n2 : i ≠ b;  n3 : i ≠ c;  n4 : a ≠ b;  n5 : a ≠ c;  n6 : b ≠ c
  simp only [O.pa, O.pp, k n1 n2 n4 h1, k n1 n3 n5 h2, k n2 n3 n6 h3, map_neg] at this; /-> this : 0 ≤ (B f) f - (B f) ((P i a) f) - (B f) ((P i b) f) - (B f) ((P i c) f) - ((B f) ((P i a) f) - (B f) f - -(B f) ((P i a) f) - -(B f) ((P i a) f)) - ((B f) ((P i b) f) - -(B f) ((P i b) f) - (B f) f - -(B f) ((P i b) f)) - ((B f) ((P i c) f) - -(B f) ((P i c) f) - -(B f) ((P i c) f) - (B f) f) -/ linarith [O.pa i a f f]
lemma Ops.fsq (i) (f : ℕ → ℝ) (g) : B (Op M (E i) (fun p q => f p * f q) g) (Op M (E i) (fun p q => f p * f q) g) = (sm p M, f p * f p) * B g (Op M (E i) (fun p q => f p * f q) g) := by
  rw [O.oadj, O.omul]; simp only [Op_ap, map_sum, map_smul, smul_eq_mul]; rw [mul_sum]; sc; rw [mul_sum]; sc; simp only [sum_mul]; /-> x✝² : x✝³ ∈ range M;  x✝ : x✝¹ ∈ range M  ⊢ ∑ i_1 ∈ range M, f i_1 * f x✝³ * (f i_1 * f x✝¹) * (B g) ((E i x✝³ x✝¹) g) = ∑ i_1 ∈ range M, f i_1 * f i_1 * (f x✝³ * f x✝¹ * (B g) ((E i x✝³ x✝¹) g)) -/ scr
lemma Ops.pauli (s : Finset (Fin 6)) (f : ℕ → ℝ) (g) (h : ∀ i ∈ s, ∀ j ∈ s, i ≠ j → P i j g = -g) :
    0 ≤ ∑ i ∈ s, B g (Op M (E i) (fun p q => f p * f q) g) ∧ ∑ i ∈ s, B g (Op M (E i) (fun p q => f p * f q) g) ≤ (sm p M, f p * f p) * B g g := by
  rcases (smn (n := M) fun p _ => mul_self_nonneg (f p)).eq_or_lt with z | z
  --> z : 0 = ∑ i ∈ range M, f i * f i
  · have := (sum_mul_self_eq_zero_iff _ _).1 z.symm
    --> this : ∀ i ∈ range M, f i = 0
    have this (i) : Op M (E i) (fun p q => f p * f q) = 0 := sum_eq_zero fun p hp => by simp [this p hp]
    simp [this, ← z]
  --> z : 0 < ∑ i ∈ range M, f i * f i
  set x := ∑ i ∈ s, Op M (E i) (fun p q => f p * f q) g with hx
  have e : B x x = (sm p M, f p * f p) * B g x := by
    simp only [hx, map_sum, LinearMap.sum_apply]; rw [mul_sum]
    --> ⊢ ∑ x ∈ s, ∑ d ∈ s, (B ((Op M (E d) fun p q => f p * f q) g)) ((Op M (E x) fun p q => f p * f q) g) = ∑ i ∈ s, (∑ p ∈ range M, f p * f p) * (B g) ((Op M (E i) fun p q => f p * f q) g)
    refine sum_congr rfl fun j hj => ?_
    --> j : Fin 6;  hj : j ∈ s
    --> ⊢ ∑ d ∈ s, … ((Op M (E j) fun p q => f p * f q) g) = (∑ p ∈ range M, f p * f p) * (B g) ((Op M (E j) fun p q => f p * f q) g)
    rw [sum_eq_single_of_mem j hj, O.fsq]
    --> ⊢ ∀ b ∈ s, b ≠ j → (B ((Op M (E b) fun p q => f p * f q) g)) ((Op M (E j) fun p q => f p * f q) g) = 0
    intro i hi n
    --> i : Fin 6;  hi : i ∈ s;  n : i ≠ j
    --> ⊢ (B ((Op M (E i) fun p q => f p * f q) g)) ((Op M (E j) fun p q => f p * f q) g) = 0
    have := O.oex n (fun p q => f q * f p) (fun p q => f p * f q) g g
    --> this : (B g) ((Op M (E i) fun p q => f q * f p) ((Op M (E j) fun p q => f p * f q) ((P i j) g))) = s4 M fun p q r s => f s * f p * (f q * f r) * (B g) ((E i p r) ((E j q s) g))
    rw [h i hi j hj n] at this; simp only [map_neg] at this
    --> this : -(B g) ((Op M (E i) fun p q => f q * f p) ((Op M (E j) fun p q => f p * f q) g)) = …
    rw [O.oadj]; refine neg_eq_self.1 (this.trans ?_)
    --> ⊢ (s4 M fun p q r s => f s * f p * (f q * f r) * (B g) ((E i p r) ((E j q s) g))) = (B g) ((Op M (E i) fun p q => f q * f p) …)
    rw [O.o2]; /-> ⊢ … = s4 M fun p q r s => f r * f p * (f q * f s) * (B g) ((E i p r) ((E j q s) g)) -/ exact s4c fun _ _ _ _ => by ring
  rw [← map_sum, ← hx]; generalize (sm p M, f p * f p) = n at *
  --> n : ℝ;  z : 0 < n;  e : (B x) x = n * (B g) x  ⊢ 0 ≤ (B g) x ∧ (B g) x ≤ n * (B g) g
  have a := O.pos.p x; have b := O.pos.two (n • g) x; bl at b
  --> a : 0 ≤ (B x) x;  b : 2 * (n * (B g) x) ≤ n * (n * (B g) g) + (B x) x
  constructor <;> apply le_of_mul_le_mul_left _ z <;> linarith
theorem Ops.rdm (ψ : V) (n1 : B ψ ψ = 1) (hP : ∀ i j : Fin 6, i ≠ j → (i.val < 3 ↔ j.val < 3) → P i j ψ = -ψ) :
    RDM M (fun p q => ∑ i, B ψ (E i p q ψ)) (fun p q r s => ∑ i, ∑ j ∈ univ.erase i, B ψ (E i p r (E j q s ψ))) 6 := by
  have e1 (L) : v1 M (fun p q => ∑ i, B ψ (E i p q ψ)) L = ∑ i, B ψ (Op M (E i) L ψ) := by
    simp [v1, Op_ap, mul_sum, sum_comm (t := (univ : Finset (Fin 6)))]
  have e2 (L K : ℕ → ℕ → ℝ) : v2 M (fun p q r s => ∑ i, ∑ j ∈ univ.erase i, B ψ (E i p r (E j q s ψ))) (fun p q r s => L p r * K q s) = ∑ i, ∑ j ∈ univ.erase i, B ψ (Op M (E i) L (Op M (E j) K ψ)) := by
    simp only [v2, mul_sum, s4sum, O.o2]
  have ne {i j : Fin 6} (h : j ∈ univ.erase i) : i ≠ j := (ne_of_mem_erase h).symm
  have an (k L i j) (h : k ≠ i ∧ k ≠ j ∧ i ≠ j ∧ (i.val < 3 ↔ j.val < 3)) : P i j (Op M (E k) L ψ) = - Op M (E k) L ψ := by
    rw [O.ope, Equiv.swap_apply_of_ne_of_ne h.1 h.2.1, hP i j h.2.2.1 h.2.2.2, map_neg]
  let Q (j) := ψ - Op M (E j) dl ψ
  have da (i f g) : B (Op M (E i) dl f) g = B f (Op M (E i) dl g) := by rw [O.oadj]; congr 3; ext; /-> ⊢ dl x✝ x✝¹ = dl x✝¹ x✝ -/ simp [dl, eq_comm]
  have dd (i f) : Op M (E i) dl (Op M (E i) dl f) = Op M (E i) dl f := by
    rw [O.omul]; simp only [Op_ap]; sc; sc; /-> x✝² : x✝³ ∈ range M;  x✝ : x✝¹ ∈ range M  ⊢ (∑ r ∈ range M, dl x✝³ r * dl r x✝¹) • (E i x✝³ x✝¹) f = dl x✝³ x✝¹ • (E i x✝³ x✝¹) f -/ simp_all [dl]
  have q0 (j f) : B (f - Op M (E j) dl f) (f - Op M (E j) dl f) = B f f - B f (Op M (E j) dl f) := by bl; simp only [da, dd]; /-> ⊢ (B f) f - (B f) ((Op M (E j) dl) f) - ((B f) ((Op M (E j) dl) f) - (B f) ((Op M (E j) dl) f)) = (B f) f - (B f) ((Op M (E j) dl) f) -/ ring
  have q1 : 6 - ∑ i, B ψ (Op M (E i) dl ψ) = ∑ j, B (Q j) (Q j) := by simp only [Q, q0, n1]; /-> ⊢ 6 - ∑ i, (B ψ) ((Op M (E i) dl) ψ) = ∑ x, (1 - (B ψ) ((Op M (E x) dl) ψ)) -/ simp
  have q2 (L) : vX M (fun p q => ∑ i, B ψ (E i p q ψ)) (fun p q r s => ∑ i, ∑ j ∈ univ.erase i, B ψ (E i p r (E j q s ψ))) 6 L = ∑ j, ∑ i ∈ univ.erase j, B (Q j) (Op M (E i) L (Q j)) := by
    rw [vX, e1, e2]; trans ∑ j, ∑ i ∈ univ.erase j, (B ψ (Op M (E i) L ψ) - B ψ (Op M (E i) L (Op M (E j) dl ψ)))
    --> ⊢ (6 - 1) * ∑ i, (B ψ) ((Op M (E i) L) ψ) - ∑ i, ∑ j ∈ univ.erase i, (B ψ) ((Op M (E i) L) ((Op M (E j) dl) ψ)) = ∑ j, ∑ i ∈ univ.erase j, ((B ψ) ((Op M (E i) L) ψ) - (B ψ) ((Op M (E i) L) ((Op M (E j) dl) ψ)))
    · six; ring
    --> ⊢ ∑ j, ∑ i ∈ univ.erase j, ((B ψ) ((Op M (E i) L) ψ) - (B ψ) ((Op M (E i) L) ((Op M (E j) dl) ψ))) = …
    sc; refine sum_congr rfl fun i h => ?_
    --> x✝¹ : Fin 6;  x✝ : x✝¹ ∈ univ;  i : Fin 6;  h : i ∈ univ.erase x✝¹
    --> ⊢ (B ψ) ((Op M (E i) L) ψ) - (B ψ) ((Op M (E i) L) ((Op M (E x✝¹) dl) ψ)) = (B (Q x✝¹)) ((Op M (E i) L) (Q x✝¹))
    simp only [Q]; bl; simp only [da, O.ocom (ne h) dl L, dd]; /-> ⊢ … = (B ψ) ((Op M (E i) L) ψ) - (B ψ) ((Op M (E i) L) ((Op M (E x✝¹) dl) ψ)) - ((B ψ) ((Op M (E i) L) ((Op M (E x✝¹) dl) ψ)) - (B ψ) ((Op M (E i) L) ((Op M (E x✝¹) dl) ψ))) -/ ring
  have q3 (j f) (p : Fin 6 → Prop) [DecidablePred p] (hp : ∀ i k, p i → p k → (i.val < 3 ↔ k.val < 3)) := O.pauli ((univ.erase j).filter p) f (Q j) fun i hi k hk n => by
    --> j : Fin 6;  f : ℕ → ℝ;  p : Fin 6 → Prop;  hp : ∀ (i k : Fin 6), p i → p k → (↑i < 3 ↔ ↑k < 3)
    --> i : Fin 6;  hi : i ∈ filter p (univ.erase j);  k : Fin 6;  hk : k ∈ filter p (univ.erase j)
    --> n : i ≠ k  ⊢ (P i k) (Q j) = -Q j
    rw [mem_filter] at hi hk
    --> hi : i ∈ univ.erase j ∧ p i;  hk : k ∈ univ.erase j ∧ p k
    have := hp i k hi.2 hk.2
    --> this : ↑i < 3 ↔ ↑k < 3
    simp only [Q]; rw [map_sub, an j _ i k ⟨ne hi.1, ne hk.1, n, this⟩, hP i k n this]; /-> ⊢ -ψ - -(Op M (E j) dl) ψ = -(ψ - (Op M (E j) dl) ψ) -/ abel
  --> q3 : ∀ (j : Fin 6) (f : ℕ → ℝ) (p : Fin 6 → Prop) [inst : DecidablePred p], (∀ (i k : Fin 6), p i → p k → (↑i < 3 ↔ ↑k < 3)) → 0 ≤ ∑ i ∈ univ.erase j with p i, (B (Q j)) ((Op M (E i) fun p q => f p * f q) (Q j)) ∧ ∑ i ∈ univ.erase j with p i, (B (Q j)) ((Op M (E i) fun p q => f p * f q) (Q j)) ≤ (∑ p ∈ range M, f p * f p) * (B (Q j)) (Q j)
  have q4 (j f) := And.intro (q3 j f (·.val < 3) (by omega)) (q3 j f (¬ ·.val < 3) (by omega))
  have g1 (i L) : B ψ (Op M (E i) (fun p q => sm r M, L r p * L r q) ψ) = B (Op M (E i) L ψ) (Op M (E i) L ψ) := by rw [O.oadj, O.omul]
  constructor
  --> ⊢ ∀ (p q r s : ℕ), … = ∑ i, ∑ j ∈ univ.erase i, (B ψ) ((E i q s) ((E j p r) ψ))
  · intro p q r s; rw [u6]; sc; /-> p q r s : ℕ;  x✝¹ : Fin 6;  x✝ : x✝¹ ∈ univ  ⊢ ∑ j ∈ univ.erase x✝¹, (B ψ) ((E j p r) ((E x✝¹ q s) ψ)) = ∑ j ∈ univ.erase x✝¹, (B ψ) ((E x✝¹ q s) ((E j p r) ψ)) -/ exact sum_congr rfl fun j h => by rw [O.com _ _ (ne h)]
  --> ⊢ ∀ (L : ℕ → ℕ → ℝ) (l : ℝ), 0 ≤ ((v1 M … fun p q => ∑ r ∈ range M, L r p * L r q) + v2 M … fun p q r s => L r p * L q s) + 2 * l * v1 M (fun p q => ∑ i, (B ψ) ((E i p q) ψ)) L + l ^ 2
  · intro L l; rw [e1, e1, e2 (fun p r => L r p) L]; simp only [g1, ← O.oadj _ L]
    --> L : ℕ → ℕ → ℝ;  l : ℝ
    --> ⊢ 0 ≤ ∑ x, (B ((Op M (E x) L) ψ)) ((Op M (E x) L) ψ) + ∑ x, ∑ x_1 ∈ univ.erase x, (B ((Op M (E x) L) ψ)) ((Op M (E x_1) L) ψ) + 2 * l * ∑ i, (B ψ) ((Op M (E i) L) ψ) + l ^ 2
    have := O.pos.p (∑ i, Op M (E i) L ψ + l • ψ); six at this ⊢; bl at this
    simp only [O.pos.s (Op M _ L ψ) ψ, n1] at this; linarith
  --> ⊢ 6 = 6 → ∀ (L : ℕ → ℕ → ℝ), 0 ≤ ((3 * v1 M … fun p q => ∑ r ∈ range M, L r p * L r q) - v2 M … fun p q r s => L r p * L q s) - 2 * v2 M (fun p q r s => ∑ i, ∑ j ∈ univ.erase i, (B ψ) ((E i p r) ((E j q s) ψ))) fun p q r s => L s p * L q r
  · intro _ L; rw [e1, e2 (fun p r => L r p) L]; simp only [g1, ← O.oadj _ L]
    --> a✝ : 6 = 6;  L : ℕ → ℕ → ℝ
    --> ⊢ 0 ≤ 3 * ∑ x, (B ((Op M (E x) L) ψ)) ((Op M (E x) L) ψ) - ∑ x, ∑ x_1 ∈ univ.erase x, (B ((Op M (E x) L) ψ)) ((Op M (E x_1) L) ψ) - …
    have : v2 M (fun p q r s => ∑ i, ∑ j ∈ univ.erase i, B ψ (E i p r (E j q s ψ))) (fun p q r s => L s p * L q r) = ∑ i, ∑ j ∈ univ.erase i, B (Op M (E i) L ψ) (P i j (Op M (E i) L ψ)) := by
      simp only [v2, mul_sum, s4sum]; sc; refine sum_congr rfl fun j h => ?_
      --> x✝¹ : Fin 6;  x✝ : x✝¹ ∈ univ;  j : Fin 6;  h : j ∈ univ.erase x✝¹
      --> ⊢ (s4 M fun p q r s => L s p * L q r * (B ψ) ((E x✝¹ p r) ((E j q s) ψ))) = (B ((Op M (E x✝¹) L) ψ)) ((P x✝¹ j) ((Op M (E x✝¹) L) ψ))
      rw [O.oadj, O.ope, Equiv.swap_apply_left, O.oex (ne h)]
    rw [this]
    --> ⊢ 0 ≤ … - 2 * ∑ i, ∑ j ∈ univ.erase i, (B ((Op M (E i) L) ψ)) ((P i j) ((Op M (E i) L) ψ))
    have s (i j : Fin 6) (h : i ≠ j ∧ (i.val < 3 ↔ j.val < 3)) : P i j (Op M (E i) L ψ) = - Op M (E j) L ψ := by
      rw [O.ope, Equiv.swap_apply_left, hP i j h.1 h.2, map_neg]
    have y (i : Fin 6) (h : i.val < 3) := O.young (i := i) (by omega) (an i L 3 4 (by omega)) (an i L 3 5 (by omega)) (an i L 4 5 (by omega))
    --> y : ∀ (i : Fin 6), ↑i < 3 → (B ((Op M (E i) L) ψ)) ((P i 3) ((Op M (E i) L) ψ)) + (B ((Op M (E i) L) ψ)) ((P i 4) ((Op M (E i) L) ψ)) + (B ((Op M (E i) L) ψ)) ((P i 5) ((Op M (E i) L) ψ)) ≤ (B ((Op M (E i) L) ψ)) ((Op M (E i) L) ψ)
    have y' (i : Fin 6) (h : 2 < i.val) := O.young (i := i) (by omega) (an i L 0 1 (by omega)) (an i L 0 2 (by omega)) (an i L 1 2 (by omega))
    --> y' : ∀ (i : Fin 6), 2 < ↑i → (B ((Op M (E i) L) ψ)) ((P i 0) ((Op M (E i) L) ψ)) + (B ((Op M (E i) L) ψ)) ((P i 1) ((Op M (E i) L) ψ)) + (B ((Op M (E i) L) ψ)) ((P i 2) ((Op M (E i) L) ψ)) ≤ (B ((Op M (E i) L) ψ)) ((Op M (E i) L) ψ)
    have := O.pos.p (Op M (E 0) L ψ + Op M (E 1) L ψ + Op M (E 2) L ψ - Op M (E 3) L ψ - Op M (E 4) L ψ - Op M (E 5) L ψ); bl at this
    six; simp (disch := decide) only [s, map_neg]
    linarith only [this, y 0 (by decide), y 1 (by decide), y 2 (by decide), y' 3 (by decide), y' 4 (by decide), y' 5 (by decide)]
  --> ⊢ ∀ (f : ℕ → ℝ), 0 ≤ vX M … … 6 fun p q => f p * f q
  · intro f; rw [q2]; refine sum_nonneg fun j _ => ?_
    --> f : ℕ → ℝ;  j : Fin 6;  x✝ : j ∈ univ
    --> ⊢ 0 ≤ ∑ i ∈ univ.erase j, (B (Q j)) ((Op M (E i) fun p q => f p * f q) (Q j))
    rw [← sum_filter_add_sum_filter_not _ (·.val < 3)]; /-> ⊢ 0 ≤ ∑ x ∈ univ.erase j with ↑x < 3, (B (Q j)) ((Op M (E x) fun p q => f p * f q) (Q j)) + ∑ x ∈ univ.erase j with ¬↑x < 3, (B (Q j)) ((Op M (E x) fun p q => f p * f q) (Q j)) -/ exact add_nonneg (q4 j f).1.1 (q4 j f).2.1
  --> ⊢ ∀ (f : ℕ → ℝ), (vX M … … 6 fun p q => f p * f q) ≤ (6 / 3 * ∑ p ∈ range M, f p * f p) * (6 - v1 M (fun p q => ∑ i, (B ψ) ((E i p q) ψ)) dl)
  · intro f; rw [q2, e1, q1, mul_sum univ]; refine sum_le_sum fun j _ => ?_
    --> f : ℕ → ℝ;  j : Fin 6;  x✝ : j ∈ univ
    --> ⊢ ∑ i ∈ univ.erase j, (B (Q j)) ((Op M (E i) fun p q => f p * f q) (Q j)) ≤ (6 / 3 * ∑ p ∈ range M, f p * f p) * (B (Q j)) (Q j)
    rw [← sum_filter_add_sum_filter_not _ (·.val < 3)]; /-> ⊢ ∑ x ∈ univ.erase j with ↑x < 3, (B (Q j)) ((Op M (E x) fun p q => f p * f q) (Q j)) + ∑ x ∈ univ.erase j with ¬↑x < 3, (B (Q j)) ((Op M (E x) fun p q => f p * f q) (Q j)) ≤ … -/ linarith [(q4 j f).1.2, (q4 j f).2.2]
  --> ⊢ vX M … … 6 dl ≤ (6 - 1) * (6 - v1 M (fun p q => ∑ i, (B ψ) ((E i p q) ψ)) dl)
  · rw [q2, e1, q1, mul_sum]; refine sum_le_sum fun j _ => (sum_le_sum fun i _ => sub_nonneg.1 ((O.pos.p _).trans_eq (q0 i (Q j)))).trans ?_
    --> j : Fin 6;  x✝ : j ∈ univ  ⊢ ∑ i ∈ univ.erase j, (B (Q j)) (Q j) ≤ (6 - 1) * (B (Q j)) (Q j)
    norm_num
end

end
end

section
open MeasureTheory Finset Filter Topology Function open Real (exp) set_option maxHeartbeats 600000 noncomputable section

abbrev Cf := Fin 6 → Space
def bump (R : ℝ) : ContDiffBump (0 : Space) := ⟨|R| + 1, |R| + 2, by positivity, by linarith⟩
lemma bumpB (R) : BI (bump R) := .cpt (bump R).continuous (bump R).hasCompactSupport
def om : Space → ℝ := (bump 0).normed volume
lemma omB : BI om := .cpt (bump 0).continuous_normed (bump 0).hasCompactSupport_normed
lemma om1 : ∫ x, om x = 1 := (bump 0).integral_normed
lemma om0 (x) : 0 ≤ om x := (bump 0).nonneg_normed x
lemma pupd (w : Fin 6 → Space → ℝ) (x : Cf) (i y) : ∏ k, w k (update x i y k) = w i y * ∏ k ∈ univ.erase i, w k (x k) := by
  rw [← mul_prod_erase _ _ (mem_univ i), update_self]; congr 1
  --> ⊢ ∏ x_1 ∈ univ.erase i, w x_1 (update x i y x_1) = ∏ k ∈ univ.erase i, w k (x k)
  exact prod_congr rfl fun k h => by rw [update_of_ne (ne_of_mem_erase h)]
lemma slice0 {F : Cf → ℝ} (h : Integrable F) (i) : Integrable (fun x : Cf => om (x i) * ∫ y, F (update x i y)) ∧ ∫ x : Cf, om (x i) * ∫ y, F (update x i y) = ∫ x, F x := by
  let e := (MeasurableEquiv.piFinSuccAbove (fun _ : Fin 6 => Space) i).symm
  have m : MeasurePreserving e (volume.prod volume) volume := (volume_preserving_piFinSuccAbove _ i).symm
  have a := (m.integrable_comp_emb e.measurableEmbedding).2 h
  --> a : Integrable (F ∘ ⇑e) (volume.prod volume)
  have b : (fun p => om (e p i) * ∫ y, F (update (e p) i y)) = fun p => om p.1 * ∫ y, F (e (y, p.2)) := by
    ext p; /-> p : Space × (Fin 5 → Space)  ⊢ om (e p i) * ∫ (y : Space), F (update (e p) i y) = om p.1 * ∫ (y : Space), F (e (y, p.2)) -/ simp [e, Fin.insertNthEquiv]
  rw [← m.integrable_comp_emb e.measurableEmbedding, ← m.integral_comp', ← m.integral_comp' F, comp_def, b]
  --> ⊢ Integrable (fun p => om p.1 * ∫ (y : Space), F (e (y, p.2))) (volume.prod volume) ∧ ∫ (p : Space × (Fin 5 → Space)), om p.1 * ∫ (y : Space), F (e (y, p.2)) ∂volume.prod volume = ∫ (x : Space × (Fin 5 → Space)), F (e x) ∂volume.prod volume
  refine ⟨omB.i.mul_prod a.integral_prod_right, ?_⟩
  --> ⊢ ∫ (p : Space × (Fin 5 → Space)), om p.1 * ∫ (y : Space), F (e (y, p.2)) ∂volume.prod volume = ∫ (x : Space × (Fin 5 → Space)), F (e x) ∂volume.prod volume
  rw [integral_prod_mul om fun z => ∫ y, F (e (y, z)), om1, one_mul]; /-> ⊢ ∫ (y : Fin 5 → Space), ∫ (y_1 : Space), F (e (y_1, y)) ∂volume = … -/ exact (integral_prod_symm _ a).symm
lemma sle {F G : Cf → ℝ} (a : Integrable F) (b : Integrable G) (i) (h : ∀ x, ∫ y, F (update x i y) ≤ ∫ y, G (update x i y)) : ∫ x, F x ≤ ∫ x, G x := by
  rw [← (slice0 a i).2, ← (slice0 b i).2]
  --> ⊢ ∫ (x : Cf), om (x i) * ∫ (y : Space), F (update x i y) ≤ ∫ (x : Cf), om (x i) * ∫ (y : Space), G (update x i y)
  exact integral_mono (slice0 a i).1 (slice0 b i).1 fun x => mul_le_mul_of_nonneg_left (h x) (om0 _)
structure Env (F : Cf → ℝ) : Prop where
  c : Continuous F
  b : ∃ (C : ℝ) (w : Space → ℝ), 0 ≤ C ∧ BI w ∧ (∀ y, 0 ≤ w y) ∧ ∀ x, |F x| ≤ C * ∏ k, w (x k)
def up2 (x : Cf) (i j : Fin 6) (y : Space × Space) := update (update x i y.1) j y.2
section
variable {F G : Cf → ℝ} {f g : Space → ℝ} {i j : Fin 6}
lemma up2i (n : i ≠ j) (x y) : up2 x i j y i = y.1 := by simp [up2, n]
@[simp] lemma up2j (x y) : up2 x i j y j = y.2 := by simp [up2]
@[simp] lemma up22 (x y z) : up2 (up2 x i j y) i j z = up2 x i j z := by
  funext k; simp only [up2, update_apply]; /-> k : Fin 6  ⊢ (if k = j then z.2 else if k = i then z.1 else if k = j then y.2 else if k = i then y.1 else x k) = if k = j then z.2 else if k = i then z.1 else x k -/ split_ifs <;> rfl
lemma pup2 (w : Fin 6 → Space → ℝ) (n : i ≠ j) (x y) : ∏ k, w k (up2 x i j y k) = w i y.1 * w j y.2 * ∏ k ∈ (univ.erase j).erase i, w k (x k) := by
  rw [up2, pupd, ← mul_prod_erase _ _ (mem_erase.2 ⟨n, mem_univ i⟩), update_self, prod_congr rfl fun k h => by rw [update_of_ne (ne_of_mem_erase h)]]; /-> ⊢ w j y.2 * (w i y.1 * …) = w i y.1 * w j y.2 * ∏ k ∈ (univ.erase j).erase i, w k (x k) -/ ring
lemma Env.bi (a : Env F) : BI F := by
  obtain ⟨C, w, _, b, _, h⟩ := a.b; /-> C : ℝ;  w : Space → ℝ;  left✝¹ : 0 ≤ C;  b : BI w;  left✝ : ∀ (y : Space), 0 ≤ w y;  h : ∀ (x : Cf), |F x| ≤ C * ∏ k, w (x k) -/ exact ((BI.pi fun _ => b).cm C).mono a.c h
lemma Env.s1 (a : Env F) (x i) : BI fun y => F (update x i y) := by
  obtain ⟨C, w, _, b, _, h⟩ := a.b
  --> C : ℝ;  w : Space → ℝ;  left✝¹ : 0 ≤ C;  b : BI w;  left✝ : ∀ (y : Space), 0 ≤ w y
  --> h : ∀ (x : Cf), |F x| ≤ C * ∏ k, w (x k)
  exact (b.cm (C * ∏ k ∈ univ.erase i, w (x k))).mono (a.c.comp (by fun_prop)) fun y => (h _).trans_eq (by rw [pupd fun _ => w]; /-> y : Space  ⊢ C * (w y * ∏ k ∈ univ.erase i, w (x k)) = (C * ∏ k ∈ univ.erase i, w (x k)) * w y -/ ring)
lemma Env.s2 (a : Env F) (x) (n : i ≠ j) : BI fun y => F (up2 x i j y) := by
  obtain ⟨C, w, _, b, _, h⟩ := a.b
  --> C : ℝ;  w : Space → ℝ;  left✝¹ : 0 ≤ C;  b : BI w;  left✝ : ∀ (y : Space), 0 ≤ w y
  --> h : ∀ (x : Cf), |F x| ≤ C * ∏ k, w (x k)
  exact ((b.tp b).cm (C * ∏ k ∈ (univ.erase j).erase i, w (x k))).mono (a.c.comp (by unfold up2; fun_prop)) fun y => (h _).trans_eq (by rw [pup2 (fun _ => w) n]; /-> y : Space × Space  ⊢ C * (w y.1 * w y.2 * ∏ k ∈ (univ.erase j).erase i, w (x k)) = (C * ∏ k ∈ (univ.erase j).erase i, w (x k)) * (w y.1 * w y.2) -/ ring)
lemma Env.cg (a : Env F) (h : ∀ x, G x = F x) : Env G := by rwa [funext h]
lemma BC.env (a : BC F) (b : Env G) : Env fun x => F x * G x := by
  obtain ⟨C, w, c, d, e, h⟩ := b.b; obtain ⟨D, k⟩ := a.b
  --> C : ℝ;  w : Space → ℝ;  c : 0 ≤ C;  d : BI w;  e : ∀ (y : Space), 0 ≤ w y
  --> h : ∀ (x : Cf), |G x| ≤ C * ∏ k, w (x k);  D : ℝ;  k : ∀ (x : Cf), |F x| ≤ D
  have := (abs_nonneg _).trans (k 0)
  --> this : 0 ≤ D
  exact ⟨a.c.mul b.c, D * C, w, by positivity, d, e, fun x => by rw [abs_mul, mul_assoc]; gcongr; /-> x : Cf  ⊢ |F x| ≤ D -/ exacts [k x, h x]⟩
lemma Env.mul (a : Env F) (b : Env G) : Env fun x => F x * G x := a.bi.bc.env b
lemma Env.add (a : Env F) (b : Env G) : Env fun x => F x + G x := by
  obtain ⟨C, w, c, d, e, h⟩ := a.b; obtain ⟨C', w', c', d', e', h'⟩ := b.b
  --> C : ℝ;  w : Space → ℝ;  c : 0 ≤ C;  d : BI w;  e : ∀ (y : Space), 0 ≤ w y
  --> h : ∀ (x : Cf), |F x| ≤ C * ∏ k, w (x k);  C' : ℝ;  w' : Space → ℝ;  c' : 0 ≤ C';  d' : BI w'
  --> e' : ∀ (y : Space), 0 ≤ w' y;  h' : ∀ (x : Cf), |G x| ≤ C' * ∏ k, w' (x k)
  refine ⟨a.c.add b.c, C + C', _, by positivity, d.add d', fun y => add_nonneg (e y) (e' y), fun x => ?_⟩
  --> x : Cf  ⊢ |F x + G x| ≤ (C + C') * ∏ k, (w (x k) + w' (x k))
  grw [abs_add_le, h, h', add_mul]; /-> ⊢ C * ∏ k, w (x k) + C' * ∏ k, w' (x k) ≤ C * ∏ k, (w (x k) + w' (x k)) + C' * ∏ k, (w (x k) + w' (x k)) -/ gcongr <;> simp [e, e']
lemma Env.cpt (c : Continuous F) (h : HasCompactSupport F) : Env F := by
  obtain ⟨C, k⟩ := c.bounded_above_of_compact_support h
  --> C : ℝ;  k : ∀ (x : Cf), ‖F x‖ ≤ C
  obtain ⟨R, r⟩ := h.isCompact.isBounded.exists_norm_le
  --> R : ℝ;  r : ∀ x ∈ tsupport F, ‖x‖ ≤ R
  have := (norm_nonneg _).trans (k 0)
  --> this : 0 ≤ C
  refine ⟨c, C, _, this, bumpB R, fun _ => (bump R).nonneg, fun x => ?_⟩
  --> x : Cf  ⊢ |F x| ≤ C * ∏ k, ↑(bump R) (x k)
  by_cases z : F x = 0
  --> z : F x = 0
  · rw [z, abs_zero]; /-> ⊢ 0 ≤ C * ∏ k, ↑(bump R) (x k) -/ exact mul_nonneg this (prod_nonneg fun _ _ => (bump R).nonneg)
  --> z : ¬F x = 0
  rw [prod_eq_one fun i _ => (bump R).one_of_mem_closedBall ?_, mul_one]; /-> ⊢ |F x| ≤ C -/ exact k x
  --> i : Fin 6;  x✝ : i ∈ univ  ⊢ x i ∈ Metric.closedBall 0 (bump R).rIn
  simp [bump]; /-> ⊢ ‖x i‖ ≤ |R| + 1 -/ linarith [r x (subset_tsupport _ z), norm_le_pi_norm x i, le_abs_self R]
lemma Env.prod {f : Fin 6 → Space → ℝ} (h : ∀ k, BI (f k)) : Env fun x => ∏ k, f k (x k) :=
  ⟨(BI.pi h).bc.c, 1, _, zero_le_one, BI.sum univ fun k => (h k).abs, fun _ => by positivity, fun x => by
    --> ⊢ |∏ k, f k (x k)| ≤ 1 * ∏ k, ∑ i, |f i (x k)|
    rw [one_mul, abs_prod]; gcongr with k; /-> k : Fin 6;  a✝ : k ∈ univ  ⊢ |f k (x k)| ≤ ∑ i, |f i (x k)| -/ exact single_le_sum (f := fun j => |f j (x k)|) (by simp) (mem_univ k)⟩
lemma Env.op (a : Env F) (hf : BI f) (i) : Env fun x => f (x i) * ∫ y, F (update x i y) := by
  obtain ⟨C, w, c, d, e, h⟩ := a.b; obtain ⟨D, k⟩ := d.bc.b
  --> C : ℝ;  w : Space → ℝ;  c : 0 ≤ C;  d : BI w;  e : ∀ (y : Space), 0 ≤ w y
  --> h : ∀ (x : Cf), |F x| ≤ C * ∏ k, w (x k);  D : ℝ;  k : ∀ (x : Space), |w x| ≤ D
  have h' (x y) : ‖F (update x i y)‖ ≤ C * (∏ k ∈ univ.erase i, w (x k)) * w y := (h _).trans_eq (by rw [pupd fun _ => w]; /-> x : Fin 6 → Space;  y : Space  ⊢ C * (w y * ∏ k ∈ univ.erase i, w (x k)) = (C * ∏ k ∈ univ.erase i, w (x k)) * w y -/ ring)
  have w0 : 0 ≤ ∫ y, w y := integral_nonneg e
  refine ⟨(hf.bc.c.comp (continuous_apply i)).mul (continuous_of_dominated (bound := fun y => C * (∏ k ∈ univ.erase i, D) * w y) (fun x => (a.s1 x i).i.1) (fun x => ae_of_all _ fun y => (h' x y).trans ?_) (d.cm _).i (ae_of_all _ fun y => a.c.comp (by fun_prop))), C * ∫ y, w y, _, by positivity, d.add hf.abs, fun y => add_nonneg (e y) (abs_nonneg _), fun x => ?_⟩
  --> x : Cf;  y : Space  ⊢ (C * ∏ k ∈ univ.erase i, w (x k)) * w y ≤ (C * ∏ k ∈ univ.erase i, D) * w y
  · gcongr with j; /-> ⊢ 0 ≤ w y -/ exacts [e _, fun _ _ => e _, (le_abs_self _).trans (k _)]
  --> x : Cf
  --> ⊢ |f (x i) * ∫ (y : Space), F (update x i y)| ≤ (C * ∫ (y : Space), w y) * ∏ k, (w (x k) + |f (x k)|)
  have := norm_integral_le_of_norm_le (d.cm _).i (ae_of_all _ (h' x))
  --> this : ‖∫ (x_1 : Space), F (update x i x_1)‖ ≤ ∫ (x_1 : Space), (C * ∏ k ∈ univ.erase i, w (x k)) * w x_1
  rw [integral_const_mul, Real.norm_eq_abs] at this
  --> this : |∫ (x_1 : Space), F (update x i x_1)| ≤ (C * ∏ k ∈ univ.erase i, w (x k)) * ∫ (a : Space), w a
  grw [abs_mul, this, ← mul_prod_erase univ _ (mem_univ i)]
  --> ⊢ |f (x i)| * ((C * ∏ k ∈ univ.erase i, w (x k)) * ∫ (a : Space), w a) ≤ (C * ∫ (y : Space), w y) * ((w (x i) + |f (x i)|) * ∏ x_1 ∈ univ.erase i, (w (x x_1) + |f (x x_1)|))
  refine le_trans (b := (C * ∫ y, w y) * (|f (x i)| * ∏ k ∈ univ.erase i, w (x k))) (le_of_eq (by ring)) ?_
  --> ⊢ (C * ∫ (y : Space), w y) * (|f (x i)| * ∏ k ∈ univ.erase i, w (x k)) ≤ …
  exact mul_le_mul_of_nonneg_left (mul_le_mul (by simp [e]) (prod_le_prod (fun _ _ => e _) (by simp)) (prod_nonneg fun _ _ => e _) (add_nonneg (e _) (abs_nonneg _))) (by positivity)
lemma sle2 (a : Env F) (b : Env G) (n : i ≠ j) (h : ∀ x, ∫ y, F (up2 x i j y) ≤ ∫ y, G (up2 x i j y)) : ∫ x, F x ≤ ∫ x, G x := by
  rw [← (slice0 a.bi.i j).2, ← (slice0 b.bi.i j).2]
  --> ⊢ ∫ (x : Cf), om (x j) * ∫ (y : Space), F (update x j y) ≤ ∫ (x : Cf), om (x j) * ∫ (y : Space), G (update x j y)
  refine sle (slice0 a.bi.i j).1 (slice0 b.bi.i j).1 i fun x => ?_
  --> x : Fin 6 → Space
  --> ⊢ ∫ (y : Space), om (update x i y j) * ∫ (y_1 : Space), F (update (update x i y) j y_1) ≤ ∫ (y : Space), om (update x i y j) * ∫ (y_1 : Space), G (update (update x i y) j y_1)
  simp only [update_of_ne n.symm, integral_const_mul]
  --> ⊢ om (x j) * ∫ (a : Space) (y : Space), F (update (update x i a) j y) ≤ om (x j) * ∫ (a : Space) (y : Space), G (update (update x i a) j y)
  exact mul_le_mul_of_nonneg_left (((integral_prod _ (a.s2 x n).i).symm.trans_le (h x)).trans_eq (integral_prod _ (b.s2 x n).i)) (om0 _)
end
def ES : Submodule ℝ (Cf → ℝ) where
  carrier := {f | Env f}
  add_mem' := Env.add
  zero_mem' := Env.cpt continuous_const .zero
  smul_mem' c _ h := (BC.const c).env h
lemma en (f : ES) : Env f.1 := f.2
def EB : BF ES := let i : ES →ₗ[ℝ] LS Cf := ⟨⟨fun f => (en f).bi.v, fun _ _ => rfl⟩, fun _ _ => rfl⟩; ip.compl₁₂ i i
lemma EB_ap (f g) : EB f g = ∫ x, f.1 x * g.1 x := ip_ap _ _
def sl1 (F : ES) (x : Cf) (i : Fin 6) : L1 := ((en F).s1 x i).v
def sl2 (F : ES) (x : Cf) {i j : Fin 6} (n : i ≠ j) : L2 := ((en F).s2 x n).v
def EE (i : Fin 6) (f g : L1) : ES →ₗ[ℝ] ES where
  toFun F := ⟨fun x => f.1 (x i) * ip g (sl1 F x i), ((((bi g).bc.comp (continuous_apply i)).env (en F)).op (bi f) i).cg fun x => by simp [ip_ap, sl1]⟩
  map_add' F G := by ext x; show _ * ip g (sl1 F x i + sl1 G x i) = _; /-> x : Cf  ⊢ ↑f (x i) * (ip g) (sl1 F x i + sl1 G x i) = ↑(⟨fun x => ↑f (x i) * (ip g) (sl1 F x i), ⋯⟩ + ⟨fun x => ↑f (x i) * (ip g) (sl1 G x i), ⋯⟩) x -/ simp [mul_add]
  map_smul' c F := by ext x; show _ * ip g (c • sl1 F x i) = _; /-> x : Cf  ⊢ ↑f (x i) * (ip g) (c • sl1 F x i) = ↑((RingHom.id ℝ) c • ⟨fun x => ↑f (x i) * (ip g) (sl1 F x i), ⋯⟩) x -/ simp [mul_left_comm]
lemma EE_ap (i f g F x) : (EE i f g F).1 x = f.1 (x i) * ip g (sl1 F x i) := rfl
lemma EE_sl (i f g F x) : sl1 (EE i f g F) x i = ip g (sl1 F x i) • f := by ext y; /-> y : Space  ⊢ ↑(sl1 ((EE i f g) F) x i) y = ↑((ip g) (sl1 F x i) • f) y -/ simp [sl1, EE_ap, mul_comm]
lemma EE2 {i j} (n : i ≠ j) (a b c d F x) : (EE i a b (EE j c d F)).1 x = a.1 (x i) * c.1 (x j) * ip (tp b d) (sl2 F x n) := by
  rw [ip_ap, Measure.volume_eq_prod, integral_prod _ ((bi (tp b d)).mul (bi (sl2 F x n))).i]
  --> ⊢ ↑((EE i a b) ((EE j c d) F)) x = ↑a (x i) * ↑c (x j) * ∫ (x_1 : Space) (y : Space), ↑((tp b) d) (x_1, y) * ↑(sl2 F x n) (x_1, y)
  simp only [EE_ap, ip_ap, sl1, sl2, BI.v_ap, tp_ap, up2, update_of_ne n.symm, ← integral_const_mul]
  --> ⊢ ∫ (a_1 : Space) (a_2 : Space), ↑a (x i) * (↑b a_1 * (↑c (x j) * (↑d a_2 * ↑F (update (update x i a_1) j a_2)))) = ∫ (a_1 : Space) (a_2 : Space), ↑a (x i) * ↑c (x j) * (↑b a_1 * ↑d a_2 * ↑F (update (update x i a_1) j a_2))
  congr 1; ext; /-> x✝ : Space  ⊢ ∫ (a_1 : Space), ↑a (x i) * (↑b x✝ * (↑c (x j) * (↑d a_1 * ↑F (update (update x i x✝) j a_1)))) = ∫ (a_1 : Space), ↑a (x i) * ↑c (x j) * (↑b x✝ * ↑d a_1 * ↑F (update (update x i x✝) j a_1)) -/ ir
def PP (i j : Fin 6) : ES →ₗ[ℝ] ES := ⟨⟨fun F => ⟨fun x => F.1 (x ∘ Equiv.swap i j), (en F).c.comp (by fun_prop), by
  --> ⊢ ∃ C w, 0 ≤ C ∧ BI w ∧ (∀ (y : Space), 0 ≤ w y) ∧ ∀ (x : Cf), |↑F (x ∘ ⇑(Equiv.swap i j))| ≤ C * ∏ k, w (x k)
  obtain ⟨C, w, c, d, e, h⟩ := (en F).b
  --> C : ℝ;  w : Space → ℝ;  c : 0 ≤ C;  d : BI w;  e : ∀ (y : Space), 0 ≤ w y
  --> h : ∀ (x : Cf), |↑F x| ≤ C * ∏ k, w (x k)
  exact ⟨C, w, c, d, e, fun x => (h _).trans_eq (congrArg _ (Equiv.prod_comp (Equiv.swap i j) fun k => w (x k)))⟩⟩, fun _ _ => rfl⟩, fun _ _ => rfl⟩
lemma PP_ap (i j F x) : (PP i j F).1 x = F.1 (x ∘ Equiv.swap i j) := rfl
lemma EBle (a b : ES) {G} (h : Integrable G) (i) (l : ∀ x, ip (sl1 a x i) (sl1 b x i) ≤ ∫ y, G (update x i y)) : EB a b ≤ ∫ x, G x := by
  rw [EB_ap]; /-> ⊢ ∫ (x : Cf), ↑a x * ↑b x ≤ ∫ (x : Fin 6 → Space), G x -/ exact sle ((en a).mul (en b)).bi.i h i fun x => (ip_ap _ _).symm.trans_le (l x)
lemma ops {M φ} (o : ON ip M φ) : Ops EB M (fun i p q => EE i (φ p) (φ q)) PP where
  pos := ⟨fun _ _ => ipP.s _ _, fun _ => ipP.p _⟩
  adj i p q f g := by
    --> ⊢ (EB ((EE i (φ p) (φ q)) f)) g = (EB f) ((EE i (φ q) (φ p)) g)
    apply le_antisymm <;> refine (EBle _ _ ((en _).mul (en _)).bi.i i fun x => le_trans (le_of_eq ?_) (ip_ap (sl1 _ x i) (sl1 _ x i)).le).trans (EB_ap _ _).ge <;>
      simp [EE_sl, ipP.s (sl1 _ _ _), mul_comm]
  mul i p q hq r hr s f := by ext x; rw [EE_ap, EE_sl, map_smul, o q hq r hr]; /-> x : Cf  ⊢ (↑(φ p) (x i) * (ip (φ s)) (sl1 f x i) • if q = r then 1 else 0) = ↑(if q = r then (EE i (φ p) (φ s)) f else 0) x -/ split_ifs <;> simp [EE_ap]
  com i j n p q r s f := by
    --> ⊢ (EE i (φ p) (φ q)) ((EE j (φ r) (φ s)) f) = (EE j (φ r) (φ s)) ((EE i (φ p) (φ q)) f)
    ext x; rw [EE2 n, EE2 n.symm, ip_ap, ip_ap, iswap]; /-> x : Cf  ⊢ ↑(φ p) (x i) * ↑(φ r) (x j) * ∫ (x_1 : Space × Space), ↑((tp (φ q)) (φ s)) (x_1.2, x_1.1) * ↑(sl2 f x n) (x_1.2, x_1.1) = ↑(φ r) (x j) * ↑(φ p) (x i) * ∫ (x_1 : Space × Space), ↑((tp (φ s)) (φ q)) x_1 * ↑(sl2 f x ⋯) x_1 -/ simp [sl2, up2, update_comm n, mul_comm]
  ex i j n p q r s f := by
    --> ⊢ (EE i (φ p) (φ q)) ((EE j (φ r) (φ s)) ((PP i j) f)) = (EE i (φ p) (φ s)) ((EE j (φ r) (φ q)) f)
    ext x; rw [EE2 n, EE2 n, ip_ap, ip_ap, iswap]; congr 2; ext y; simp only [sl2, BI.v_ap, PP_ap, tp_ap]; congr 1; /-> x : Cf;  y : Space × Space  ⊢ ↑(φ q) y.2 * ↑(φ s) y.1 = ↑(φ s) y.1 * ↑(φ q) y.2 -/ ring
    --> x : Cf;  y : Space × Space  ⊢ ↑f (up2 x i j (y.2, y.1) ∘ ⇑(Equiv.swap i j)) = ↑f (up2 x i j y)
    refine congrArg f.1 ?_; funext k; simp only [up2, comp, update_apply]; /-> k : Fin 6  ⊢ (if (Equiv.swap i j) k = j then y.1 else if (Equiv.swap i j) k = i then y.2 else x ((Equiv.swap i j) k)) = if k = j then y.2 else if k = i then y.1 else x k -/ grind
  pe i j k p q f := by
    --> ⊢ (PP i j) ((EE k (φ p) (φ q)) f) = (EE ((Equiv.swap i j) k) (φ p) (φ q)) ((PP i j) f)
    ext x; simp only [PP_ap, EE_ap, ip_ap, sl1, BI.v_ap, update_comp_equiv]; /-> x : Cf  ⊢ ↑(φ p) ((x ∘ ⇑(Equiv.swap i j)) k) * ∫ (x_1 : Space), ↑(φ q) x_1 * ↑f (update (x ∘ ⇑(Equiv.swap i j)) k x_1) = ↑(φ p) (x ((Equiv.swap i j) k)) * ∫ (x_1 : Space), ↑(φ q) x_1 * ↑f (update (x ∘ ⇑(Equiv.swap i j)) ((Equiv.symm (Equiv.swap i j)) ((Equiv.swap i j) k)) x_1) -/ simp
  pa i j f g := by
    --> ⊢ (EB ((PP i j) f)) g = (EB f) ((PP i j) g)
    rw [EB_ap, EB_ap, ← (volume_measurePreserving_piCongrLeft (fun _ => Space) (Equiv.swap i j)).symm.integral_comp']
    --> ⊢ ∫ (x : Fin 6 → Space), ↑((PP i j) f) ((MeasurableEquiv.piCongrLeft (fun x => Space) (Equiv.swap i j)).symm x) * ↑g ((MeasurableEquiv.piCongrLeft (fun x => Space) (Equiv.swap i j)).symm x) = ∫ (x : Cf), ↑f x * ↑((PP i j) g) x
    congr 1; ext x; show f.1 ((x ∘ Equiv.swap i j) ∘ Equiv.swap i j) * g.1 (x ∘ Equiv.swap i j) = _; /-> x : Fin 6 → Space  ⊢ ↑f ((x ∘ ⇑(Equiv.swap i j)) ∘ ⇑(Equiv.swap i j)) * ↑g (x ∘ ⇑(Equiv.swap i j)) = ↑f x * ↑((PP i j) g) x -/ simp [PP_ap, comp_def]
  ps i j := by ext f x; /-> f : ↥ES;  x : Cf  ⊢ ↑((PP i j) f) x = ↑((PP j i) f) x -/ simp only [PP_ap, Equiv.swap_comm]
  pp i j f := by ext x; /-> x : Cf  ⊢ ↑((PP i j) ((PP i j) f)) x = ↑f x -/ simp [PP_ap, comp_def]
  p3 i a b _ _ _ f := by ext x; simp only [PP_ap]; refine congrArg f.1 ?_; funext k; simp only [comp]; congr 1; /-> x : Cf;  k : Fin 6  ⊢ (Equiv.swap i a) ((Equiv.swap i b) k) = (Equiv.swap i b) ((Equiv.swap a b) k) -/ grind
def KI (ψ : Cf → ℝ) (i : Fin 6) := ∫ x, ∑ k, dv (Pi.single i (ee k)) ψ x ^ 2
lemma dv_up {ψ : Cf → ℝ} (s : Sm ψ) (x i v y) : dv v (fun y => ψ (update x i y)) y = dv (Pi.single i v) ψ (update x i y) := by
  refine (dv_line (s.comp (contDiff_update _ x i)) v y).unique ?_
  --> ⊢ HasDerivAt (fun t => (ψ ∘ update x i) (y + t • v)) (dv (Pi.single i v) ψ (update x i y)) 0
  have this (t : ℝ) : update x i (y + t • v) = update x i y + t • (Pi.single i v : Cf) := by funext k; /-> k : Fin 6  ⊢ update x i (y + t • v) k = (update x i y + t • Pi.single i v) k -/ by_cases h : k = i <;> simp [h]
  simpa only [comp, this] using dv_line s (Pi.single i v) (update x i y)
lemma dvE {ψ : Cf → ℝ} (s : Sm ψ) (c : HasCompactSupport ψ) (v) : Env (dv v ψ) := .cpt (dv_c s v) (c.fderiv_apply ℝ v)
lemma OneB.lift {κ V M φ h1 ε} {hV : BC V} (h : OneB κ hV M φ h1 ε) (ψ : ES) (s : Sm ψ.1) (c : HasCompactSupport ψ.1) (i) :
    (sm p M, sm q M, h1 p q * EB ψ (EE i (io (φ p)) (io (φ q)) ψ)) + ε * EB ψ ψ ≤ κ * KI ψ.1 i + ∫ x, V (x i) * ψ.1 x ^ 2 := by
  have a := (BI.sum univ fun k => (dvE s c (Pi.single i (ee k))).bi.sq).cm κ
  --> a : BI fun x => κ * ∑ i_1, dv (Pi.single i (ee i_1)) (↑ψ) x ^ 2
  have b := (hV.comp (continuous_apply i)).bi (en ψ).bi.sq
  --> b : BI fun x => V (x i) * ↑ψ x ^ 2
  rw [KI, ← integral_const_mul, ← integral_add a.i b.i]
  --> ⊢ … ≤ ∫ (a : Cf), κ * ∑ i_1, dv (Pi.single i (ee i_1)) (↑ψ) a ^ 2 + V (a i) * ↑ψ a ^ 2
  refine le_trans (by simp) (EBle ψ ((sm p M, sm q M, h1 p q • EE i (io (φ p)) (io (φ q)) ψ) + ε • ψ) (a.add b).i i fun x => ?_)
  --> x : Cf
  --> ⊢ (ip (sl1 ψ x i)) (sl1 (∑ p ∈ range M, ∑ q ∈ range M, h1 p q • (EE i (io (φ p)) (io (φ q))) ψ + ε • ψ) x i) ≤ ∫ (y : Space), κ * ∑ i_1, dv (Pi.single i (ee i_1)) (↑ψ) (update x i y) ^ 2 + V (update x i y i) * ↑ψ (update x i y) ^ 2
  let f : NS := ⟨fun y => ψ.1 (update x i y), s.comp (contDiff_update _ x i), (en ψ).s1 x i, fun k => ((dvE s c _).s1 x i).cg (dv_up s x i _)⟩
  refine le_trans (le_of_eq ?_) ((h f).trans_eq (by simp [hq_int, f, dv_up s]))
  --> ⊢ … = (qf M h1 fun p => (np (φ p)) f) + ε * (np f) f
  let T : ES →ₗ[ℝ] L1 := ⟨⟨(sl1 · x i), fun _ _ => rfl⟩, fun _ _ => rfl⟩
  have t (a b) : T (EE i a b ψ) = ip b (io f) • a := EE_sl _ _ _ _ _
  show ip (io f) (T _) = _
  --> ⊢ (ip (io f)) (T …) = …
  simp only [map_add, map_sum, map_smul, t, smul_eq_mul, qf, np_io, ipP.s (io f) (io (φ _))]; congr 1; /-> ⊢ ∑ x ∈ range M, ∑ x_1 ∈ range M, h1 x x_1 * ((ip (io (φ x_1))) (io f) * (ip (io (φ x))) (io f)) = ∑ i ∈ range M, ∑ j ∈ range M, (ip (io (φ i))) (io f) * h1 i j * (ip (io (φ j))) (io f) -/ scr
lemma BC.rij {u : ℝ → ℝ} (h : BC u) (i j : Fin 6) : BC fun x : Cf => u ‖x i - x j‖ := h.comp (by fun_prop)
lemma TwoB.lift {M φ Y w} (h : TwoB 2 M φ Y w) (hw : BC w) (ψ : ES) {i j} (n : i ≠ j) :
    s4 M (fun p q r s => Y p q r s * EB ψ (EE i (φ p) (φ r) (EE j (φ q) (φ s) ψ))) ≤ ∫ x, w ‖x i - x j‖ * ψ.1 x ^ 2 := by
  let G := sm p M, sm q M, sm r M, sm s M, Y p q r s • EE i (φ p) (φ r) (EE j (φ q) (φ s) ψ)
  refine le_trans (b := EB ψ G) (by simp [G, s4]) ?_
  --> ⊢ (EB ψ) G ≤ ∫ (x : Cf), w ‖x i - x j‖ * ↑ψ x ^ 2
  rw [EB_ap]; refine sle2 ((en ψ).mul (en G)) ((hw.rij i j).env (((en ψ).mul (en ψ)).cg fun _ => sq _)) n fun x => ?_
  --> x : Cf
  --> ⊢ ∫ (y : Space × Space), ↑ψ (up2 x i j y) * ↑G (up2 x i j y) ≤ ∫ (y : Space × Space), w ‖up2 x i j y i - up2 x i j y j‖ * ↑ψ (up2 x i j y) ^ 2
  refine le_trans (le_of_eq ?_) ((h (sl2 ψ x n) (.inl rfl)).trans_eq (by simp [sl2, up2i n]))
  --> ⊢ … = s4 M fun p q r s => Y p q r s * ((ip ((tp (φ p)) (φ q))) (sl2 ψ x n) * (ip ((tp (φ r)) (φ s))) (sl2 ψ x n))
  let T : ES →ₗ[ℝ] L2 := ⟨⟨(sl2 · x n), fun _ _ => rfl⟩, fun _ _ => rfl⟩
  have t (a b c d) : T (EE i a b (EE j c d ψ)) = ip (tp b d) (sl2 ψ x n) • tp a c := by
    ext y; /-> y : Space × Space  ⊢ ↑(T ((EE i a b) ((EE j c d) ψ))) y = ↑((ip ((tp b) d)) (sl2 ψ x n) • (tp a) c) y -/ simp [T, sl2, EE2 n, up2i n, mul_comm]
  refine (ip_ap (sl2 ψ x n) (T G)).symm.trans ?_
  --> ⊢ (ip (sl2 ψ x n)) (T G) = …
  simp only [G, map_sum, map_smul, t, smul_eq_mul, s4, ipP.s (sl2 ψ x n) (tp _ _)]; /-> ⊢ ∑ x_1 ∈ range M, ∑ x_2 ∈ range M, ∑ x_3 ∈ range M, ∑ x_4 ∈ range M, Y x_1 x_2 x_3 x_4 * ((ip ((tp (φ x_3)) (φ x_4))) (sl2 ψ x n) * (ip ((tp (φ x_1)) (φ x_2))) (sl2 ψ x n)) = ∑ x_1 ∈ range M, ∑ x_2 ∈ range M, ∑ x_3 ∈ range M, ∑ x_4 ∈ range M, Y x_1 x_2 x_3 x_4 * ((ip ((tp (φ x_1)) (φ x_2))) (sl2 ψ x n) * (ip ((tp (φ x_3)) (φ x_4))) (sl2 ψ x n)) -/ scr
section
variable {X : Type} [NormedAddCommGroup X] [NormedSpace ℝ X] [FiniteDimensional ℝ X] [MeasureSpace X] [BorelSpace X] [(volume : Measure X).IsAddHaarMeasure]
lemma ibp {f g : X → ℝ} (a : Sm f) (b : Sm g) (v) (h1 : BI f) (h2 : BI g) (h3 : BI (dv v f)) (h4 : BI (dv v g)) : ∫ x, f x * dv v g x = - ∫ x, dv v f x * g x :=
  integral_mul_fderiv_eq_neg_fderiv_mul_of_integrable (h3.mul h2).i (h1.mul h4).i (h1.mul h2).i (fun x _ => sdiff' a x) fun x _ => sdiff' b x
variable (l : X →L[ℝ] Space) (e : Fin 3 → X) (he : ∀ k, l (e k) = ee k) (R : Space) {ψ : X → ℝ} (s : Sm ψ) (c : HasCompactSupport ψ)
include he
lemma aepos : ∀ᵐ x : X, 0 < ‖l x - R‖ := by
  have : (volume : Measure X) (AffineSubspace.comap l.toLinearMap.toAffineMap (affineSpan ℝ {R})) = 0 := Measure.addHaar_affineSubspace _ _ fun h => by
    --> h : AffineSubspace.comap (↑l).toAffineMap (affineSpan ℝ {R}) = ⊤  ⊢ False
    have k (x : X) : l x = R := by have := AffineSubspace.mem_top ℝ X x; rw [← h] at this; /-> this : x ∈ AffineSubspace.comap (↑l).toAffineMap (affineSpan ℝ {R}) -/ simpa using this
    have := (k (e 0)).trans (k 0).symm; /-> this : l (e 0) = l 0 -/ simp [he, ee] at this
  rw [ae_iff]; /-> ⊢ volume {a | ¬0 < ‖l a - R‖} = 0 -/ exact measure_mono_null (fun x => by simp [sub_eq_zero]) this
include s c
lemma hardy0 {t : ℝ} (ht : 0 < t) : ∫ x, (‖l x - R‖^2 + t)⁻¹ * ψ x ^ 2 ≤ 4 * ∫ x, ∑ k, dv (e k) ψ x ^ 2 := by
  let D := fun x => ∑ k, (l x k - R k)^2 + t
  have D0 (x) : 0 < D x := by positivity
  have sl (k : Fin 3) : Sm fun x => l x k := ((EuclideanSpace.proj k).comp l).contDiff
  let F := fun k x => (l x k - R k) / D x
  have sD : Sm D := (ContDiff.sum fun k _ => ((sl k).sub contDiff_const).pow 2).add contDiff_const
  have sF (k) : Sm (F k) := ((sl k).sub contDiff_const).div sD fun x => (D0 x).ne'
  have dF (k x) : dv (e k) (F k) x = (D x)⁻¹ - 2 * F k x ^ 2 := by
    have a (j) : HasDerivAt (fun t : ℝ => l (x + t • e k) j - R j) (if j = k then 1 else 0) 0 := by
      by_cases h : j = k <;> simp [he, ee, h, hasDerivAt_const, (hasDerivAt_id' (0:ℝ)).const_add _]
    refine ((dv_line (sF k) _ x).unique ((a k).fun_div ((HasDerivAt.fun_sum fun j _ => (a j).fun_pow 2).add_const t) (D0 _).ne')).trans ?_
    --> ⊢ ((if k = k then 1 else 0) * D (x + 0 • e k) - ((l (x + 0 • e k)).ofLp k - R.ofLp k) * ∑ i, ↑2 * ((l (x + 0 • e k)).ofLp i - R.ofLp i) ^ (2 - 1) * if i = k then 1 else 0) / D (x + 0 • e k) ^ 2 = (D x)⁻¹ - 2 * F k x ^ 2
    simp [F, D]; /-> ⊢ (∑ x_1, ((l x).ofLp x_1 - R.ofLp x_1) ^ 2 + t - ((l x).ofLp k - R.ofLp k) * (2 * ((l x).ofLp k - R.ofLp k))) / (∑ x_1, ((l x).ofLp x_1 - R.ofLp x_1) ^ 2 + t) ^ 2 = (∑ x_1, ((l x).ofLp x_1 - R.ofLp x_1) ^ 2 + t)⁻¹ - 2 * (((l x).ofLp k - R.ofLp k) / (∑ x_1, ((l x).ofLp x_1 - R.ofLp x_1) ^ 2 + t)) ^ 2 -/ field_simp
  have B {g : X → ℝ} (h : Continuous g) : BI fun x => g x * (ψ x * ψ x) := .cpt (h.mul (s.mul s).continuous) c.mul_left.mul_left
  have bd (k) : BI (dv (e k) ψ) := .cpt (dv_c s _) (c.fderiv_apply ℝ _)
  have k1 (k) : BI fun x => F k x * dv (e k) (fun x => ψ x * ψ x) x := .cpt ((sF k).continuous.mul (dv_c (s.mul s) _)) (HasCompactSupport.mul_left (c.mul_left.fderiv_apply ℝ _))
  have k2 (k) := B (dv_c (sF k) (e k))
  --> k2 : ∀ (k : Fin 3), BI fun x => dv (e k) (F k) x * (ψ x * ψ x)
  have k3 : ∫ x, ∑ k, (F k x * dv (e k) (fun x => ψ x * ψ x) x + dv (e k) (F k) x * (ψ x * ψ x)) = 0 := by
    rw [isum _ fun k => (k1 k).add (k2 k)]; refine sum_eq_zero fun k _ => ?_
    --> k : Fin 3;  x✝ : k ∈ univ
    --> ⊢ ∫ (x : X), F k x * dv (e k) (fun x => ψ x * ψ x) x + dv (e k) (F k) x * (ψ x * ψ x) = 0
    rw [integral_add (k1 k).i (k2 k).i, add_eq_zero_iff_eq_neg]
    --> ⊢ ∫ (a : X), F k a * dv (e k) (fun x => ψ x * ψ x) a = -∫ (a : X), dv (e k) (F k) a * (ψ a * ψ a)
    exact integral_mul_fderiv_eq_neg_fderiv_mul_of_integrable (k2 k).i (k1 k).i (B (sF k).continuous).i (fun x _ => sdiff' (sF k) x) fun x _ => sdiff' (s.mul s) x
  have b1 := (BI.sum univ fun k => (bd k).sq).cm 4; have b2 := (BI.sum univ fun k => (k1 k).add (k2 k)).cm 2
  --> b1 : BI fun x => 4 * ∑ i, dv (e i) ψ x ^ 2
  --> b2 : BI fun x => 2 * ∑ i, (F i x * dv (e i) (fun x => ψ x * ψ x) x + dv (e i) (F i) x * (ψ x * ψ x))
  refine (integral_mono_of_nonneg (ae_of_all _ fun x => by positivity) (b1.add b2).i (ae_of_all _ fun x => ?_)).trans_eq (by rw [integral_add b1.i b2.i, integral_const_mul, integral_const_mul, k3]; /-> ⊢ (4 * ∫ (a : X), ∑ i, dv (e i) ψ a ^ 2) + 2 * 0 = 4 * ∫ (x : X), ∑ k, dv (e k) ψ x ^ 2 -/ ring)
  --> x : X
  --> ⊢ (‖l x - R‖ ^ 2 + t)⁻¹ * ψ x ^ 2 ≤ (fun x => 4 * ∑ i, dv (e i) ψ x ^ 2 + 2 * ∑ i, (F i x * dv (e i) (fun x => ψ x * ψ x) x + dv (e i) (F i) x * (ψ x * ψ x))) x
  have : ∑ k, F k x ^ 2 ≤ (D x)⁻¹ := by
    simp only [F, div_pow, ← sum_div]; have := D0 x; field_simp; /-> this : 0 < D x  ⊢ ∑ x_1, ((l x).ofLp x_1 - R.ofLp x_1) ^ 2 ≤ D x -/ simp [D, ht.le]
  have := mul_le_mul_of_nonneg_right this (sq_nonneg (ψ x))
  --> this : (∑ k, F k x ^ 2) * ψ x ^ 2 ≤ (D x)⁻¹ * ψ x ^ 2
  have q (k) := sq_nonneg (2 * dv (e k) ψ x + F k x * ψ x)
  --> q : ∀ (k : Fin 3), 0 ≤ (2 * dv (e k) ψ x + F k x * ψ x) ^ 2
  dsimp only; rw [show ‖l x - R‖^2 + t = D x by simp [nsq, D]]
  --> ⊢ (D x)⁻¹ * ψ x ^ 2 ≤ …
  simp only [dF, dv_mul s s, Fin.sum_univ_three] at this ⊢
  --> this : (F 0 x ^ 2 + F 1 x ^ 2 + F 2 x ^ 2) * ψ x ^ 2 ≤ (D x)⁻¹ * ψ x ^ 2
  --> ⊢ (D x)⁻¹ * ψ x ^ 2 ≤ 4 * (dv (e 0) ψ x ^ 2 + dv (e 1) ψ x ^ 2 + dv (e 2) ψ x ^ 2) + 2 * (F 0 x * (dv (e 0) ψ x * ψ x + ψ x * dv (e 0) ψ x) + ((D x)⁻¹ - 2 * F 0 x ^ 2) * (ψ x * ψ x) + (F 1 x * (dv (e 1) ψ x * ψ x + ψ x * dv (e 1) ψ x) + ((D x)⁻¹ - 2 * F 1 x ^ 2) * (ψ x * ψ x)) + (F 2 x * (dv (e 2) ψ x * ψ x + ψ x * dv (e 2) ψ x) + ((D x)⁻¹ - 2 * F 2 x ^ 2) * (ψ x * ψ x)))
  linarith [q 0, q 1, q 2]
def UpB (u : ℝ → ℝ) (γ : ℝ) := BC u ∧ 0 ≤ γ ∧ ∀ r > 0, r⁻¹ ≤ u r + γ * r⁻¹ ^ 2
def LoB (u : ℝ → ℝ) := BC u ∧ ∀ r > 0, u r ≤ r⁻¹
lemma hardy : Integrable (fun x => ‖l x - R‖⁻¹ ^ 2 * ψ x ^ 2) ∧ ∫ x, ‖l x - R‖⁻¹ ^ 2 * ψ x ^ 2 ≤ 4 * ∫ x, ∑ k, dv (e k) ψ x ^ 2 := by
  have cs := s.continuous
  --> cs : Continuous[PseudoMetricSpace.toUniformSpace.toTopologicalSpace, _] ψ
  have m : AEStronglyMeasurable (fun x => ‖l x - R‖⁻¹ ^ 2 * ψ x ^ 2) volume := Measurable.aestronglyMeasurable (by fun_prop)
  let G := fun (n : ℕ) x => (‖l x - R‖^2 + 1 / (n+1))⁻¹ * ψ x ^ 2
  have i (n) : Integrable (G n) := by
    simp only [G, sq (ψ _)]; /-> ⊢ Integrable (fun x => (‖l x - R‖ ^ 2 + 1 / (↑n + 1))⁻¹ * (ψ x * ψ x)) volume -/ exact (BI.cpt (by fun_prop (disch := intro; positivity)) c.mul_left.mul_left).i
  have p : 0 ≤ᵐ[volume] fun x => ‖l x - R‖⁻¹ ^ 2 * ψ x ^ 2 := ae_of_all _ fun x => by positivity
  have k : ∫⁻ x, ENNReal.ofReal (‖l x - R‖⁻¹ ^ 2 * ψ x ^ 2) ≤ ENNReal.ofReal (4 * ∫ x, ∑ k, dv (e k) ψ x ^ 2) := by
    refine le_trans (lintegral_mono_ae ?_) ((lintegral_liminf_le' (u := atTop) fun n => (i n).aemeasurable.ennreal_ofReal).trans (liminf_le_of_frequently_le' (.of_forall fun n => ?_)))
    --> ⊢ ∀ᵐ (a : X), ENNReal.ofReal (‖l a - R‖⁻¹ ^ 2 * ψ a ^ 2) ≤ liminf (fun i => ENNReal.ofReal (G i a)) atTop
    · filter_upwards [aepos l e he R] with x h
      --> x : X;  h : 0 < ‖l x - R‖
      --> ⊢ ENNReal.ofReal (‖l x - R‖⁻¹ ^ 2 * ψ x ^ 2) ≤ liminf (fun i => ENNReal.ofReal (G i x)) atTop
      refine (ENNReal.tendsto_ofReal ?_).liminf_eq.ge
      --> ⊢ Tendsto (fun i => G i x) atTop (𝓝 (‖l x - R‖⁻¹ ^ 2 * ψ x ^ 2))
      simpa [G] using (((tendsto_one_div_add_atTop_nhds_zero_nat (𝕜 := ℝ)).const_add (‖l x - R‖^2)).inv₀ (by positivity)).mul_const (ψ x ^ 2)
    --> n : ℕ  ⊢ ∫⁻ (a : X), ENNReal.ofReal (G n a) ≤ ENNReal.ofReal (4 * ∫ (x : X), ∑ k, dv (e k) ψ x ^ 2)
    · rw [← ofReal_integral_eq_lintegral_ofReal (i n) (ae_of_all _ fun x => by positivity)]
      --> ⊢ ENNReal.ofReal (∫ (x : X), G n x) ≤ ENNReal.ofReal (4 * ∫ (x : X), ∑ k, dv (e k) ψ x ^ 2)
      exact ENNReal.ofReal_le_ofReal (hardy0 l e he R s c (by positivity))
  refine ⟨⟨m, (hasFiniteIntegral_iff_ofReal p).2 (k.trans_lt ENNReal.ofReal_lt_top)⟩, ?_⟩
  --> ⊢ ∫ (x : X), ‖l x - R‖⁻¹ ^ 2 * ψ x ^ 2 ≤ 4 * ∫ (x : X), ∑ k, dv (e k) ψ x ^ 2
  rw [integral_eq_lintegral_of_nonneg_ae p m]; /-> ⊢ (∫⁻ (a : X), ENNReal.ofReal (‖l a - R‖⁻¹ ^ 2 * ψ a ^ 2)).toReal ≤ 4 * ∫ (x : X), ∑ k, dv (e k) ψ x ^ 2 -/ exact ENNReal.toReal_le_of_le_ofReal (by positivity) k
structure Coul (r ψ : X → ℝ) (K : ℝ) : Prop where
  i : Integrable fun x => (r x)⁻¹ * ψ x ^ 2
  u : ∀ {u γ}, UpB u γ → ∫ x, (r x)⁻¹ * ψ x ^ 2 ≤ (∫ x, u (r x) * ψ x ^ 2) + 4 * γ * K
  l : ∀ {u}, LoB u → ∫ x, u (r x) * ψ x ^ 2 ≤ ∫ x, (r x)⁻¹ * ψ x ^ 2
lemma coul : Coul (fun x => ‖l x - R‖) ψ (∫ x, ∑ k, dv (e k) ψ x ^ 2) := by
  have cs := s.continuous
  --> cs : Continuous[PseudoMetricSpace.toUniformSpace.toTopologicalSpace, _] ψ
  obtain ⟨a, b⟩ := hardy l e he R s c
  --> a : Integrable (fun x => ‖l x - R‖⁻¹ ^ 2 * ψ x ^ 2) volume
  --> b : ∫ (x : X), ‖l x - R‖⁻¹ ^ 2 * ψ x ^ 2 ≤ 4 * ∫ (x : X), ∑ k, dv (e k) ψ x ^ 2
  have B := (BI.cpt cs c).sq
  --> B : BI fun x => ψ x ^ 2
  have C {u : ℝ → ℝ} (h : BC u) : Integrable fun x => u ‖l x - R‖ * ψ x ^ 2 := ((h.comp (by fun_prop)).bi B).i
  have i : Integrable fun x => ‖l x - R‖⁻¹ * ψ x ^ 2 := (a.add B.i).mono' (Measurable.aestronglyMeasurable (by fun_prop)) (ae_of_all _ fun x => by
    --> x : X  ⊢ ‖‖l x - R‖⁻¹ * ψ x ^ 2‖ ≤ ((fun x => ‖l x - R‖⁻¹ ^ 2 * ψ x ^ 2) + fun x => ψ x ^ 2) x
    rw [Real.norm_of_nonneg (by positivity), Pi.add_apply]; /-> ⊢ ‖l x - R‖⁻¹ * ψ x ^ 2 ≤ ‖l x - R‖⁻¹ ^ 2 * ψ x ^ 2 + ψ x ^ 2 -/ nlinarith [sq_nonneg ((‖l x - R‖⁻¹ - 1/2) * ψ x), sq_nonneg (ψ x)])
  refine ⟨i, fun {u γ} h => ?_, fun h => integral_mono_ae (C h.1) i ((aepos l e he R).mono fun x p => mul_le_mul_of_nonneg_right (h.2 _ p) (sq_nonneg _))⟩
  --> u : ℝ → ℝ;  γ : ℝ;  h : UpB u γ
  --> ⊢ ∫ (x : X), ‖l x - R‖⁻¹ * ψ x ^ 2 ≤ (∫ (x : X), u ‖l x - R‖ * ψ x ^ 2) + 4 * γ * ∫ (x : X), ∑ k, dv (e k) ψ x ^ 2
  refine (integral_mono_ae i ((C h.1).add (a.const_mul γ)) ((aepos l e he R).mono fun x p => ?_)).trans ?_
  --> x : X;  p : 0 < ‖l x - R‖
  --> ⊢ (fun x => ‖l x - R‖⁻¹ * ψ x ^ 2) x ≤ ((fun x => u ‖l x - R‖ * ψ x ^ 2) + fun x => γ * (‖l x - R‖⁻¹ ^ 2 * ψ x ^ 2)) x
  · simp only [Pi.add_apply]; /-> ⊢ ‖l x - R‖⁻¹ * ψ x ^ 2 ≤ u ‖l x - R‖ * ψ x ^ 2 + γ * (‖l x - R‖⁻¹ ^ 2 * ψ x ^ 2) -/ linarith [mul_le_mul_of_nonneg_right (h.2.2 _ p) (sq_nonneg (ψ x))]
  --> ⊢ ∫ (x : X), ((fun x => u ‖l x - R‖ * ψ x ^ 2) + fun x => γ * (‖l x - R‖⁻¹ ^ 2 * ψ x ^ 2)) x ≤ …
  rw [integral_add' (C h.1) (a.const_mul γ), integral_const_mul]; /-> ⊢ (∫ (a : X), u ‖l a - R‖ * ψ a ^ 2) + γ * ∫ (a : X), ‖l a - R‖⁻¹ ^ 2 * ψ a ^ 2 ≤ … -/ linarith [mul_le_mul_of_nonneg_left b h.2.1]
end
instance : (volume : Measure Cf).IsAddHaarMeasure := Measure.pi.isAddHaarMeasure _
def EN : ℝ := 8.5 / 2.507
lemma axn (a b) : ‖ax a - ax b‖ ^ 2 = (a - b)^2 := by simp [nsq, ax, Fin.sum_univ_three]
lemma nucE : nuclei = [(1, ax (-2.507)), (4, ax 0), (1, ax 2.507)] := rfl
lemma nucR : nuclearRepulsion nuclei = EN := by
  have this (a b) : ‖ax a - ax b‖ = |a - b| := by rw [← abs_norm, ← sq_eq_sq_iff_abs_eq_abs, axn]
  simp only [nucE, nuclearRepulsion, List.map, this]; /-> ⊢ [1 * 4 / |-2.507 - 0|, 1 * 1 / |-2.507 - 2.507|].sum + ([4 * 1 / |0 - 2.507|].sum + ([].sum + 0)) = EN -/ norm_num [EN]
def VN (a b : ℝ → ℝ) (x : Space) := (-4) * a ‖x - ax 0‖ + (-1) * b ‖x - ax 2.507‖ + (-1) * b ‖x - ax (-2.507)‖
lemma BC.rad {u : ℝ → ℝ} (h : BC u) (R : Space) : BC fun x => u ‖x - R‖ := h.comp (by fun_prop)
lemma VNb {a b} (h : BC a) (k : BC b) : BC (VN a b) := (((h.rad _).cm _).add ((k.rad _).cm _)).add ((k.rad _).cm _)
lemma nucS (x : Space) : (nuclei.map fun n => n.1 / ‖x - n.2‖).sum = - VN Inv.inv Inv.inv x := by
  simp only [nucE, List.map, List.sum_cons, List.sum_nil, VN]; /-> ⊢ 1 / ‖x - ax (-2.507)‖ + (4 / ‖x - ax 0‖ + (1 / ‖x - ax 2.507‖ + 0)) = -(-4 * ‖x - ax 0‖⁻¹ + -1 * ‖x - ax 2.507‖⁻¹ + -1 * ‖x - ax (-2.507)‖⁻¹) -/ ring
lemma nucI {X : Type} [NormedAddCommGroup X] [NormedSpace ℝ X] [FiniteDimensional ℝ X] [MeasureSpace X] [BorelSpace X] {l : X → Space} (c : Continuous l) {ψ K} (B : BI ψ) (h : ∀ R, Coul (fun x => ‖l x - R‖) ψ K) :
    Integrable (fun x => VN Inv.inv Inv.inv (l x) * ψ x ^ 2) ∧
    (∀ {a b α β}, UpB a α → UpB b β → (∫ x, VN a b (l x) * ψ x ^ 2) - (16 * α + 8 * β) * K ≤ ∫ x, VN Inv.inv Inv.inv (l x) * ψ x ^ 2) ∧
    ∀ {a}, LoB a → ∫ x, VN Inv.inv Inv.inv (l x) * ψ x ^ 2 ≤ ∫ x, VN a a (l x) * ψ x ^ 2 := by
  have k (a b : ℝ → ℝ) (i : ∀ R, Integrable fun x => a ‖l x - R‖ * ψ x ^ 2) (j : ∀ R, Integrable fun x => b ‖l x - R‖ * ψ x ^ 2) : Integrable (fun x => VN a b (l x) * ψ x ^ 2) ∧
      ∫ x, VN a b (l x) * ψ x ^ 2 = -4 * (∫ x, a ‖l x - ax 0‖ * ψ x ^ 2) + -1 * (∫ x, b ‖l x - ax 2.507‖ * ψ x ^ 2) + -1 * ∫ x, b ‖l x - ax (-2.507)‖ * ψ x ^ 2 := by
    simp only [VN, add_mul, mul_assoc, ← integral_const_mul]
    --> ⊢ Integrable (fun x => -4 * (a ‖l x - ax 0‖ * ψ x ^ 2) + -1 * (b ‖l x - ax 2.507‖ * ψ x ^ 2) + -1 * (b ‖l x - ax (-2.507)‖ * ψ x ^ 2)) volume ∧ ∫ (x : X), -4 * (a ‖l x - ax 0‖ * ψ x ^ 2) + -1 * (b ‖l x - ax 2.507‖ * ψ x ^ 2) + -1 * (b ‖l x - ax (-2.507)‖ * ψ x ^ 2) = ((∫ (a_1 : X), -4 * (a ‖l a_1 - ax 0‖ * ψ a_1 ^ 2)) + ∫ (a : X), -1 * (b ‖l a - ax 2.507‖ * ψ a ^ 2)) + ∫ (a : X), -1 * (b ‖l a - ax (-2.507)‖ * ψ a ^ 2)
    have a := (i (ax 0)).const_mul (-4); have b (R) := (j R).const_mul (-1)
    --> i : ∀ (R : Space), Integrable (fun x => a✝ ‖l x - R‖ * ψ x ^ 2) volume
    --> j : ∀ (R : Space), Integrable (fun x => b✝ ‖l x - R‖ * ψ x ^ 2) volume
    --> a : Integrable (fun x => -4 * (a✝ ‖l x - ax 0‖ * ψ x ^ 2)) volume
    --> b : ∀ (R : Space), Integrable (fun x => -1 * (b✝ ‖l x - R‖ * ψ x ^ 2)) volume  ⊢ (long)
    exact ⟨(a.add (b _)).add (b _), by rw [integral_add (a.fun_add (b _)) (b _), integral_add a (b _)]⟩
  have C {u : ℝ → ℝ} (h : BC u) (R) := (((h.rad R).comp c).bi B.sq).i
  --> C : ∀ {u : ℝ → ℝ}, BC u → ∀ (R : Space), Integrable (fun x => u ‖l x - R‖ * ψ x ^ 2) volume
  have k0 := k Inv.inv Inv.inv (fun R => (h R).i) fun R => (h R).i
  --> k0 : Integrable (fun x => VN Inv.inv Inv.inv (l x) * ψ x ^ 2) volume ∧ ∫ (x : X), VN Inv.inv Inv.inv (l x) * ψ x ^ 2 = ((-4 * ∫ (x : X), ‖l x - ax 0‖⁻¹ * ψ x ^ 2) + -1 * ∫ (x : X), ‖l x - ax 2.507‖⁻¹ * ψ x ^ 2) + -1 * ∫ (x : X), ‖l x - ax (-2.507)‖⁻¹ * ψ x ^ 2
  refine ⟨k0.1, fun a b => ?_, fun a => ?_⟩
  --> a✝ b✝ : ℝ → ℝ;  a : UpB a✝ α✝;  b : UpB b✝ β✝
  --> ⊢ (∫ (x : X), VN a✝ b✝ (l x) * ψ x ^ 2) - (16 * α✝ + 8 * β✝) * K ≤ ∫ (x : X), VN Inv.inv Inv.inv (l x) * ψ x ^ 2
  · rw [k0.2, (k _ _ (C a.1) (C b.1)).2]; /-> ⊢ (((-4 * ∫ (x : X), a✝ ‖l x - ax 0‖ * ψ x ^ 2) + -1 * ∫ (x : X), b✝ ‖l x - ax 2.507‖ * ψ x ^ 2) + -1 * ∫ (x : X), b✝ ‖l x - ax (-2.507)‖ * ψ x ^ 2) - (16 * α✝ + 8 * β✝) * K ≤ ((-4 * ∫ (x : X), ‖l x - ax 0‖⁻¹ * ψ x ^ 2) + -1 * ∫ (x : X), ‖l x - ax 2.507‖⁻¹ * ψ x ^ 2) + -1 * ∫ (x : X), ‖l x - ax (-2.507)‖⁻¹ * ψ x ^ 2 -/ linarith [(h (ax 0)).u a, (h (ax 2.507)).u b, (h (ax (-2.507))).u b]
  --> a✝ : ℝ → ℝ;  a : LoB a✝
  --> ⊢ ∫ (x : X), VN Inv.inv Inv.inv (l x) * ψ x ^ 2 ≤ ∫ (x : X), VN a✝ a✝ (l x) * ψ x ^ 2
  · rw [k0.2, (k _ _ (C a.1) (C a.1)).2]; /-> ⊢ ((-4 * ∫ (x : X), ‖l x - ax 0‖⁻¹ * ψ x ^ 2) + -1 * ∫ (x : X), ‖l x - ax 2.507‖⁻¹ * ψ x ^ 2) + -1 * ∫ (x : X), ‖l x - ax (-2.507)‖⁻¹ * ψ x ^ 2 ≤ ((-4 * ∫ (x : X), a✝ ‖l x - ax 0‖ * ψ x ^ 2) + -1 * ∫ (x : X), a✝ ‖l x - ax 2.507‖ * ψ x ^ 2) + -1 * ∫ (x : X), a✝ ‖l x - ax (-2.507)‖ * ψ x ^ 2 -/ linarith [(h (ax 0)).l a, (h (ax 2.507)).l a, (h (ax (-2.507))).l a]
lemma iio (F : Fin 6 → Fin 6 → ℝ) (s : ∀ i j, F i j = F j i) : ∑ i, ∑ j ∈ Iio i, F i j = (∑ i, ∑ j ∈ univ.erase i, F i j) / 2 := by
  have this (i : Fin 6) : Iio i = univ.filter (· < i) := by ext; /-> ⊢ a✝ ∈ Iio i ↔ a✝ ∈ {x | x < i} -/ simp
  simp [this, sum_filter, Fin.sum_univ_six]
  linarith [s 0 1, s 0 2, s 0 3, s 0 4, s 0 5, s 1 2, s 1 3, s 1 4, s 1 5, s 2 3, s 2 4, s 2 5, s 3 4, s 3 5, s 4 5]
def PW (u : ℝ → ℝ) (ψ : Cf → ℝ) := ∑ i : Fin 6, ∑ j ∈ univ.erase i, ∫ x, u ‖x i - x j‖ * ψ x ^ 2
section
variable {ψ : Cf → ℝ} (s : Sm ψ) (c : HasCompactSupport ψ)
include s c
lemma coulN (i : Fin 6) (R) : Coul (fun x : Cf => ‖x i - R‖) ψ (KI ψ i) := by
  have := coul (X := Cf) (ContinuousLinearMap.proj i) (fun k => Pi.single i (ee k)) (by simp) R s c
  --> this : Coul (fun x => ‖(ContinuousLinearMap.proj i) x - R‖) ψ (∫ (x : Cf), ∑ k, dv (Pi.single i (ee k)) ψ x ^ 2)
  simpa [KI] using this
lemma coulP {i j : Fin 6} (n : j ≠ i) : Coul (fun x : Cf => ‖x i - x j‖) ψ (KI ψ i) := by
  have := coul (X := Cf) ((ContinuousLinearMap.proj i : Cf →L[ℝ] Space) - ContinuousLinearMap.proj j) (fun k => Pi.single i (ee k)) (by simp [n]) 0 s c
  --> this : Coul (fun x => ‖(ContinuousLinearMap.proj i - ContinuousLinearMap.proj j) x - 0‖) ψ (∫ (x : Cf), ∑ k, dv (Pi.single i (ee k)) ψ x ^ 2)
  simpa [KI] using this
lemma energyE : (molecule 6 3 nuclei).energy ψ = ∑ i, (KI ψ i / 2 + ∫ x, VN Inv.inv Inv.inv (x i) * ψ x ^ 2) + PW Inv.inv ψ / 2 + EN * ∫ x, ψ x ^ 2 := by
  have B := (Env.cpt s.continuous c).bi
  --> B : BI ψ
  have a (i) := (BI.sum univ fun k => (dvE s c (Pi.single i (ee k))).bi.sq).i.div_const 2
  --> a : ∀ (i : Fin 6), Integrable (fun x => (∑ i_1, dv (Pi.single i (ee i_1)) ψ x ^ 2) / 2) volume
  have b (i) := (nucI (continuous_apply i) B (coulN s c i)).1
  --> b : ∀ (i : Fin 6), Integrable (fun x => VN Inv.inv Inv.inv (x i) * ψ x ^ 2) volume
  have d (i j) (h : j ∈ Iio i) := (coulP s c (mem_Iio.1 h).ne).i
  --> d : ∀ (i j : Fin 6), j ∈ Iio i → Integrable (fun x => ‖x i - x j‖⁻¹ * ψ x ^ 2) volume
  have d' (i) := integrable_finset_sum _ (d i)
  --> d' : ∀ (i : Fin 6), Integrable (fun a => ∑ i_1 < i, ‖a i - a i_1‖⁻¹ * ψ a ^ 2) volume
  rw [PW, ← iio _ (by simp [norm_sub_rev]), ← sum_add_distrib]
  --> ⊢ (molecule 6 3 nuclei).energy ψ = ∑ x, ((KI ψ x / 2 + ∫ (x_1 : Cf), VN Inv.inv Inv.inv (x_1 x) * ψ x_1 ^ 2) + ∑ j < x, ∫ (x_1 : Cf), ‖x_1 x - x_1 j‖⁻¹ * ψ x_1 ^ 2) + EN * ∫ (x : Cf), ψ x ^ 2
  have e (i) (_ : i ∈ univ) := ((a i).fun_add (b i)).fun_add (d' i)
  --> e : ∀ i ∈ univ, Integrable (fun i_1 => (∑ i_2, dv (Pi.single i (ee i_2)) ψ i_1 ^ 2) / 2 + VN Inv.inv Inv.inv (i_1 i) * ψ i_1 ^ 2 + ∑ i_2 < i, ‖i_1 i - i_1 i_2‖⁻¹ * ψ i_1 ^ 2) volume
  have := integral_add (integrable_finset_sum _ e) (B.sq.cm EN).i
  --> this : ∫ (a : Cf), ∑ i, ((∑ i_1, dv (Pi.single i (ee i_1)) ψ a ^ 2) / 2 + VN Inv.inv Inv.inv (a i) * ψ a ^ 2 + ∑ i_1 < i, ‖a i - a i_1‖⁻¹ * ψ a ^ 2) + EN * ψ a ^ 2 = (∫ (a : Cf), ∑ i, ((∑ i_1, dv (Pi.single i (ee i_1)) ψ a ^ 2) / 2 + VN Inv.inv Inv.inv (a i) * ψ a ^ 2 + ∑ i_1 < i, ‖a i - a i_1‖⁻¹ * ψ a ^ 2)) + ∫ (a : Cf), EN * ψ a ^ 2
  rw [integral_finset_sum _ e, integral_const_mul] at this
  --> this : … = (∑ i, ∫ (a : Cf), … + …) + EN * ∫ (a : Cf), ψ a ^ 2
  refine Eq.trans (integral_congr_ae (ae_of_all _ fun x => ?_)) (this.trans ?_)
  --> x : Fin 6 → Space
  --> ⊢ (fun x => kinetic (molecule 6 3 nuclei).mass ψ x + (molecule 6 3 nuclei).potential x * ψ x ^ 2) x = ∑ i, ((∑ i_1, dv (Pi.single i (ee i_1)) ψ x ^ 2) / 2 + VN Inv.inv Inv.inv (x i) * ψ x ^ 2 + ∑ i_1 < i, ‖x i - x i_1‖⁻¹ * ψ x ^ 2) + EN * ψ x ^ 2
  · simp only [molecule, kinetic, coulomb, nucR, nucS, add_mul, sum_mul, ← add_assoc, ← sum_add_distrib]; congr 1; sc
    --> x✝¹ : Fin 6;  x✝ : x✝¹ ∈ univ
    --> ⊢ ∑ x_1, (fderiv ℝ ψ x) (Pi.single x✝¹ (EuclideanSpace.single x_1 1)) ^ 2 / (2 * 1) + (∑ j < x✝¹, 1 / ‖x x✝¹ - x j‖ - -VN Inv.inv Inv.inv (x x✝¹)) * ψ x ^ 2 = (∑ i, dv (Pi.single x✝¹ (ee i)) ψ x ^ 2) / 2 + VN Inv.inv Inv.inv (x x✝¹) * ψ x ^ 2 + ∑ i < x✝¹, ‖x x✝¹ - x i‖⁻¹ * ψ x ^ 2
    simp only [sub_mul, sum_mul, one_div, sum_div, dv, ee, mul_one]; /-> ⊢ ∑ x_1, … / 2 + (… - -VN Inv.inv Inv.inv (x x✝¹) * ψ x ^ 2) = ∑ i, (fderiv ℝ ψ x) (Pi.single x✝¹ (EuclideanSpace.single i 1)) ^ 2 / 2 + VN Inv.inv Inv.inv (x x✝¹) * ψ x ^ 2 + ∑ i < x✝¹, ‖x x✝¹ - x i‖⁻¹ * ψ x ^ 2 -/ ring
  --> ⊢ (∑ i, ∫ (a : Cf), (∑ i_1, dv (Pi.single i (ee i_1)) ψ a ^ 2) / 2 + VN Inv.inv Inv.inv (a i) * ψ a ^ 2 + ∑ i_1 < i, ‖a i - a i_1‖⁻¹ * ψ a ^ 2) + EN * ∫ (a : Cf), ψ a ^ 2 = …
  · congr 1; sc; /-> x✝¹ : Fin 6;  x✝ : x✝¹ ∈ univ  ⊢ ∫ (a : Cf), (∑ i, dv (Pi.single x✝¹ (ee i)) ψ a ^ 2) / 2 + VN Inv.inv Inv.inv (a x✝¹) * ψ a ^ 2 + ∑ i < x✝¹, ‖a x✝¹ - a i‖⁻¹ * ψ a ^ 2 = (KI ψ x✝¹ / 2 + ∫ (x : Cf), VN Inv.inv Inv.inv (x x✝¹) * ψ x ^ 2) + ∑ j < x✝¹, ∫ (x : Cf), ‖x x✝¹ - x j‖⁻¹ * ψ x ^ 2 -/ rw [integral_add ((a _).fun_add (b _)) (d' _), integral_add (a _) (b _), integral_finset_sum _ (d _), integral_div, KI]
lemma energyU {a u γ} (ha : LoB a) (hu : UpB u γ) : (molecule 6 3 nuclei).energy ψ ≤ ∑ i, ((1/2 + 10 * γ) * KI ψ i + ∫ x, VN a a (x i) * ψ x ^ 2) + PW u ψ / 2 + EN * ∫ x, ψ x ^ 2 := by
  have b := sum_le_sum fun i (_ : i ∈ univ) => (nucI (continuous_apply i) (Env.cpt s.continuous c).bi (coulN s c i)).2.2 ha
  --> b : ∑ i, ∫ (x : Cf), VN Inv.inv Inv.inv (x i) * ψ x ^ 2 ≤ ∑ i, ∫ (x : Cf), VN a a (x i) * ψ x ^ 2
  have d := sum_le_sum fun i (_ : i ∈ univ) => sum_le_sum fun j (h : j ∈ univ.erase i) => (coulP s c (ne_of_mem_erase h)).u hu
  --> d : ∑ i, ∑ i_1 ∈ univ.erase i, ∫ (x : Cf), ‖x i - x i_1‖⁻¹ * ψ x ^ 2 ≤ ∑ i, ∑ i_1 ∈ univ.erase i, ((∫ (x : Cf), u ‖x i - x i_1‖ * ψ x ^ 2) + 4 * γ * KI ψ i)
  rw [energyE s c, PW, PW]; six at b d ⊢; linarith
end
theorem exactL {a b α β κ V M φ h1 ε Y w k C e} {U : Space → ℝ} {hV : BC V} (ha : UpB a α) (hb : UpB b β) (hκ : κ = 1/2 - (16 * α + 8 * β)) (o : ON np M φ)
    (o1 : OneB κ hV M φ h1 ε) (o2 : TwoB 2 M (fun p => io (φ p)) Y w) (hw : BC w) (hk : BC k) (lo : ∀ r > 0, w r + k r ≤ r⁻¹) (eV : ∀ x, V x = VN a b x + U x)
    (ons : ∀ x : Cf, 2 * ∑ i, U (x i) - C ≤ ∑ i, ∑ j, k ‖x i - x j‖) (ce : ∀ γ Γ, RDM M γ Γ 6 → 0 ≤ v1 M γ h1 + v2 M Γ Y / 2 + e)
    (ψ) (h : (molecule 6 3 nuclei).IsState ψ) : EN + 6 * ε - e - C / 2 - 3 * k 0 ≤ (molecule 6 3 nuclei).energy ψ := by
  obtain ⟨s, c, p, n⟩ := h
  --> s : ContDiff ℝ (↑⊤) ψ;  c : HasCompactSupport ψ;  p : (molecule 6 3 nuclei).Allowed ψ
  --> n : ∫ (x : Fin 6 → Space), ψ x ^ 2 = 1
  let Ψ : ES := ⟨ψ, Env.cpt s.continuous c⟩
  have B := (Env.cpt s.continuous c).bi
  --> B : BI ψ
  have n1 : EB Ψ Ψ = 1 := by simpa [EB_ap, sq] using n
  have r := ce _ _ ((ops (φ := fun p => io (φ p)) o).rdm Ψ n1 fun i j a b => Subtype.ext (funext (p i j a b)))
  --> r : 0 ≤ v1 M (fun p q => ∑ i, (EB Ψ) ((EE i (io (φ p)) (io (φ q))) Ψ)) h1 + v2 M (fun p q r s => ∑ i, ∑ j ∈ univ.erase i, (EB Ψ) ((EE i (io (φ p)) (io (φ r))) ((EE j (io (φ q)) (io (φ s))) Ψ))) Y / 2 + e
  simp only [v1, v2, mul_sum, s4sum, sum_comm (t := (univ : Finset (Fin 6))) (s := range M)] at r
  --> r : 0 ≤ ∑ y, ∑ x ∈ range M, ∑ x_1 ∈ range M, h1 x x_1 * (EB Ψ) ((EE y (io (φ x)) (io (φ x_1))) Ψ) + (∑ x, ∑ i ∈ univ.erase x, s4 M fun p q r s => Y p q r s * (EB Ψ) ((EE x (io (φ p)) (io (φ r))) ((EE i (io (φ q)) (io (φ s))) Ψ))) / 2 + e
  have r1 := sum_le_sum fun i (_ : i ∈ univ) => o1.lift Ψ s c i
  --> r1 : ∑ i, (∑ p ∈ range M, ∑ q ∈ range M, h1 p q * (EB Ψ) ((EE i (io (φ p)) (io (φ q))) Ψ) + ε * (EB Ψ) Ψ) ≤ ∑ i, (κ * KI (↑Ψ) i + ∫ (x : Cf), V (x i) * ↑Ψ x ^ 2)
  have r2 := sum_le_sum fun i (_ : i ∈ univ) => sum_le_sum fun j (h : j ∈ univ.erase i) => o2.lift hw Ψ (ne_of_mem_erase h).symm
  --> r2 : (∑ i, ∑ i_1 ∈ univ.erase i, s4 M fun p q r s => Y p q r s * (EB Ψ) ((EE i (io (φ p)) (io (φ r))) ((EE i_1 (io (φ q)) (io (φ s))) Ψ))) ≤ ∑ i, ∑ i_1 ∈ univ.erase i, ∫ (x : Cf), w ‖x i - x i_1‖ * ↑Ψ x ^ 2
  have r3 := sum_le_sum fun i (_ : i ∈ univ) => (nucI (continuous_apply i) B (coulN s c i)).2.1 ha hb
  --> r3 : ∑ i, ((∫ (x : Cf), VN a b (x i) * ψ x ^ 2) - (16 * α + 8 * β) * KI ψ i) ≤ ∑ i, ∫ (x : Cf), VN Inv.inv Inv.inv (x i) * ψ x ^ 2
  have r4 := sum_le_sum fun i (_ : i ∈ univ) => sum_le_sum fun j (h : j ∈ univ.erase i) => (coulP s c (ne_of_mem_erase h)).l ⟨hw.add hk, lo⟩
  --> r4 : ∑ i, ∑ i_1 ∈ univ.erase i, ∫ (x : Cf), (w ‖x i - x i_1‖ + k ‖x i - x i_1‖) * ψ x ^ 2 ≤ ∑ i, ∑ i_1 ∈ univ.erase i, ∫ (x : Cf), ‖x i - x i_1‖⁻¹ * ψ x ^ 2
  have i1 (i j) := (hk.rij i j).bi B.sq
  --> i1 : ∀ (i j : Fin 6), BI fun x => k ‖x i - x j‖ * ψ x ^ 2
  simp only [add_mul, fun i j => integral_add ((hw.rij i j).bi B.sq).i (i1 i j).i] at r4
  --> r4 : ∑ x, ∑ x_1 ∈ univ.erase x, ((∫ (a : Cf), w ‖a x - a x_1‖ * ψ a ^ 2) + ∫ (a : Cf), k ‖a x - a x_1‖ * ψ a ^ 2) ≤ …
  have i2 (i : Fin 6) := (hV.comp (continuous_apply i)).bi B.sq
  --> i2 : ∀ (i : Fin 6), BI fun x => V (x i) * ψ x ^ 2
  have i3 (i : Fin 6) := ((VNb ha.1 hb.1).comp (continuous_apply i)).bi B.sq
  --> i3 : ∀ (i : Fin 6), BI fun x => VN a b (x i) * ψ x ^ 2
  have i4 := (BI.sum univ fun i => (i2 i).sub (i3 i)).cm 2
  --> i4 : BI fun x => 2 * ∑ i, (V (x i) * ψ x ^ 2 - VN a b (x i) * ψ x ^ 2)
  have r5 := integral_mono (i4.sub (B.sq.cm C)).i (BI.sum univ fun i => BI.sum univ (i1 i)).i fun x => by
    --> x : Cf
    --> ⊢ 2 * ∑ i, (V (x i) * ψ x ^ 2 - VN a b (x i) * ψ x ^ 2) - C * ψ x ^ 2 ≤ ∑ i, ∑ i_1, k ‖x i - x i_1‖ * ψ x ^ 2
    simp only [← sub_mul, ← sum_mul, eV, add_sub_cancel_left]; /-> ⊢ 2 * ((∑ i, U (x i)) * ψ x ^ 2) - C * ψ x ^ 2 ≤ (∑ i, ∑ i_1, k ‖x i - x i_1‖) * ψ x ^ 2 -/ linarith [mul_le_mul_of_nonneg_right (ons x) (sq_nonneg (ψ x))]
  --> r5 : ∫ (x : Cf), 2 * ∑ i, (V (x i) * ψ x ^ 2 - VN a b (x i) * ψ x ^ 2) - C * ψ x ^ 2 ≤ ∫ (x : Cf), ∑ i, ∑ i_1, k ‖x i - x i_1‖ * ψ x ^ 2
  rw [integral_sub i4.i (B.sq.cm C).i, isum _ fun i => BI.sum univ (i1 i), integral_const_mul, isum _ fun i => (i2 i).sub (i3 i)] at r5
  --> r5 : (2 * ∑ i, ∫ (x : Cf), V (x i) * ψ x ^ 2 - VN a b (x i) * ψ x ^ 2) - ∫ (a : Cf), C * ψ a ^ 2 ≤ ∑ i, ∫ (x : Cf), ∑ i_1, k ‖x i - x i_1‖ * ψ x ^ 2
  simp only [fun i => isum univ (i1 i), fun i => integral_sub (i2 i).i (i3 i).i] at r5
  --> r5 : 2 * ∑ x, ((∫ (a : Cf), V (a x) * ψ a ^ 2) - ∫ (a_1 : Cf), VN a b (a_1 x) * ψ a_1 ^ 2) - ∫ (a : Cf), C * ψ a ^ 2 ≤ ∑ x, ∑ i, ∫ (x_1 : Cf), k ‖x_1 x - x_1 i‖ * ψ x_1 ^ 2
  rw [n1, hκ] at r1; rw [energyE s c, PW]
  --> r1 : ∑ i, (… + ε * 1) ≤ ∑ i, ((1 / 2 - (16 * α + 8 * β)) * KI (↑Ψ) i + ∫ (x : Cf), V (x i) * ↑Ψ x ^ 2)
  --> ⊢ EN + 6 * ε - e - C / 2 - 3 * k 0 ≤ ∑ i, (KI ψ i / 2 + ∫ (x : Cf), VN Inv.inv Inv.inv (x i) * ψ x ^ 2) + (∑ i, ∑ j ∈ univ.erase i, ∫ (x : Cf), ‖x i - x j‖⁻¹ * ψ x ^ 2) / 2 + EN * ∫ (x : Cf), ψ x ^ 2
  simp only [show Ψ.1 = ψ from rfl] at r1 r2
  --> r1 : … ≤ ∑ x, ((1 / 2 - (16 * α + 8 * β)) * KI ψ x + ∫ (x_1 : Cf), V (x_1 x) * ψ x_1 ^ 2)
  --> r2 : … ≤ ∑ x, ∑ x_1 ∈ univ.erase x, ∫ (x_2 : Cf), w ‖x_2 x - x_2 x_1‖ * ψ x_2 ^ 2
  six at r r1 r2 r3 r4 r5 ⊢
  simp only [sub_self, norm_zero, integral_const_mul, n] at r2 r4 r5 ⊢
  linarith only [r, r1, r2, r3, r4, r5]

end
end

section
open MeasureTheory Finset Filter Topology Function open Real (exp) set_option maxHeartbeats 600000 noncomputable section

def CV {X : Type} [TopologicalSpace X] [MeasureSpace X] (F : ℕ → X → ℝ) (f : X → ℝ) := (∃ g, BI g ∧ ∀ n x, |F n x| ≤ g x) ∧ ∀ x, Tendsto (F · x) atTop (𝓝 (f x))
section
variable {F G : ℕ → Space → ℝ} {f g : Space → ℝ}
lemma CV.add (a : CV F f) (b : CV G g) : CV (fun n x => F n x + G n x) (fun x => f x + g x) := by
  obtain ⟨⟨u, a, a1⟩, a2⟩ := a; obtain ⟨⟨v, b, b1⟩, b2⟩ := b
  --> a2 : ∀ (x : Space), Tendsto (fun x_1 => F x_1 x) atTop (𝓝 (f x));  u : Space → ℝ;  a : BI u
  --> a1 : ∀ (n : ℕ) (x : Space), |F n x| ≤ u x
  --> b2 : ∀ (x : Space), Tendsto (fun x_1 => G x_1 x) atTop (𝓝 (g x));  v : Space → ℝ;  b : BI v
  --> b1 : ∀ (n : ℕ) (x : Space), |G n x| ≤ v x
  exact ⟨⟨_, a.add b, fun n x => by grw [abs_add_le, a1, b1]⟩, fun x => (a2 x).add (b2 x)⟩
lemma CV.mul (a : CV F f) {C} (b1 : ∀ n x, |G n x| ≤ C) (b2 : ∀ x, Tendsto (G · x) atTop (𝓝 (g x))) : CV (fun n x => G n x * F n x) (fun x => g x * f x) := by
  obtain ⟨⟨u, a, a1⟩, a2⟩ := a
  --> a2 : ∀ (x : Space), Tendsto (fun x_1 => F x_1 x) atTop (𝓝 (f x));  u : Space → ℝ;  a : BI u
  --> a1 : ∀ (n : ℕ) (x : Space), |F n x| ≤ u x
  exact ⟨⟨_, a.cm C, fun n x => norm_mul_le_of_le (a₁ := G n x) (b1 n x) (a1 n x)⟩, fun x => (b2 x).mul (a2 x)⟩
lemma CV.tp {F G : ℕ → L1} {f g : L1} (a : CV (fun n => (F n).1) f.1) (b : CV (fun n => (G n).1) g.1) : CV (fun n => (tp (F n) (G n)).1) (tp f g).1 := by
  obtain ⟨⟨u, a, a1⟩, a2⟩ := a; obtain ⟨⟨v, b, b1⟩, b2⟩ := b
  --> a2 : ∀ (x : Space), Tendsto (fun x_1 => (fun n => ↑(F n)) x_1 x) atTop (𝓝 (↑f x));  u : Space → ℝ
  --> a : BI u;  a1 : ∀ (n : ℕ) (x : Space), |(fun n => ↑(F n)) n x| ≤ u x
  --> b2 : ∀ (x : Space), Tendsto (fun x_1 => (fun n => ↑(G n)) x_1 x) atTop (𝓝 (↑g x));  v : Space → ℝ
  --> b : BI v;  b1 : ∀ (n : ℕ) (x : Space), |(fun n => ↑(G n)) n x| ≤ v x
  exact ⟨⟨_, a.tp b, fun n x => norm_mul_le_of_le (a₁ := (F n).1 x.1) (a1 n x.1) (b1 n x.2)⟩, fun x => (a2 _).mul (b2 _)⟩
lemma BI.cv (a : BI f) : CV (fun _ => f) f := ⟨⟨_, a.abs, fun _ _ => le_rfl⟩, fun _ => tendsto_const_nhds⟩
end
lemma cvwp {X : Type} [TopologicalSpace X] [MeasureSpace X] [OpensMeasurableSpace X] {w : X → ℝ} (h : BC w) {F G : ℕ → LS X} {f g : LS X} (a : CV (fun n => (F n).1) f.1) (b : CV (fun n => (G n).1) g.1) :
    Tendsto (fun n => wp h (F n) (G n)) atTop (𝓝 (wp h f g)) := by
  obtain ⟨⟨u, a, a1⟩, a2⟩ := a; obtain ⟨⟨v, b, b1⟩, b2⟩ := b; obtain ⟨C, c⟩ := h.b
  --> a2 : ∀ (x : X), Tendsto (fun x_1 => (fun n => ↑(F n)) x_1 x) atTop (𝓝 (↑f x));  u : X → ℝ;  a : BI u
  --> a1 : ∀ (n : ℕ) (x : X), |(fun n => ↑(F n)) n x| ≤ u x
  --> b2 : ∀ (x : X), Tendsto (fun x_1 => (fun n => ↑(G n)) x_1 x) atTop (𝓝 (↑g x));  v : X → ℝ;  b : BI v
  --> b1 : ∀ (n : ℕ) (x : X), |(fun n => ↑(G n)) n x| ≤ v x;  C : ℝ;  c : ∀ (x : X), |w x| ≤ C
  exact tendsto_integral_of_dominated_convergence _ (fun n => (h.bi ((bi _).mul (bi _))).i.1) ((a.mul b).cm C).i
    (fun n => ae_of_all _ fun x => norm_mul_le_of_le (c x) (norm_mul_le_of_le (a1 n x) (b1 n x))) (ae_of_all _ fun x => ((a2 x).mul (b2 x)).const_mul _)
structure AP (F : ℕ → NS) (f : NS) : Prop where
  c : ∀ n, HasCompactSupport (F n).1
  v : CV (fun n => (io (F n)).1) (io f).1
  d : ∀ k, CV (fun n => (DD k (F n)).1) (DD k f).1
lemma AP.add {F G f g} (a : AP F f) (b : AP G g) : AP (fun n => F n + G n) (f + g) :=
  ⟨fun n => (a.c n).add (b.c n), a.v.add b.v, fun k => by simp only [map_add]; /-> ⊢ CV (fun n => ↑((DD k) (F n) + (DD k) (G n))) ↑((DD k) f + (DD k) g) -/ exact (a.d k).add (b.d k)⟩
lemma AP.smul {F f} (a : AP F f) {c : ℕ → ℝ} {d} (h : Tendsto c atTop (𝓝 d)) : AP (fun n => c n • F n) (d • f) := by
  obtain ⟨C, k⟩ := h.abs.bddAbove_range
  --> C : ℝ;  k : C ∈ upperBounds (Set.range fun x => |c x|)
  exact ⟨fun n => (a.c n).mul_left, a.v.mul (G := fun n _ => c n) (fun n _ => k ⟨n, rfl⟩) fun _ => h, fun j => by
    --> j : Fin 3  ⊢ CV (fun n => ↑((DD j) (c n • F n))) ↑((DD j) (d • f))
    simp only [map_smul]; /-> ⊢ CV (fun n => ↑(c n • (DD j) (F n))) ↑(d • (DD j) f) -/ exact (a.d j).mul (G := fun n _ => c n) (fun n _ => k ⟨n, rfl⟩) fun _ => h⟩
lemma AP.ex (f : NS) : ∃ F, AP F f := by
  have s : Sm (bump 0) := (bump 0).contDiff
  have N := Nice.cpt s (bump 0).hasCompactSupport
  --> N : Nice ↑(bump 0)
  let t (n : ℕ) : ℝ := 1 / (n + 1)
  have t0 : Tendsto t atTop (𝓝 0) := tendsto_one_div_add_atTop_nhds_zero_nat
  let b (n) (x : Space) := bump 0 (t n • x)
  have sb (n) : Sm (b n) := s.comp (contDiff_const_smul _)
  have db (n v x) : dv v (b n) x = t n * dv v (bump 0) (t n • x) := by
    have := ((sdiff' s (t n • x)).hasFDerivAt.comp x ((hasFDerivAt_id x).const_smul (t n))).fderiv
    --> this : fderiv ℝ (↑(bump 0) ∘ HSMul.hSMul (t n)) x = fderiv ℝ (↑(bump 0)) (t n • x) ∘SL (t n • ContinuousLinearMap.id ℝ Space)
    refine Eq.trans (b := _) (DFunLike.congr_fun this v) ?_; /-> ⊢ (fderiv ℝ (↑(bump 0)) (t n • x) ∘SL (t n • ContinuousLinearMap.id ℝ Space)) v = t n * dv v (↑(bump 0)) (t n • x) -/ simp [dv]
  have cb (n) : HasCompactSupport fun x => b n x * f.1 x := ((bump 0).hasCompactSupport.comp_smul (show t n ≠ 0 by positivity)).mul_right
  have l (x) : Tendsto (b · x) atTop (𝓝 1) := by
    have := (s.continuous.tendsto _).comp (t0.smul_const x)
    --> this : Tendsto (↑(bump 0) ∘ fun x_1 => t x_1 • x) atTop (𝓝 (↑(bump 0) (0 • x)))
    rwa [(bump 0).one_of_mem_closedBall (by simp [bump])] at this
  have k {g} (h : BI g) : CV (fun n x => b n x * g x) g := by simpa using h.cv.mul (G := b) (fun n x => N.b.bc.b.choose_spec _) l
  refine ⟨fun n => ⟨_, Nice.cpt ((sb n).mul (ni f).s) (cb n)⟩, cb, k (ni f).b, fun j => ?_⟩
  --> j : Fin 3  ⊢ CV (fun n => ↑((DD j) ⟨fun x => b n x * ↑f x, ⋯⟩)) ↑((DD j) f)
  obtain ⟨C, c⟩ := t0.abs.bddAbove_range; obtain ⟨D, d⟩ := (N.d j).bc.b
  --> C : ℝ;  c : C ∈ upperBounds (Set.range fun x => |t x|);  D : ℝ
  --> d : ∀ (x : Space), |dv (ee j) (↑(bump 0)) x| ≤ D
  have := ((ni f).b.cv.mul (G := fun n x => t n * dv (ee j) (bump 0) (t n • x)) (fun n x => norm_mul_le_of_le (a₁ := t n) (c ⟨n, rfl⟩) (d _)) fun x => t0.mul (((dv_c s _).tendsto _).comp (t0.smul_const x))).add (k ((ni f).d j))
  --> this : CV (fun n x => t n * dv (ee j) (↑(bump 0)) (t n • x) * ↑f x + b n x * dv (ee j) (↑f) x) fun x => 0 * dv (ee j) (↑(bump 0)) (0 • x) * ↑f x + dv (ee j) (↑f) x
  simpa [funext (dv_mul (sb _) (ni f).s _), db] using this
lemma AP.np {F G f g} (a : AP F f) (b : AP G g) : Tendsto (fun n => np (F n) (G n)) atTop (𝓝 (np f g)) := cvwp (BC.const 1) a.v b.v
lemma AP.hq {F G f g} (a : AP F f) (b : AP G g) (κ) {V} (h : BC V) : Tendsto (fun n => hq κ h (F n) (G n)) atTop (𝓝 (hq κ h f g)) := by
  simp only [hq_ap]; /-> ⊢ Tendsto (fun n => κ * KK (F n) (G n) + ((wp h) (io (F n))) (io (G n))) atTop (𝓝 (κ * KK f g + ((wp h) (io f)) (io g))) -/ exact ((tendsto_finset_sum _ fun k _ => cvwp (BC.const 1) (a.d k) (b.d k)).const_mul κ).add (cvwp _ a.v b.v)
lemma AP.on (φ : ℕ → NS) (M) (o : ON _root_.np M φ) : ∃ F : ℕ → ℕ → NS, (∀ p, AP (F p) (φ p)) ∧ ∀ᶠ n in atTop, ON _root_.np M (F · n) := by
  induction M with
  --> o : ON _root_.np 0 φ
  --> ⊢ ∃ F, (∀ (p : ℕ), AP (F p) (φ p)) ∧ ∀ᶠ (n : ℕ) in atTop, ON _root_.np 0 fun x => F x n
  | zero => choose F h using fun p => AP.ex (φ p); /-> F : ℕ → ℕ → ↥NS;  h : ∀ (p : ℕ), AP (F p) (φ p) -/ exact ⟨F, h, by simp [ON]⟩
  | succ M ih =>
    --> ih : ON _root_.np M φ → ∃ F, (∀ (p : ℕ), AP (F p) (φ p)) ∧ ∀ᶠ (n : ℕ) in atTop, ON _root_.np M fun x => F x n
    --> o : ON _root_.np (M + 1) φ
    --> ⊢ ∃ F, (∀ (p : ℕ), AP (F p) (φ p)) ∧ ∀ᶠ (n : ℕ) in atTop, ON _root_.np (M + 1) fun x => F x n
    obtain ⟨F, a, b⟩ := ih fun p _ q _ => o p (by omega) q (by omega)
    --> F : ℕ → ℕ → ↥NS;  a : ∀ (p : ℕ), AP (F p) (φ p)
    --> b : ∀ᶠ (n : ℕ) in atTop, ON _root_.np M fun x => F x n
    have k (m) (h : m ≤ M) : AP (fun n => F M n + sm q m, (-_root_.np (F q n) (F M n)) • F q n) (φ M) := by
      induction m with
      --> h : 0 ≤ M  ⊢ AP (fun n => F M n + ∑ q ∈ range 0, -(_root_.np (F q n)) (F M n) • F q n) (φ M)
      | zero => simpa using a M
      | succ m ih =>
        --> ih : m ≤ M → AP (fun n => F M n + ∑ q ∈ range m, -(_root_.np (F q n)) (F M n) • F q n) (φ M)
        --> h : m + 1 ≤ M
        --> ⊢ AP (fun n => F M n + ∑ q ∈ range (m + 1), -(_root_.np (F q n)) (F M n) • F q n) (φ M)
        have := (ih (by omega)).add ((a m).smul ((a m).np (a M)).neg)
        --> this : AP (fun n => F M n + ∑ q ∈ range m, -(_root_.np (F q n)) (F M n) • F q n + -(_root_.np (F m n)) (F M n) • F m n) (φ M + -(_root_.np (φ m)) (φ M) • φ m)
        rw [o m (by omega) M (by omega), if_neg (by omega), neg_zero, zero_smul, add_zero] at this
        --> this : AP (fun n => F M n + ∑ q ∈ range m, -(_root_.np (F q n)) (F M n) • F q n + -(_root_.np (F m n)) (F M n) • F m n) (φ M)
        simpa only [sum_range_succ, add_assoc] using this
    obtain ⟨G, g, z⟩ : ∃ G, AP G (φ M) ∧ ∀ n, ON _root_.np M (F · n) → ∀ p < M, _root_.np (F p n) (G n) = 0 :=
      ⟨_, k M le_rfl, fun n h p hp => by rw [map_add, h.co _ hp]; /-> n : ℕ;  h : ON _root_.np M fun x => F x n;  p : ℕ;  hp : p < M  ⊢ (_root_.np (F p n)) (F M n) + -(_root_.np (F p n)) (F M n) = 0 -/ ring⟩
    have l := g.np g; rw [o M (by omega) M (by omega), if_pos rfl] at l
    --> l : Tendsto (fun n => (_root_.np (G n)) (G n)) atTop (𝓝 1)
    refine ⟨update F M fun n => (√(_root_.np (G n) (G n)))⁻¹ • G n, fun p => ?_, ?_⟩
    --> p : ℕ  ⊢ AP (update F M (fun n => (√((_root_.np (G n)) (G n)))⁻¹ • G n) p) (φ p)
    · by_cases h : p = M
      --> h : p = M
      · simpa [h] using g.smul (l.sqrt.inv₀ (by simp))
      --> h : ¬p = M
      · simpa [h] using a p
    --> ⊢ ∀ᶠ (n : ℕ) in atTop, ON _root_.np (M + 1) fun x => update F M (fun n => (√((_root_.np (G n)) (G n)))⁻¹ • G n) x n
    filter_upwards [b, l.eventually_const_lt one_pos] with n b l p hp q hq
    --> n : ℕ;  b : ON _root_.np M fun x => F x n;  l : 0 < (_root_.np (G n)) (G n);  p : ℕ;  hp : p < M + 1
    --> q : ℕ;  hq : q < M + 1
    --> ⊢ (_root_.np ((fun x => …) p)) ((fun x => update F M (fun n => (√((_root_.np (G n)) (G n)))⁻¹ • G n) x n) q) = if p = q then 1 else 0
    rcases Nat.lt_succ_iff_lt_or_eq.1 hp with hp | hp <;> rcases Nat.lt_succ_iff_lt_or_eq.1 hq with hq | hq
    --> hp : p < M;  hq : q < M
    · simpa [hp.ne, hq.ne] using b p hp q hq
    --> hp : p < M;  hq : q = M
    · simp [hp.ne, hq, z n b p hp]
    --> hp : p = M;  hq : q < M
    · simp [hp, hq.ne, hq.ne', npP.s (G n) (F q n), z n b q hq]
    --> hp : p = M;  hq : q = M
    · simp [hp, hq]; field_simp; /-> ⊢ (_root_.np (G n)) (G n) = √((_root_.np (G n)) (G n)) ^ 2 -/ rw [Real.sq_sqrt l.le]
abbrev HU := (ℕ → ℕ → ℝ) × (ℕ → ℕ → ℕ → ℕ → ℝ)
def ints (κ : ℝ) {V : Space → ℝ} (h : BC V) {u : ℝ → ℝ} (k : BC u) (φ : ℕ → NS) : HU := (fun p q => hq κ h (φ p) (φ q), fun p q r s => U4 k (io (φ p)) (io (φ q)) (io (φ r)) (io (φ s)))
lemma cutoff {κ V u M φ} {h : BC V} {k : BC u} (o : ON np M φ) (E : HU → ℝ) (c : Continuous E) {e} (l : E (ints κ h k φ) < e) :
    ∃ ψ, ON np M ψ ∧ (∀ p, HasCompactSupport (ψ p).1) ∧ E (ints κ h k ψ) < e := by
  obtain ⟨F, a, b⟩ := AP.on φ M o
  --> F : ℕ → ℕ → ↥NS;  a : ∀ (p : ℕ), AP (F p) (φ p);  b : ∀ᶠ (n : ℕ) in atTop, ON np M fun x => F x n
  have : Tendsto (fun n => ints κ h k (F · n)) atTop (𝓝 (ints κ h k φ)) := by
    refine .prodMk_nhds ?_ ?_ <;> simp only [tendsto_pi_nhds]
    --> ⊢ ∀ (x x_1 : ℕ), Tendsto (fun i => ((hq κ h) (F x i)) (F x_1 i)) atTop (𝓝 (((hq κ h) (φ x)) (φ x_1)))
    exacts [fun p q => (a p).hq (a q) _ _, fun p q r s => cvwp _ ((a p).v.tp (a q).v) ((a r).v.tp (a s).v)]
  obtain ⟨n, x, y⟩ := (b.and (((c.tendsto _).comp this).eventually_lt_const l)).exists
  --> n : ℕ;  x : ON np M fun x => F x n;  y : (E ∘ fun n => ints κ h k fun x => F x n) n < e
  exact ⟨_, x, fun p => (a p).c n, y⟩
instance : (volume : Measure (Space × Space)).IsAddHaarMeasure := Measure.prod.instIsAddHaarMeasure _ _
def CS : Submodule ℝ L2 where
  carrier := {f | Sm f.1 ∧ HasCompactSupport f.1}
  add_mem' a b := ⟨a.1.add b.1, a.2.add b.2⟩
  zero_mem' := ⟨contDiff_const, .zero⟩
  smul_mem' _ _ a := ⟨contDiff_const.mul a.1, a.2.mul_left⟩
lemma tpCS {f g : NS} (a : HasCompactSupport f.1) (b : HasCompactSupport g.1) : tp (io f) (io g) ∈ CS :=
  ⟨((ni f).s.comp contDiff_fst).mul ((ni g).s.comp contDiff_snd), .intro (a.prod b) fun x h => by
    --> ⊢ ↑((tp (io f)) (io g)) x = 0
    rcases not_and_or.1 h with h | h <;> simp [image_eq_zero_of_notMem_tsupport h]⟩
lemma coul2 {Φ : L2} (h : Φ ∈ CS) : Coul (fun x : Space × Space => ‖x.1 - x.2‖) Φ.1 (∫ x, ∑ k, dv (ee k, 0) Φ.1 x ^ 2) := by
  have := coul (X := Space × Space) (ContinuousLinearMap.fst ℝ Space Space - ContinuousLinearMap.snd ℝ Space Space) (fun k => (ee k, 0)) (by simp) 0 h.1 h.2
  --> this : Coul (fun x => ‖(ContinuousLinearMap.fst ℝ Space Space - ContinuousLinearMap.snd ℝ Space Space) x - 0‖) (↑Φ) (∫ (x : Space × Space), ∑ k, dv (ee k, 0) (↑Φ) x ^ 2)
  simpa using this
lemma KKe (f : NS) : ∫ x, ∑ k, dv (ee k) f.1 x ^ 2 = KK f f := by rw [isum _ fun k => ((ni f).d k).sq]; /-> ⊢ ∑ i, ∫ (x : Space), dv (ee i) (↑f) x ^ 2 = KK f f -/ simp [KK, ip_ap, sq]
lemma coul1 {f : NS} (h : HasCompactSupport f.1) (R) : Coul (fun x : Space => ‖x - R‖) f.1 (KK f f) := by
  rw [← KKe]; /-> ⊢ Coul (fun x => ‖x - R‖) (↑f) (∫ (x : Space), ∑ k, dv (ee k) (↑f) x ^ 2) -/ exact coul (X := Space) (ContinuousLinearMap.id ℝ Space) ee (fun _ => rfl) R (ni f).s h
def C2 (u : ℝ → ℝ) (Φ : L2) := ∫ x, u ‖x.1 - x.2‖ * Φ.1 x ^ 2
lemma C2e {u} (h : BC u) (Φ) : C2 u Φ = wp h.r12 Φ Φ := by simp only [C2, wp_ap, sq]
def wd (f g : NS) (t : ℝ) : L2 := tp (io f) (io g) - t • tp (io g) (io f)
lemma wdCS {f g : NS} (a : HasCompactSupport f.1) (b : HasCompactSupport g.1) (t) : wd f g t ∈ CS := sub_mem (tpCS a b) (CS.smul_mem t (tpCS b a))
lemma wdK (f g : NS) (t) : ∫ x, ∑ k, dv (ee k, 0) (wd f g t).1 x ^ 2 ≤ 2 * (KK f f * np g g + t^2 * KK g g * np f f) := by
  have e (k x) : dv (ee k, 0) (wd f g t).1 x = (tp (DD k f) (io g) - t • tp (DD k g) (io f)).1 x := by
    have s : Sm (wd f g t).1 := (((ni f).s.comp contDiff_fst).mul ((ni g).s.comp contDiff_snd)).sub (contDiff_const.mul (((ni g).s.comp contDiff_fst).mul ((ni f).s.comp contDiff_snd)))
    refine (dv_line s _ x).unique ?_
    --> ⊢ HasDerivAt (fun t_1 => ↑(wd f g t) (x + t_1 • (ee k, 0))) (… x) 0
    simpa [wd] using ((dv_line (ni f).s (ee k) x.1).mul_const (g.1 x.2)).fun_sub (((dv_line (ni g).s (ee k) x.1).mul_const (f.1 x.2)).const_mul t)
  simp only [e]; rw [isum _ fun k => (bi _).sq]; simp only [sq, ← ip_ap, KK, sum_mul, mul_sum, ← sum_add_distrib]
  --> ⊢ ∑ x, (ip ((tp ((DD x) f)) (io g) - t • (tp ((DD x) g)) (io f))) ((tp ((DD x) f)) (io g) - t • (tp ((DD x) g)) (io f)) ≤ ∑ i, 2 * ((ip ((DD i) f)) ((DD i) f) * (np g) g + t * t * (ip ((DD i) g)) ((DD i) g) * (np f) f)
  refine sum_le_sum fun k _ => ?_
  --> k : Fin 3;  x✝ : k ∈ univ
  --> ⊢ (ip ((tp ((DD k) f)) (io g) - t • (tp ((DD k) g)) (io f))) ((tp ((DD k) f)) (io g) - t • (tp ((DD k) g)) (io f)) ≤ 2 * ((ip ((DD k) f)) ((DD k) f) * (np g) g + t * t * (ip ((DD k) g)) ((DD k) g) * (np f) f)
  have := ipP.p (tp (DD k f) (io g) + t • tp (DD k g) (io f)); bl at this ⊢; simp only [ip_tp, np_io] at this ⊢; linarith
lemma hfE (φ : ℕ → NS) (c : ∀ p, HasCompactSupport (φ p).1) : hartreeFock nuclei (fun i : Fin 3 => (φ i).1) (fun i : Fin 3 => (φ i).1) =
    EN + (sm i 3, (KK (φ i) (φ i) + 2 * ∫ x, VN Inv.inv Inv.inv x * (φ i).1 x ^ 2)) + sm i 3, sm j 3, (C2 Inv.inv (wd (φ i) (φ j) 0) + C2 Inv.inv (wd (φ i) (φ j) 1) / 2) := by
  have I (i j t) := (coul2 (wdCS (c i) (c j) t)).i
  --> I : ∀ (i j : ℕ) (t : ℝ), Integrable (fun x => ‖x.1 - x.2‖⁻¹ * ↑(wd (φ i) (φ j) t) x ^ 2) volume
  have sr (ρ : Space → ℝ) (F : Space × Space → ℝ) (i : Integrable F) (h : ∀ x y, ρ x * ρ y / ‖x - y‖ = F (x, y)) : selfRepulsion ρ = (∫ x, F x) / 2 := by
    simp only [selfRepulsion, h]; rw [← integral_prod _ i]; /-> ⊢ (∫ (z : Space × Space), F z ∂volume.prod volume) / 2 = (∫ (x : Space × Space), F x) / 2 -/ rfl
  have a (i j) := sr ((φ i).1 * (φ j).1) _ ((((I i j 0).add (I j i 0)).sub (I i j 1)).div_const 2) fun x y => by simp [wd]; /-> i j : ℕ;  x y : Space  ⊢ ↑(φ i) x * ↑(φ j) x * (↑(φ i) y * ↑(φ j) y) / ‖x - y‖ = (‖x - y‖⁻¹ * (↑(φ i) x * ↑(φ j) y) ^ 2 + ‖x - y‖⁻¹ * (↑(φ j) x * ↑(φ i) y) ^ 2 - ‖x - y‖⁻¹ * (↑(φ i) x * ↑(φ j) y - ↑(φ j) x * ↑(φ i) y) ^ 2) / 2 -/ ring
  --> a : ∀ (i j : ℕ), selfRepulsion (↑(φ i) * ↑(φ j)) = (∫ (x : Space × Space), (((fun x => ‖x.1 - x.2‖⁻¹ * ↑(wd (φ i) (φ j) 0) x ^ 2) + fun x => ‖x.1 - x.2‖⁻¹ * ↑(wd (φ j) (φ i) 0) x ^ 2) - fun x => ‖x.1 - x.2‖⁻¹ * ↑(wd (φ i) (φ j) 1) x ^ 2) x / 2) / 2
  have I2 (i) := integrable_finset_sum (range 3) fun j _ => I i j 0
  --> I2 : ∀ (i : ℕ), Integrable (fun a => ∑ i_1 ∈ range 3, ‖a.1 - a.2‖⁻¹ * ↑(wd (φ i) (φ i_1) 0) a ^ 2) volume
  have b := sr (fun r => (∑ i : Fin 3, (φ i).1 r ^ 2) + ∑ i : Fin 3, (φ i).1 r ^ 2) _ ((integrable_finset_sum (range 3) fun i _ => I2 i).const_mul 4) fun x y => by
    --> x y : Space
    --> ⊢ (∑ i, ↑(φ ↑i) x ^ 2 + ∑ i, ↑(φ ↑i) x ^ 2) * (∑ i, ↑(φ ↑i) y ^ 2 + ∑ i, ↑(φ ↑i) y ^ 2) / ‖x - y‖ = 4 * ∑ i ∈ range 3, ∑ i_1 ∈ range 3, ‖(x, y).1 - (x, y).2‖⁻¹ * ↑(wd (φ i) (φ i_1) 0) (x, y) ^ 2
    simp [wd, sum_range_succ, Fin.sum_univ_three]; ring
  --> b : (selfRepulsion fun r => ∑ i, ↑(φ ↑i) r ^ 2 + ∑ i, ↑(φ ↑i) r ^ 2) = (∫ (x : Space × Space), 4 * ∑ i ∈ range 3, ∑ i_1 ∈ range 3, ‖x.1 - x.2‖⁻¹ * ↑(wd (φ i) (φ i_1) 0) x ^ 2) / 2
  rw [integral_const_mul, integral_finset_sum _ fun i _ => I2 i] at b
  --> b : … = (4 * ∑ i ∈ range 3, ∫ (a : Space × Space), ∑ i_1 ∈ range 3, ‖a.1 - a.2‖⁻¹ * ↑(wd (φ i) (φ i_1) 0) a ^ 2) / 2
  have d : ∫ r, (nuclei.map fun n => n.1 / ‖r - n.2‖).sum * ((∑ i : Fin 3, (φ i).1 r ^ 2) + ∑ i : Fin 3, (φ i).1 r ^ 2) = -2 * sm i 3, ∫ x, VN Inv.inv Inv.inv x * (φ i).1 x ^ 2 := by
    rw [← integral_finset_sum _ fun i _ => (nucI continuous_id' (ni (φ i)).b (coul1 (c i))).1, ← integral_const_mul]
    --> ⊢ … = ∫ (a : Space), -2 * ∑ i ∈ range 3, VN Inv.inv Inv.inv a * ↑(φ i) a ^ 2
    congr 1; ext x; simp only [nucS, sum_range, ← mul_sum]; /-> x : Space  ⊢ -VN Inv.inv Inv.inv x * (∑ i, ↑(φ ↑i) x ^ 2 + ∑ i, ↑(φ ↑i) x ^ 2) = -2 * (VN Inv.inv Inv.inv x * ∑ i, ↑(φ ↑i) x ^ 2) -/ ring
  have g (f : NS) : gradientEnergy f.1 = KK f f / 2 := by simp only [gradientEnergy, ← KKe, ← integral_div, sum_div]; /-> ⊢ ∫ (r : Space), ∑ k, (fderiv ℝ (↑f) r) (EuclideanSpace.single k 1) ^ 2 / 2 = ∫ (a : Space), ∑ i, dv (ee i) (↑f) a ^ 2 / 2 -/ rfl
  rw [hartreeFock, electrostatic, b, d, nucR]
  --> ⊢ ((oneSpin fun i => ↑(φ ↑i)) + oneSpin fun i => ↑(φ ↑i)) + (EN + (4 * ∑ i ∈ range 3, ∫ (a : Space × Space), ∑ i_1 ∈ range 3, ‖a.1 - a.2‖⁻¹ * ↑(wd (φ i) (φ i_1) 0) a ^ 2) / 2 - -2 * ∑ i ∈ range 3, …) = EN + ∑ i ∈ range 3, (KK (φ i) (φ i) + 2 * ∫ (x : Space), VN Inv.inv Inv.inv x * ↑(φ i) x ^ 2) + …
  simp only [oneSpin, a, g, integral_div, fun i => integral_finset_sum (range 3) fun j _ => I i j 0, fun i j => integral_sub' ((I i j 0).add (I j i 0)) (I i j 1), fun i j => integral_add' (I i j 0) (I j i 0), C2]
  simp only [sum_range, Fin.sum_univ_three]; ring
def HFS := {E | ∃ φ : Fin 3 → Space → ℝ, AreOrbitals φ ∧ E = hartreeFock nuclei φ φ}
def eHF (o : ℕ → ℕ) (x : HU) := EN + (sm i 3, 2 * x.1 (o i) (o i)) + sm i 3, sm j 3, (2 * x.2 (o i) (o j) (o i) (o j) - x.2 (o i) (o j) (o j) (o i))
lemma KK0 (f) : 0 ≤ KK f f := sum_nonneg fun _ _ => ipP.p _
theorem hfU {a u γ M φ e} (ha : LoB a) (hu : UpB u γ) {κ} (hκ : 1/2 + 24 * γ ≤ κ) (o : ON np M φ) (hM : 3 ≤ M) (l : eHF id (ints κ (VNb ha.1 ha.1) hu.1 φ) < e) : ∃ E ∈ HFS, E ≤ e := by
  obtain ⟨φ, o, c, l⟩ := cutoff o (eHF id) (by unfold eHF; fun_prop) l
  --> o✝ : ON np M φ✝;  l✝ : eHF id (ints κ ⋯ ⋯ φ✝) < e;  c : ∀ (p : ℕ), HasCompactSupport ↑(φ p)
  refine ⟨_, ⟨fun i : Fin 3 => (φ i).1, ⟨fun i => ⟨(ni _).s, c _⟩, fun i j => ?_⟩, rfl⟩, le_trans ?_ l.le⟩
  --> i j : Fin 3
  --> ⊢ ∫ (r : Space), (fun i => ↑(φ ↑i)) i r * (fun i => ↑(φ ↑i)) j r = if i = j then 1 else 0
  · simpa [np_io, ip_ap, Fin.ext_iff] using o i (by omega) j (by omega)
  --> ⊢ (hartreeFock nuclei (fun i => ↑(φ ↑i)) fun i => ↑(φ ↑i)) ≤ eHF id (ints κ ⋯ ⋯ φ)
  have g0 := hu.2.1
  --> g0 : 0 ≤ γ
  have k (t) := sml (n := 3) fun i hi => sml (n := 3) fun j hj => show C2 Inv.inv (wd (φ i) (φ j) t) ≤ wp hu.1.r12 (wd (φ i) (φ j) t) (wd (φ i) (φ j) t) + 8 * γ * (KK (φ i) (φ i) + t^2 * KK (φ j) (φ j)) by
    have := (coul2 (wdCS (c i) (c j) t)).u hu
    --> this : ∫ (x : Space × Space), ‖x.1 - x.2‖⁻¹ * ↑(wd (φ i) (φ j) t) x ^ 2 ≤ (∫ (x : Space × Space), u ‖x.1 - x.2‖ * ↑(wd (φ i) (φ j) t) x ^ 2) + 4 * γ * ∫ (x : Space × Space), ∑ k, dv (ee k, 0) (↑(wd (φ i) (φ j) t)) x ^ 2
    grw [wdK] at this; rw [o i (by omega) i (by omega), o j (by omega) j (by omega), if_pos rfl, if_pos rfl] at this
    --> this : … ≤ … + 4 * γ * (2 * (KK (φ i) (φ i) * 1 + t ^ 2 * KK (φ j) (φ j) * 1))
    rw [← C2e hu.1, C2, C2]; /-> ⊢ ∫ (x : Space × Space), ‖x.1 - x.2‖⁻¹ * ↑(wd (φ i) (φ j) t) x ^ 2 ≤ (∫ (x : Space × Space), u ‖x.1 - x.2‖ * ↑(wd (φ i) (φ j) t) x ^ 2) + … -/ linarith
  --> k : ∀ (t : ℝ), ∑ i ∈ range 3, ∑ i_1 ∈ range 3, C2 Inv.inv (wd (φ i) (φ i_1) t) ≤ ∑ i ∈ range 3, ∑ i_1 ∈ range 3, (((wp ⋯) (wd (φ i) (φ i_1) t)) (wd (φ i) (φ i_1) t) + 8 * γ * (KK (φ i) (φ i) + t ^ 2 * KK (φ i_1) (φ i_1)))
  have w (f g t) : wp hu.1.r12 (wd f g t) (wd f g t) = (1 + t^2) * U4 hu.1 (io f) (io g) (io f) (io g) - 2 * t * U4 hu.1 (io f) (io g) (io g) (io f) := by
    unfold wd; bl; simp only [← U4.eq_1 hu.1, U4_sw hu.1 (io g) (io f)]; /-> ⊢ U4 ⋯ (io f) (io g) (io f) (io g) - t * U4 ⋯ (io f) (io g) (io g) (io f) - t * (U4 ⋯ (io f) (io g) (io g) (io f) - t * U4 ⋯ (io f) (io g) (io f) (io g)) = … -/ ring
  have n := sml (n := 3) fun i _ => add_le_add ((nucI continuous_id' (ni (φ i)).b (coul1 (c i))).2.2 ha) (mul_le_mul_of_nonneg_right hκ (KK0 (φ i)))
  --> n : ∑ i ∈ range 3, ((∫ (x : Space), VN Inv.inv Inv.inv x * ↑(φ i) x ^ 2) + (1 / 2 + 24 * γ) * KK (φ i) (φ i)) ≤ ∑ i ∈ range 3, ((∫ (x : Space), VN a a x * ↑(φ i) x ^ 2) + κ * KK (φ i) (φ i))
  simp only [w] at k
  --> k : ∀ (t : ℝ), … ≤ ∑ x ∈ range 3, ∑ x_1 ∈ range 3, ((1 + t ^ 2) * U4 ⋯ (io (φ x)) (io (φ x_1)) (io (φ x)) (io (φ x_1)) - 2 * t * U4 ⋯ (io (φ x)) (io (φ x_1)) (io (φ x_1)) (io (φ x)) + 8 * γ * (KK (φ x) (φ x) + t ^ 2 * KK (φ x_1) (φ x_1)))
  rw [hfE φ c]; simp only [eHF, ints, id, hq_ap, wp_ap, io_ap, ← sq, sum_range_succ, sum_range_zero] at k n ⊢
  linarith [k 0, k 1]
lemma rdm3 (M) (c : ℕ → ℕ → ℝ) {V : Type} [AddCommGroup V] [Module ℝ V] (B : BF V) (P : Pos B) (φ ψ : ℕ → V) (o : ON B M φ) (o' : ON B 3 ψ) (hc : ∀ i p, c i p = B (φ p) (ψ i)) :
    RDM M (fun p q => sm i 3, c i p * c i q) (fun p q r s => sm i 3, sm j 3, (c i p * c i r * (c j q * c j s) - c i p * c j r * (c j q * c i s))) 3 := by
  let m (L : ℕ → ℕ → ℝ) (i j : ℕ) := sm p M, sm q M, L p q * (c i p * c j q)
  have e1 (L) : v1 M (fun p q => sm i 3, c i p * c i q) L = sm i 3, m L i i := by simp only [v1, m, mul_sum, sum_comm (t := range 3) (s := range M)]
  have e2 (L K : ℕ → ℕ → ℝ) : v2 M (fun p q r s => sm i 3, sm j 3, (c i p * c i r * (c j q * c j s) - c i p * c j r * (c j q * c i s))) (fun p q r s => L p r * K q s) = sm i 3, sm j 3, (m L i i * m K j j - m L i j * m K j i) := by
    simp only [v2, mul_sum, s4sum]; sc; sc; simp only [m, sum_mul_sum, s4, ← sum_sub_distrib]; scr
  have Q := P.perp o
  --> Q : Pos (perp B M φ)
  have md (i) (hi : i < 3) (j) (hj : j < 3) : m dl i j = (if i = j then 1 else 0) - perp B M φ (ψ i) (ψ j) := by
    rw [perp_ap, o' i hi j hj, sub_sub_cancel]; /-> ⊢ m dl i j = ∑ p ∈ range M, (B (φ p)) (ψ i) * (B (φ p)) (ψ j) -/ exact smc fun p hp => by simp [dl, hp, hc]
  have mf (f : ℕ → ℝ) (i j) : m (fun p q => f p * f q) i j = (sm p M, f p * c i p) * sm p M, f p * c j p := by simp only [m, sum_mul_sum]; /-> ⊢ ∑ x ∈ range M, ∑ x_1 ∈ range M, f x * f x_1 * (c i x * c j x_1) = ∑ i_1 ∈ range M, ∑ j_1 ∈ range M, f i_1 * c i i_1 * (f j_1 * c j j_1) -/ scr
  have bs (f : ℕ → ℝ) (a : ℕ → ℝ) : 2 * (sm i 3, a i * sm p M, f p * c i p) ≤ (sm p M, f p * f p) + sm i 3, sm j 3, a i * a j * m dl i j := by
    have : ∀ i j, m dl i j = sm p M, c i p * c j p := fun i j => smc fun p hp => by simp [dl, hp]
    simp only [this, sum_range_succ, sum_range_zero, zero_add, mul_sum, ← sum_add_distrib]
    --> ⊢ ∑ i ∈ range M, 2 * (a 0 * (f i * c 0 i) + a 1 * (f i * c 1 i) + a 2 * (f i * c 2 i)) ≤ ∑ x ∈ range M, (f x * f x + (a 0 * a 0 * (c 0 x * c 0 x) + a 0 * a 1 * (c 0 x * c 1 x) + a 0 * a 2 * (c 0 x * c 2 x) + (a 1 * a 0 * (c 1 x * c 0 x) + a 1 * a 1 * (c 1 x * c 1 x) + a 1 * a 2 * (c 1 x * c 2 x)) + (a 2 * a 0 * (c 2 x * c 0 x) + a 2 * a 1 * (c 2 x * c 1 x) + a 2 * a 2 * (c 2 x * c 2 x))))
    exact sml fun p _ => by linarith [sq_nonneg (f p - a 0 * c 0 p - a 1 * c 1 p - a 2 * c 2 p)]
  generalize perp B M φ = q at *
  --> q : BF V;  Q : Pos q;  md : ∀ i < 3, ∀ j < 3, m dl i j = (if i = j then 1 else 0) - (q (ψ i)) (ψ j)
  have b2 (f : ℕ → ℝ) : (sm i 3, (sm p M, f p * c i p)^2) ≤ sm p M, f p * f p := by
    have := (P.perp o').p (sm p M, f p • φ p)
    --> this : 0 ≤ ((perp B 3 ψ) (∑ p ∈ range M, f p • φ p)) (∑ p ∈ range M, f p • φ p)
    rw [perp_ap, bq, qf_congr _ o, qf_diag] at this; simp only [bsr, one_mul, sq] at this ⊢
    --> this : 0 ≤ ∑ x ∈ range M, f x * f x - ∑ x ∈ range 3, (∑ i ∈ range M, f i * (B (ψ x)) (φ i)) * ∑ i ∈ range M, f i * (B (ψ x)) (φ i)
    --> ⊢ ∑ x ∈ range 3, (∑ p ∈ range M, f p * c x p) * ∑ p ∈ range M, f p * c x p ≤ ∑ p ∈ range M, f p * f p
    simp only [hc, P.s (φ _) (ψ _)]; /-> ⊢ ∑ x ∈ range 3, (∑ x_1 ∈ range M, f x_1 * (B (ψ x)) (φ x_1)) * ∑ x_1 ∈ range M, f x_1 * (B (ψ x)) (φ x_1) ≤ ∑ p ∈ range M, f p * f p -/ linarith
  constructor
  --> ⊢ ∀ (p q r s : ℕ), … = ∑ i ∈ range 3, ∑ j ∈ range 3, (c i q * c i s * (c j p * c j r) - c i q * c j s * (c j p * c i r))
  · intro p q r s; rw [sum_comm]; /-> Q : Pos q✝;  md : ∀ i < 3, ∀ j < 3, m dl i j = (if i = j then 1 else 0) - (q✝ (ψ i)) (ψ j);  p q r s : ℕ  ⊢ ∑ y ∈ range 3, ∑ x ∈ range 3, (c x p * c x r * (c y q * c y s) - c x p * c y r * (c y q * c x s)) = … -/ scr
  --> ⊢ ∀ (L : ℕ → ℕ → ℝ) (l : ℝ), 0 ≤ ((v1 M … fun p q => ∑ r ∈ range M, L r p * L r q) + v2 M … fun p q r s => L r p * L q s) + 2 * l * v1 M (fun p q => ∑ i ∈ range 3, c i p * c i q) L + l ^ 2
  · intro L l; rw [e1, e1, e2 (fun p r => L r p) L]
    --> L : ℕ → ℕ → ℝ;  l : ℝ
    --> ⊢ 0 ≤ ∑ i ∈ range 3, m (fun p q => ∑ r ∈ range M, L r p * L r q) i i + ∑ i ∈ range 3, ∑ j ∈ range 3, (m (fun p r => L r p) i i * m L j j - m (fun p r => L r p) i j * m L j i) + 2 * l * ∑ i ∈ range 3, m L i i + l ^ 2
    have t (i j) : m (fun p r => L r p) i j = m L j i := by simp only [m]; rw [sum_comm]; /-> ⊢ ∑ y ∈ range M, ∑ x ∈ range M, L y x * (c i x * c j y) = ∑ p ∈ range M, ∑ q ∈ range M, L p q * (c j p * c i q) -/ scr
    have k (i) : (sm j 3, m L j i ^ 2) ≤ m (fun p q => sm r M, L r p * L r q) i i := by
      refine le_trans (le_of_eq ?_) ((b2 fun p => sm q M, L p q * c i q).trans_eq ?_)
      --> ⊢ ∑ j ∈ range 3, m L j i ^ 2 = ∑ i_1 ∈ range 3, (∑ p ∈ range M, (∑ q ∈ range M, L p q * c i q) * c i_1 p) ^ 2
      · sc; congr 1; simp only [m, sum_mul]; /-> x✝ : x✝¹ ∈ range 3  ⊢ ∑ p ∈ range M, ∑ q ∈ range M, L p q * (c x✝¹ p * c i q) = ∑ x ∈ range M, ∑ i_1 ∈ range M, L x i_1 * c i i_1 * c x✝¹ x -/ scr
      --> ⊢ ∑ p ∈ range M, (∑ q ∈ range M, L p q * c i q) * ∑ q ∈ range M, L p q * c i q = …
      · simp only [← sq, ← qf_gram, qf, m]; /-> ⊢ ∑ x ∈ range M, ∑ x_1 ∈ range M, (c i x * ∑ k ∈ range M, L k x * L k x_1) * c i x_1 = ∑ x ∈ range M, ∑ x_1 ∈ range M, (∑ r ∈ range M, L r x * L r x_1) * (c i x * c i x_1) -/ scr
    simp only [t, sum_range_succ, sum_range_zero] at k ⊢
    --> k : ∀ (i : ℕ), 0 + m L 0 i ^ 2 + m L 1 i ^ 2 + m L 2 i ^ 2 ≤ m (fun p q => ∑ r ∈ range M, L r p * L r q) i i
    --> ⊢ (long)
    linarith [k 0, k 1, k 2, sq_nonneg (m L 0 0 + m L 1 1 + m L 2 2 + l)]
  --> ⊢ 3 = 6 → ∀ (L : ℕ → ℕ → ℝ), 0 ≤ ((3 * v1 M … fun p q => ∑ r ∈ range M, L r p * L r q) - v2 M … fun p q r s => L r p * L q s) - 2 * v2 M (fun p q r s => ∑ i ∈ range 3, ∑ j ∈ range 3, (c i p * c i r * (c j q * c j s) - c i p * c j r * (c j q * c i s))) fun p q r s => L s p * L q r
  · norm_num
  --> ⊢ ∀ (f : ℕ → ℝ), 0 ≤ vX M … … 3 fun p q => f p * f q
  · intro f; rw [vX, e1, e2 (fun p q => f p * f q)]; simp only [mf]
    --> f : ℕ → ℝ
    --> ⊢ 0 ≤ (3 - 1) * ∑ x ∈ range 3, (∑ p ∈ range M, f p * c x p) * ∑ p ∈ range M, f p * c x p - ∑ x ∈ range 3, ∑ x_1 ∈ range 3, (((∑ p ∈ range M, f p * c x p) * ∑ p ∈ range M, f p * c x p) * m dl x_1 x_1 - ((∑ p ∈ range M, f p * c x p) * ∑ p ∈ range M, f p * c x_1 p) * m dl x_1 x)
    have k (i j) := Q.p ((sm p M, f p * c i p) • ψ j - (sm p M, f p * c j p) • ψ i); bl at k
    --> k : ∀ (i j : ℕ), 0 ≤ (∑ p ∈ range M, f p * c i p) * ((∑ p ∈ range M, f p * c i p) * (q (ψ j)) (ψ j) - (∑ p ∈ range M, f p * c j p) * (q (ψ i)) (ψ j)) - (∑ p ∈ range M, f p * c j p) * ((∑ p ∈ range M, f p * c i p) * (q (ψ j)) (ψ i) - (∑ p ∈ range M, f p * c j p) * (q (ψ i)) (ψ i))
    norm_num [sum_range_succ, md]; linarith [k 0 1, k 0 2, k 1 2]
  --> ⊢ ∀ (f : ℕ → ℝ), (vX M … … 3 fun p q => f p * f q) ≤ (3 / 3 * ∑ p ∈ range M, f p * f p) * (3 - v1 M (fun p q => ∑ i ∈ range 3, c i p * c i q) dl)
  · intro f; rw [vX, e1, e1, e2 (fun p q => f p * f q)]; simp only [mf]
    --> f : ℕ → ℝ
    --> ⊢ (3 - 1) * ∑ x ∈ range 3, (∑ p ∈ range M, f p * c x p) * ∑ p ∈ range M, f p * c x p - ∑ x ∈ range 3, ∑ x_1 ∈ range 3, (((∑ p ∈ range M, f p * c x p) * ∑ p ∈ range M, f p * c x p) * m dl x_1 x_1 - ((∑ p ∈ range M, f p * c x p) * ∑ p ∈ range M, f p * c x_1 p) * m dl x_1 x) ≤ (3 / 3 * ∑ p ∈ range M, f p * f p) * (3 - ∑ i ∈ range 3, m dl i i)
    have k := Q.p (sm i 3, (sm p M, f p * c i p) • ψ i); rw [bq, qf] at k
    --> k : 0 ≤ ∑ i ∈ range 3, ∑ j ∈ range 3, (∑ p ∈ range M, f p * c i p) * (q (ψ i)) (ψ j) * ∑ p ∈ range M, f p * c j p
    have l := mul_le_mul_of_nonneg_right (b2 f) (smn (n := 3) fun i _ => Q.p (ψ i))
    --> l : (∑ i ∈ range 3, (∑ p ∈ range M, f p * c i p) ^ 2) * ∑ i ∈ range 3, (q (ψ i)) (ψ i) ≤ (∑ p ∈ range M, f p * f p) * ∑ i ∈ range 3, (q (ψ i)) (ψ i)
    norm_num [sum_range_succ, md] at k l ⊢; /-> l : ((∑ p ∈ range M, f p * c 0 p) ^ 2 + (∑ p ∈ range M, f p * c 1 p) ^ 2 + (∑ p ∈ range M, f p * c 2 p) ^ 2) * ((q (ψ 0)) (ψ 0) + (q (ψ 1)) (ψ 1) + (q (ψ 2)) (ψ 2)) ≤ (∑ p ∈ range M, f p * f p) * ((q (ψ 0)) (ψ 0) + (q (ψ 1)) (ψ 1) + (q (ψ 2)) (ψ 2))  ⊢ (long) -/ linarith
  --> ⊢ vX M … … 3 dl ≤ (3 - 1) * (3 - v1 M (fun p q => ∑ i ∈ range 3, c i p * c i q) dl)
  · rw [vX, e1, e2]; norm_num [sum_range_succ, md]
    rw [Q.s (ψ 1) (ψ 0), Q.s (ψ 2) (ψ 0), Q.s (ψ 2) (ψ 1)]
    linarith [Q.cs (ψ 0) (ψ 1), Q.cs (ψ 0) (ψ 2), Q.cs (ψ 1) (ψ 2)]
theorem hfL {a b α β κ V M φ h1 ε Y w k C e η θ} {U : Space → ℝ} {hV : BC V} (ha : UpB a α) (hb : UpB b β) (hκ : κ = 1/2 - (16 * α + 8 * β)) (o : ON np M φ)
    (o1 : OneB κ hV M φ h1 ε) (o2 : TwoB 1 M (fun p => io (φ p)) Y w) (hw : BC w) (hk : BC k) (lo : ∀ r > 0, w r + η ≤ r⁻¹) (lk : ∀ r > 0, k r + θ ≤ r⁻¹) (eV : ∀ x, V x = VN a b x + U x)
    (ons : ∀ ρ : L1, 2 * (∫ x, U x * ρ.1 x) - C ≤ ∫ x : Space × Space, k ‖x.1 - x.2‖ * (ρ.1 x.1 * ρ.1 x.2)) (ce : ∀ γ Γ, RDM M γ Γ 3 → 0 ≤ v1 M γ h1 + v2 M Γ Y / 2 + e) :
    ∀ E ∈ HFS, EN + 6 * ε - 2 * e - C + 6 * η + 9 * θ ≤ E := by
  rintro _ ⟨χ, h, rfl⟩
  --> χ : Fin 3 → Space → ℝ;  h : AreOrbitals χ
  --> ⊢ EN + 6 * ε - 2 * e - C + 6 * η + 9 * θ ≤ hartreeFock nuclei χ χ
  obtain ⟨ψ, c, rfl⟩ : ∃ ψ : ℕ → NS, (∀ p, HasCompactSupport (ψ p).1) ∧ χ = fun i : Fin 3 => (ψ i).1 :=
    ⟨fun i => ⟨χ (Fin.ofNat 3 i), Nice.cpt (h.1 _).1 (h.1 _).2⟩, fun _ => (h.1 _).2, by simp⟩
  --> ⊢ EN + 6 * ε - 2 * e - C + 6 * η + 9 * θ ≤ hartreeFock nuclei (fun i => ↑(ψ ↑i)) fun i => ↑(ψ ↑i)
  have o' : ON np 3 ψ := fun i hi j hj => by simpa [np_io, ip_ap] using h.2 ⟨i, hi⟩ ⟨j, hj⟩
  have r := ce _ _ (rdm3 M _ np npP φ ψ o o' fun _ _ => rfl)
  --> r : 0 ≤ v1 M (fun p q => ∑ i ∈ range 3, (np (φ p)) (ψ i) * (np (φ q)) (ψ i)) h1 + v2 M (fun p q r s => ∑ i ∈ range 3, ∑ j ∈ range 3, ((np (φ p)) (ψ i) * (np (φ r)) (ψ i) * ((np (φ q)) (ψ j) * (np (φ s)) (ψ j)) - (np (φ p)) (ψ i) * (np (φ r)) (ψ j) * ((np (φ q)) (ψ j) * (np (φ s)) (ψ i)))) Y / 2 + e
  have r1 : v1 M (fun p q => sm i 3, np (φ p) (ψ i) * np (φ q) (ψ i)) h1 = sm i 3, qf M h1 fun p => np (φ p) (ψ i) := by
    simp only [v1, qf, mul_sum, sum_comm (t := range 3) (s := range M)]; /-> ⊢ ∑ y ∈ range 3, ∑ x ∈ range M, ∑ x_1 ∈ range M, h1 x x_1 * ((np (φ x)) (ψ y) * (np (φ x_1)) (ψ y)) = ∑ i ∈ range 3, ∑ x ∈ range M, ∑ x_1 ∈ range M, (np (φ x)) (ψ i) * h1 x x_1 * (np (φ x_1)) (ψ i) -/ scr
  have r2 : 2 * v2 M (fun p q r s => sm i 3, sm j 3, (np (φ p) (ψ i) * np (φ r) (ψ i) * (np (φ q) (ψ j) * np (φ s) (ψ j)) - np (φ p) (ψ i) * np (φ r) (ψ j) * (np (φ q) (ψ j) * np (φ s) (ψ i)))) Y ≤ sm i 3, sm j 3, C2 w (wd (ψ i) (ψ j) 1) := by
    refine le_trans (le_of_eq ?_) (sml fun i _ => sml fun j _ => o2 (wd (ψ i) (ψ j) 1) (.inr ⟨rfl, fun a b => by simp [wd, ip_tp]; /-> ha : UpB a✝ α;  hb : UpB b✝ β;  eV : ∀ (x : Space), V x = VN a✝ b✝ x + U x;  i : ℕ;  x✝¹ : i < 3;  j : ℕ;  x✝ : j < 3;  a b : ↥L1  ⊢ (ip a) (io (ψ i)) * (ip b) (io (ψ j)) - (ip a) (io (ψ j)) * (ip b) (io (ψ i)) = (ip b) (io (ψ j)) * (ip a) (io (ψ i)) - (ip b) (io (ψ i)) * (ip a) (io (ψ j)) -/ ring⟩))
    --> ⊢ … = ∑ i ∈ range 3, ∑ i_1 ∈ range 3, s4 M fun p q r s => Y p q r s * ((ip ((tp ((fun p => io (φ p)) p)) ((fun p => io (φ p)) q))) (wd (ψ i) (ψ i_1) 1) * (ip ((tp ((fun p => io (φ p)) r)) ((fun p => io (φ p)) s))) (wd (ψ i) (ψ i_1) 1))
    simp only [← s4sum, v2, ← s4mul]; refine s4c fun p q r s => ?_
    --> p q r s : ℕ
    --> ⊢ 2 * (Y p q r s * …) = ∑ i ∈ range 3, ∑ i_1 ∈ range 3, Y p q r s * ((ip ((tp (io (φ p))) (io (φ q)))) (wd (ψ i) (ψ i_1) 1) * (ip ((tp (io (φ r))) (io (φ s)))) (wd (ψ i) (ψ i_1) 1))
    simp only [wd, map_sub, one_smul, ip_tp, np_io, sum_range_succ, sum_range_zero]; ring
  rw [r1] at r; generalize v2 M _ Y = y at r r2
  --> y : ℝ;  r : 0 ≤ (∑ i ∈ range 3, qf M h1 fun p => (np (φ p)) (ψ i)) + y / 2 + e
  --> r2 : 2 * y ≤ ∑ i ∈ range 3, ∑ j ∈ range 3, C2 w (wd (ψ i) (ψ j) 1)
  have l {u : ℝ → ℝ} {η} (hu : BC u) (lo : ∀ r > 0, u r + η ≤ r⁻¹) (t) := sml (n := 3) fun i hi => sml (n := 3) fun j hj => show C2 u (wd (ψ i) (ψ j) t) + η * (1 + t^2 - if i = j then 2 * t else 0) ≤ C2 Inv.inv (wd (ψ i) (ψ j) t) by
    refine le_trans (le_of_eq ?_) ((coul2 (wdCS (c i) (c j) t)).l ⟨hu.add (.const η), lo⟩)
    --> ⊢ … = ∫ (x : Space × Space), (u ‖x.1 - x.2‖ + η) * ↑(wd (ψ i) (ψ j) t) x ^ 2
    simp only [add_mul]; rw [integral_add (hu.r12.bi (bi _).sq).i ((bi _).sq.cm η).i, integral_const_mul, C2]; congr 2
    --> ⊢ (1 + t ^ 2 - if i = j then 2 * t else 0) = ∫ (a : Space × Space), ↑(wd (ψ i) (ψ j) t) a ^ 2
    simp only [sq, ← ip_ap, wd]; bl; simp only [ip_tp, ← np_io, o' i hi j hj, o' j hj i hi, o' i hi i hi, o' j hj j hj]; /-> ⊢ (1 + t * t - if i = j then 2 * t else 0) = ((if True then 1 else 0) * if True then 1 else 0) - t * ((if j = i then 1 else 0) * if i = j then 1 else 0) - t * (((if i = j then 1 else 0) * if j = i then 1 else 0) - t * ((if True then 1 else 0) * if True then 1 else 0)) -/ grind
  --> l : ∀ {u : ℝ → ℝ} {η : ℝ}, BC u → (∀ r > 0, u r + η ≤ r⁻¹) → ∀ (t : ℝ), ∑ i ∈ range 3, ∑ i_1 ∈ range 3, (C2 u (wd (ψ i) (ψ i_1) t) + η * (1 + t ^ 2 - if i = i_1 then 2 * t else 0)) ≤ ∑ i ∈ range 3, ∑ i_1 ∈ range 3, C2 Inv.inv (wd (ψ i) (ψ i_1) t)
  have l1 := l hw lo 1; have l2 := l hk lk 0
  --> l1 : ∑ i ∈ range 3, ∑ i_1 ∈ range 3, (C2 w (wd (ψ i) (ψ i_1) 1) + η * (1 + 1 ^ 2 - if i = i_1 then 2 * 1 else 0)) ≤ ∑ i ∈ range 3, ∑ i_1 ∈ range 3, C2 Inv.inv (wd (ψ i) (ψ i_1) 1)
  --> l2 : ∑ i ∈ range 3, ∑ i_1 ∈ range 3, (C2 k (wd (ψ i) (ψ i_1) 0) + θ * (1 + 0 ^ 2 - if i = i_1 then 2 * 0 else 0)) ≤ ∑ i ∈ range 3, ∑ i_1 ∈ range 3, C2 Inv.inv (wd (ψ i) (ψ i_1) 0)
  have n := sml (n := 3) fun i _ => (nucI continuous_id' (ni (ψ i)).b (coul1 (c i))).2.1 ha hb
  --> n : ∑ i ∈ range 3, ((∫ (x : Space), VN a b x * ↑(ψ i) x ^ 2) - (16 * α + 8 * β) * KK (ψ i) (ψ i)) ≤ ∑ i ∈ range 3, ∫ (x : Space), VN Inv.inv Inv.inv x * ↑(ψ i) x ^ 2
  have bU : BC U := (hV.add ((VNb ha.1 hb.1).cm (-1))).cg fun x => by rw [eV]; /-> x : Space  ⊢ U x = VN a b x + U x + -1 * VN a b x -/ ring
  have m := sml (n := 3) fun i hi => show (qf M h1 fun p => np (φ p) (ψ i)) + ε ≤ κ * KK (ψ i) (ψ i) + ((∫ x, VN a b x * (ψ i).1 x ^ 2) + ∫ x, U x * (ψ i).1 x ^ 2) by
    rw [← integral_add ((VNb ha.1 hb.1).bi (ni _).b.sq).i (bU.bi (ni _).b.sq).i]
    --> ⊢ … ≤ κ * KK (ψ i) (ψ i) + ∫ (a_1 : Space), VN a b a_1 * ↑(ψ i) a_1 ^ 2 + U a_1 * ↑(ψ i) a_1 ^ 2
    simpa [o' i hi i hi, hq_ap, wp_ap, eV, add_mul, sq] using o1 (ψ i)
  --> m : ∑ i ∈ range 3, ((qf M h1 fun p => (np (φ p)) (ψ i)) + ε) ≤ ∑ i ∈ range 3, (κ * KK (ψ i) (ψ i) + ((∫ (x : Space), VN a b x * ↑(ψ i) x ^ 2) + ∫ (x : Space), U x * ↑(ψ i) x ^ 2))
  have s : 2 * (sm i 3, ∫ x, U x * (ψ i).1 x ^ 2) - C ≤ sm i 3, sm j 3, C2 k (wd (ψ i) (ψ j) 0) := by
    have b (i j) := hk.r12.bi (bi (wd (ψ i) (ψ j) 0)).sq
    --> hb : UpB b✝ β;  eV : ∀ (x : Space), V x = VN a b✝ x + U x
    --> n : ∑ i ∈ range 3, ((∫ (x : Space), VN a b✝ x * ↑(ψ i) x ^ 2) - (16 * α + 8 * β) * KK (ψ i) (ψ i)) ≤ …
    --> m : … ≤ ∑ i ∈ range 3, (κ * KK (ψ i) (ψ i) + ((∫ (x : Space), VN a b✝ x * ↑(ψ i) x ^ 2) + ∫ (x : Space), U x * ↑(ψ i) x ^ 2))
    --> b : ∀ (i j : ℕ), BI fun x => k ‖x.1 - x.2‖ * ↑(wd (ψ i) (ψ j) 0) x ^ 2
    simp only [C2, fun i => (isum (range 3) (b i)).symm]
    --> ⊢ … ≤ ∑ i ∈ range 3, ∫ (x : Space × Space), ∑ i_1 ∈ range 3, k ‖x.1 - x.2‖ * ↑(wd (ψ i) (ψ i_1) 0) x ^ 2
    rw [← isum _ fun i => BI.sum _ (b i), ← isum _ fun i => bU.bi (ni (ψ i)).b.sq]
    --> ⊢ (2 * ∫ (x : Space), ∑ i ∈ range 3, U x * ↑(ψ i) x ^ 2) - C ≤ ∫ (x : Space × Space), ∑ i ∈ range 3, …
    have := ons (BI.sum (range 3) fun i => (ni (ψ i)).b.sq).v
    --> this : (2 * ∫ (x : Space), U x * ↑⋯.v x) - C ≤ ∫ (x : Space × Space), k ‖x.1 - x.2‖ * (↑⋯.v x.1 * ↑⋯.v x.2)
    simp only [BI.v_ap, sum_mul_sum] at this
    --> this : (2 * ∫ (x : Space), U x * ∑ i ∈ range 3, ↑(ψ i) x ^ 2) - C ≤ ∫ (x : Space × Space), k ‖x.1 - x.2‖ * ∑ i ∈ range 3, ∑ j ∈ range 3, ↑(ψ i) x.1 ^ 2 * ↑(ψ j) x.2 ^ 2
    simpa [wd, mul_pow, mul_sum] using this
  rw [hfE ψ c]; rw [hκ] at m
  --> m : … ≤ ∑ i ∈ range 3, ((1 / 2 - (16 * α + 8 * β)) * KK (ψ i) (ψ i) + …)
  --> ⊢ … ≤ EN + ∑ i ∈ range 3, (KK (ψ i) (ψ i) + 2 * ∫ (x : Space), VN Inv.inv Inv.inv x * ↑(ψ i) x ^ 2) + ∑ i ∈ range 3, ∑ j ∈ range 3, (C2 Inv.inv (wd (ψ i) (ψ j) 0) + C2 Inv.inv (wd (ψ i) (ψ j) 1) / 2)
  simp only [sum_range_succ, sum_range_zero] at r r2 l1 l2 n m s ⊢; norm_num at l1 l2
  --> r : 0 ≤ (((0 + qf M h1 fun p => (np (φ p)) (ψ 0)) + qf M h1 fun p => (np (φ p)) (ψ 1)) + qf M h1 fun p => (np (φ p)) (ψ 2)) + y / 2 + e
  --> r2 : 2 * y ≤ 0 + (0 + C2 w (wd (ψ 0) (ψ 0) 1) + C2 w (wd (ψ 0) (ψ 1) 1) + C2 w (wd (ψ 0) (ψ 2) 1)) + (0 + C2 w (wd (ψ 1) (ψ 0) 1) + C2 w (wd (ψ 1) (ψ 1) 1) + C2 w (wd (ψ 1) (ψ 2) 1)) + (0 + C2 w (wd (ψ 2) (ψ 0) 1) + C2 w (wd (ψ 2) (ψ 1) 1) + C2 w (wd (ψ 2) (ψ 2) 1))
  --> n : 0 + ((∫ (x : Space), VN a b x * ↑(ψ 0) x ^ 2) - (16 * α + 8 * β) * KK (ψ 0) (ψ 0)) + ((∫ (x : Space), VN a b x * ↑(ψ 1) x ^ 2) - (16 * α + 8 * β) * KK (ψ 1) (ψ 1)) + ((∫ (x : Space), VN a b x * ↑(ψ 2) x ^ 2) - (16 * α + 8 * β) * KK (ψ 2) (ψ 2)) ≤ ((0 + ∫ (x : Space), VN Inv.inv Inv.inv x * ↑(ψ 0) x ^ 2) + ∫ (x : Space), VN Inv.inv Inv.inv x * ↑(ψ 1) x ^ 2) + ∫ (x : Space), VN Inv.inv Inv.inv x * ↑(ψ 2) x ^ 2
  --> s : 2 * (((0 + ∫ (x : Space), U x * ↑(ψ 0) x ^ 2) + ∫ (x : Space), U x * ↑(ψ 1) x ^ 2) + ∫ (x : Space), U x * ↑(ψ 2) x ^ 2) - C ≤ 0 + (0 + C2 k (wd (ψ 0) (ψ 0) 0) + C2 k (wd (ψ 0) (ψ 1) 0) + C2 k (wd (ψ 0) (ψ 2) 0)) + (0 + C2 k (wd (ψ 1) (ψ 0) 0) + C2 k (wd (ψ 1) (ψ 1) 0) + C2 k (wd (ψ 1) (ψ 2) 0)) + (0 + C2 k (wd (ψ 2) (ψ 0) 0) + C2 k (wd (ψ 2) (ψ 1) 0) + C2 k (wd (ψ 2) (ψ 2) 0))
  --> ⊢ (long)
  linarith only [r, r2, l1, l2, n, m, s]

end
end

section
open MeasureTheory Finset Filter Topology Function open Real (exp) set_option maxHeartbeats 600000 noncomputable section

def pr (f : Fin 6 → NS) (x : Cf) := ∏ k, (f k).1 (x k)
lemma prS (f) : Sm (pr f) := contDiff_prod fun k _ => (ni (f k)).s.comp (contDiff_apply ℝ Space k)
lemma prE (f) : Env (pr f) := Env.prod fun k => (ni (f k)).b
lemma prD (f i v x) : dv (Pi.single i v) (pr f) x = dv v (f i).1 (x i) * ∏ k ∈ univ.erase i, (f k).1 (x k) := by
  have := dv_up (prS f) x i v (x i); rw [update_eq_self] at this
  --> this : dv v (fun y => pr f (update x i y)) (x i) = dv (Pi.single i v) (pr f) x
  rw [← this]; simp only [pr, pupd fun k => (f k).1, mul_comm ((f i).1 _)]; /-> ⊢ dv v (fun y => (∏ k ∈ univ.erase i, ↑(f k) (x k)) * ↑(f i) y) (x i) = … -/ rw [dv_cm (ni _).s, mul_comm]
lemma pint1 (g : Space → ℝ) (f : Fin 6 → Space → ℝ) (i) : ∫ x : Cf, g (x i) * ∏ k ∈ univ.erase i, f k (x k) = (∫ x, g x) * ∏ k ∈ univ.erase i, ∫ x, f k x := by
  have := integral_fintype_prod_volume_eq_prod (update f i g)
  --> this : ∫ (x : Fin 6 → Space), ∏ i_1, update f i g i_1 (x i_1) = ∏ i_1, ∫ (x : Space), update f i g i_1 x
  simp only [← mul_prod_erase univ _ (mem_univ i), update_self] at this
  --> this : ∫ (x : Fin 6 → Space), g (x i) * ∏ i_1 ∈ univ.erase i, update f i g i_1 (x i_1) = (∫ (x : Space), g x) * ∏ i_1 ∈ univ.erase i, ∫ (x : Space), update f i g i_1 x
  have e (k) (h : k ∈ univ.erase i) : update f i g k = f k := update_of_ne (ne_of_mem_erase h) _ _
  simpa +contextual only [e] using this
lemma pint2 {u} (hu : BC u) (f : Fin 6 → Space → ℝ) (b : ∀ k, BI (f k)) {i j} (n : i ≠ j) : ∫ x : Cf, u ‖x i - x j‖ * ∏ k, f k (x k) = (∫ y : Space × Space, u ‖y.1 - y.2‖ * (f i y.1 * f j y.2)) * ∏ k ∈ (univ.erase j).erase i, ∫ x, f k x := by
  let g (k) := if k = i ∨ k = j then om else f k
  have gi : g i = om := by simp [g]
  have gj : g j = om := by simp [g]
  have e (k) (h : k ∈ (univ.erase j).erase i) : g k = f k := by simp at h; /-> h : ¬k = i ∧ ¬k = j -/ simp [g, h]
  have A := (hu.rij i j).env (Env.prod b)
  --> A : Env fun x => u ‖x i - x j‖ * ∏ k, f k (x k)
  have B := (BC.const (∫ y : Space × Space, u ‖y.1 - y.2‖ * (f i y.1 * f j y.2))).env (Env.prod (f := g) fun k => by simp only [g]; split_ifs; /-> k : Fin 6;  h✝ : k = i ∨ k = j  ⊢ BI om -/ exacts [omB, b k])
  --> B : Env fun x => (∫ (y : Space × Space), u ‖y.1 - y.2‖ * (f i y.1 * f j y.2)) * ∏ k, g k (x k)
  have o : ∫ y : Space × Space, om y.1 * om y.2 = 1 := (integral_prod_mul om om).trans (by simp [om1])
  clear_value g
  refine (le_antisymm (sle2 A B n fun x => le_of_eq ?_) (sle2 B A n fun x => le_of_eq ?_)).trans ?_
  --> x : Cf
  --> ⊢ ∫ (y : Space × Space), u ‖up2 x i j y i - up2 x i j y j‖ * ∏ k, f k (up2 x i j y k) = ∫ (y : Space × Space), … * ∏ k, g k (up2 x i j y k)
  iterate 2
    simp only [pup2 _ n, up2i n, up2j, gi, gj]; rw [integral_const_mul, integral_mul_const, o]
    simp +contextual only [e, one_mul, ← mul_assoc, integral_mul_const]
  --> ⊢ ∫ (x : Cf), … * ∏ k, g k (x k) = (∫ (y : Space × Space), u ‖y.1 - y.2‖ * (f i y.1 * f j y.2)) * …
  rw [integral_const_mul, integral_fintype_prod_volume_eq_prod, ← mul_prod_erase univ _ (mem_univ j), ← mul_prod_erase _ _ (mem_erase.2 ⟨n, mem_univ i⟩)]
  --> ⊢ … * ((∫ (x : Space), g j x) * ((∫ (x : Space), g i x) * ∏ x ∈ (univ.erase j).erase i, ∫ (x_1 : Space), g x x_1)) = …
  simp +contextual only [e, gi, gj, om1, one_mul]
lemma iquad {ι} (s : Finset ι) (c : ι → ℝ) (f : ι → Cf → ℝ) (b : ∀ t, BI (f t)) {w} (hw : BC w) : ∫ x, w x * (∑ t ∈ s, c t * f t x)^2 = ∑ t ∈ s, ∑ t' ∈ s, c t * c t' * ∫ x, w x * (f t x * f t' x) := by
  trans wp hw (∑ t ∈ s, c t • (b t).v) (∑ t ∈ s, c t • (b t).v)
  --> ⊢ ∫ (x : Cf), w x * (∑ t ∈ s, c t * f t x) ^ 2 = ((wp hw) (∑ t ∈ s, c t • ⋯.v)) (∑ t ∈ s, c t • ⋯.v)
  · rw [wp_ap]; /-> ⊢ … = ∫ (x : Cf), w x * (↑(∑ t ∈ s, c t • ⋯.v) x * ↑(∑ t ∈ s, c t • ⋯.v) x) -/ simp [sq]
  --> ⊢ ((wp hw) (∑ t ∈ s, c t • ⋯.v)) (∑ t ∈ s, c t • ⋯.v) = …
  rw [bsl]; sc; rw [bsr, mul_sum]; sc; rw [mul_assoc]; /-> x✝³ : ι;  x✝² : x✝³ ∈ s;  x✝¹ : ι;  x✝ : x✝¹ ∈ s  ⊢ c x✝³ * (c x✝¹ * ((wp hw) ⋯.v) ⋯.v) = c x✝³ * (c x✝¹ * ∫ (x : Cf), w x * (f x✝³ x * f x✝¹ x)) -/ rfl
def k6 (x : HU) (a b : Fin 6 → ℕ) := ∑ i, x.1 (a i) (b i) * ∏ k ∈ univ.erase i, dl (a k) (b k) + (∑ i, ∑ j ∈ univ.erase i, x.2 (a i) (a j) (b i) (b j) * ∏ k ∈ (univ.erase j).erase i, dl (a k) (b k)) / 2
theorem ciU0 {a u γ M φ κ} (ha : LoB a) (hu : UpB u γ) (hκ : 1/2 + 24 * γ ≤ κ) (o : ON np M φ) (cp : ∀ p, HasCompactSupport (φ p).1)
    {ι} (s : Finset ι) (c : ι → ℝ) (O : ι → Fin 6 → ℕ) (hO : ∀ t k, O t k < M) (n1 : ∑ t ∈ s, ∑ t' ∈ s, c t * c t' * ∏ k, dl (O t k) (O t' k) = 1)
    (pa : Pauli 3 fun x => ∑ t ∈ s, c t * pr (fun k => φ (O t k)) x) :
    ∃ ψ, (molecule 6 3 nuclei).IsState ψ ∧ (molecule 6 3 nuclei).energy ψ ≤ EN + ∑ t ∈ s, ∑ t' ∈ s, c t * c t' * k6 (ints κ (VNb ha.1 ha.1) hu.1 φ) (O t) (O t') := by
  let f (t) := pr fun k => φ (O t k)
  let ψ := fun x => ∑ t ∈ s, c t * f t x
  have S : Sm ψ := ContDiff.sum fun t _ => contDiff_const.mul (prS _)
  have C0 (t) : HasCompactSupport (f t) := .intro (isCompact_univ_pi fun k => cp (O t k)) fun x h => by
    --> t : ι;  x : Cf;  h : x ∉ Set.univ.pi fun k => tsupport ↑(φ (O t k))  ⊢ f t x = 0
    obtain ⟨k, h⟩ := not_forall.1 (Set.mem_univ_pi.not.1 h)
    --> k : Fin 6;  h : x k ∉ tsupport ↑(φ (O t k))
    exact prod_eq_zero (mem_univ k) (image_eq_zero_of_notMem_tsupport h)
  have C : HasCompactSupport ψ := by
    have := sum_induction (s := s) (fun t x => c t * f t x) HasCompactSupport (fun _ _ => .add) .zero fun t _ => (C0 t).mul_left
    --> this : HasCompactSupport (∑ x ∈ s, fun x_1 => c x * f x x_1)
    rwa [sum_fn] at this
  have ov (t t' k) : ∫ x, (φ (O t k)).1 x * (φ (O t' k)).1 x = dl (O t k) (O t' k) := (ip_ap (io _) (io _)).symm.trans (o _ (hO _ _) _ (hO _ _))
  have Q {w} (hw : BC w) := iquad s c f (fun t => (prE _).bi) hw
  --> Q : ∀ {w : Cf → ℝ}, BC w → ∫ (x : Cf), w x * (∑ t ∈ s, c t * f t x) ^ 2 = ∑ t ∈ s, ∑ t' ∈ s, c t * c t' * ∫ (x : Cf), w x * (f t x * f t' x)
  have N : ∫ x, ψ x ^ 2 = 1 := by
    have := Q (.const 1); simp only [one_mul] at this
    --> this : ∫ (x : Cf), (∑ t ∈ s, c t * f t x) ^ 2 = ∑ x ∈ s, ∑ x_1 ∈ s, c x * c x_1 * ∫ (x_2 : Cf), f x x_2 * f x_1 x_2
    rw [← n1, this]; sc; sc; /-> x✝³ : ι;  x✝² : x✝³ ∈ s;  x✝¹ : ι;  x✝ : x✝¹ ∈ s  ⊢ c x✝³ * c x✝¹ * ∫ (x : Cf), f x✝³ x * f x✝¹ x = c x✝³ * c x✝¹ * ∏ k, dl (O x✝³ k) (O x✝¹ k) -/ simp only [← ov, ← integral_fintype_prod_volume_eq_prod, f, pr, prod_mul_distrib]
  refine ⟨ψ, ⟨S, C, pa, N⟩, (energyU S C ha hu).trans ?_⟩
  --> ⊢ ∑ i, ((1 / 2 + 10 * γ) * KI ψ i + ∫ (x : Cf), VN a a (x i) * ψ x ^ 2) + PW u ψ / 2 + EN * ∫ (x : Cf), ψ x ^ 2 ≤ …
  have p1 (t t' i) (g : Space → ℝ) := pint1 g (fun k x => (φ (O t k)).1 x * (φ (O t' k)).1 x) i
  --> p1 : ∀ (t t' : ι) (i : Fin 6) (g : Space → ℝ), ∫ (x : Cf), g (x i) * ∏ k ∈ univ.erase i, ↑(φ (O t k)) (x k) * ↑(φ (O t' k)) (x k) = (∫ (x : Space), g x) * ∏ k ∈ univ.erase i, ∫ (x : Space), ↑(φ (O t k)) x * ↑(φ (O t' k)) x
  simp only [ov, prod_mul_distrib] at p1
  --> p1 : ∀ (t t' : ι) (i : Fin 6) (g : Space → ℝ), ∫ (x : Cf), g (x i) * ((∏ x_1 ∈ univ.erase i, ↑(φ (O t x_1)) (x x_1)) * ∏ x_1 ∈ univ.erase i, ↑(φ (O t' x_1)) (x x_1)) = (∫ (x : Space), g x) * ∏ x ∈ univ.erase i, dl (O t x) (O t' x)
  have e1 (i) : KI ψ i = ∑ t ∈ s, ∑ t' ∈ s, c t * c t' * (KK (φ (O t i)) (φ (O t' i)) * ∏ k ∈ univ.erase i, dl (O t k) (O t' k)) := by
    rw [KI, isum _ fun k => (dvE S C _).bi.sq]; simp only [KK, sum_mul, mul_sum, sum_comm (t := (univ : Finset (Fin 3)))]
    --> ⊢ ∑ i_1, ∫ (x : Cf), dv (Pi.single i (ee i_1)) ψ x ^ 2 = ∑ y, ∑ x ∈ s, ∑ x_1 ∈ s, c x * c x_1 * ((ip ((DD y) (φ (O x i)))) ((DD y) (φ (O x_1 i))) * ∏ k ∈ univ.erase i, dl (O x k) (O x_1 k))
    refine sum_congr rfl fun k _ => ?_
    --> k : Fin 3;  x✝ : k ∈ univ
    --> ⊢ ∫ (x : Cf), dv (Pi.single i (ee k)) ψ x ^ 2 = ∑ x ∈ s, ∑ x_1 ∈ s, c x * c x_1 * ((ip ((DD k) (φ (O x i)))) ((DD k) (φ (O x_1 i))) * …)
    have := iquad s c (fun t => dv (Pi.single i (ee k)) (f t)) (fun t => (dvE (prS _) (C0 t) _).bi) (.const 1)
    --> this : ∫ (x : Cf), 1 * (∑ t ∈ s, c t * dv (Pi.single i (ee k)) (f t) x) ^ 2 = ∑ t ∈ s, ∑ t' ∈ s, c t * c t' * ∫ (x : Cf), 1 * (dv (Pi.single i (ee k)) (f t) x * dv (Pi.single i (ee k)) (f t') x)
    simp only [one_mul] at this
    --> this : ∫ (x : Cf), … = ∑ x ∈ s, ∑ x_1 ∈ s, c x * c x_1 * ∫ (x_2 : Cf), dv (Pi.single i (ee k)) (f x) x_2 * dv (Pi.single i (ee k)) (f x_1) x_2
    have d (v x) : dv v ψ x = ∑ t ∈ s, c t * dv v (f t) x := (dv_sum s (fun t => contDiff_const.mul (prS _)) v x).trans (by sc; /-> v x : Cf;  x✝¹ : ι;  x✝ : x✝¹ ∈ s  ⊢ dv v (fun x => c x✝¹ * pr (fun k => φ (O x✝¹ k)) x) x = c x✝¹ * dv v (f x✝¹) x -/ exact dv_cm (prS _) _ _ _)
    simp only [d, this]; sc; sc; rw [ip_ap, ← p1]; simp only [f, prD, DD_ap]; congr 1; /-> x✝³ : ι;  x✝² : x✝³ ∈ s;  x✝¹ : ι;  x✝ : x✝¹ ∈ s  ⊢ ∫ (x : Cf), (dv (ee k) (↑(φ (O x✝³ i))) (x i) * ∏ k ∈ univ.erase i, ↑(φ (O x✝³ k)) (x k)) * (dv (ee k) (↑(φ (O x✝¹ i))) (x i) * ∏ k ∈ univ.erase i, ↑(φ (O x✝¹ k)) (x k)) = ∫ (x : Cf), dv (ee k) (↑(φ (O x✝³ i))) (x i) * dv (ee k) (↑(φ (O x✝¹ i))) (x i) * ((∏ x_1 ∈ univ.erase i, ↑(φ (O x✝³ x_1)) (x x_1)) * ∏ x_1 ∈ univ.erase i, ↑(φ (O x✝¹ x_1)) (x x_1)) -/ ir
  have e2 (i) : ∫ x, VN a a (x i) * ψ x ^ 2 = ∑ t ∈ s, ∑ t' ∈ s, c t * c t' * (wp (VNb ha.1 ha.1) (io (φ (O t i))) (io (φ (O t' i))) * ∏ k ∈ univ.erase i, dl (O t k) (O t' k)) := by
    rw [Q ((VNb ha.1 ha.1).comp (continuous_apply i))]; sc; sc; rw [wp_ap, ← p1]; simp only [f, pr, ← mul_prod_erase univ _ (mem_univ i), io_ap]; congr 1; /-> x✝³ : ι;  x✝² : x✝³ ∈ s;  x✝¹ : ι;  x✝ : x✝¹ ∈ s  ⊢ ∫ (x : Cf), VN a a (x i) * ((↑(φ (O x✝³ i)) (x i) * ∏ k ∈ univ.erase i, ↑(φ (O x✝³ k)) (x k)) * (↑(φ (O x✝¹ i)) (x i) * ∏ k ∈ univ.erase i, ↑(φ (O x✝¹ k)) (x k))) = ∫ (x : Cf), VN a a (x i) * (↑(φ (O x✝³ i)) (x i) * ↑(φ (O x✝¹ i)) (x i)) * ((∏ x_1 ∈ univ.erase i, ↑(φ (O x✝³ x_1)) (x x_1)) * ∏ x_1 ∈ univ.erase i, ↑(φ (O x✝¹ x_1)) (x x_1)) -/ ir
  have e3 : PW u ψ = ∑ t ∈ s, ∑ t' ∈ s, c t * c t' * ∑ i, ∑ j ∈ univ.erase i, (ints κ (VNb ha.1 ha.1) hu.1 φ).2 (O t i) (O t j) (O t' i) (O t' j) * ∏ k ∈ (univ.erase j).erase i, dl (O t k) (O t' k) := by
    simp only [mul_sum, sum_comm (s := s) (t := (_ : Finset (Fin 6))), PW]; sc; refine sum_congr rfl fun j h => ?_
    --> x✝¹ : Fin 6;  x✝ : x✝¹ ∈ univ;  j : Fin 6;  h : j ∈ univ.erase x✝¹
    --> ⊢ ∫ (x : Cf), u ‖x x✝¹ - x j‖ * ψ x ^ 2 = ∑ x ∈ s, ∑ x_1 ∈ s, c x * c x_1 * ((ints κ ⋯ ⋯ φ).2 (O x x✝¹) (O x j) (O x_1 x✝¹) (O x_1 j) * ∏ k ∈ (univ.erase j).erase x✝¹, dl (O x k) (O x_1 k))
    rw [Q (hu.1.rij _ j)]; refine sum_congr rfl fun t _ => sum_congr rfl fun t' _ => ?_
    --> x✝² : x✝³ ∈ univ;  h : j ∈ univ.erase x✝³;  t : ι;  x✝¹ : t ∈ s;  t' : ι;  x✝ : t' ∈ s
    --> ⊢ c t * c t' * ∫ (x : Cf), u ‖x x✝³ - x j‖ * (f t x * f t' x) = c t * c t' * ((ints κ ⋯ ⋯ φ).2 (O t x✝³) (O t j) (O t' x✝³) (O t' j) * ∏ k ∈ (univ.erase j).erase x✝³, dl (O t k) (O t' k))
    simp only [f, pr, ← prod_mul_distrib]
    --> ⊢ c t * c t' * ∫ (x : Cf), u ‖x x✝³ - x j‖ * ∏ x_1, ↑(φ (O t x_1)) (x x_1) * ↑(φ (O t' x_1)) (x x_1) = …
    rw [pint2 hu.1 _ (fun k => (ni (φ (O t k))).b.mul (ni (φ (O t' k))).b) (ne_of_mem_erase h).symm]
    --> ⊢ c t * c t' * ((∫ (y : Space × Space), u ‖y.1 - y.2‖ * (↑(φ (O t x✝³)) y.1 * ↑(φ (O t' x✝³)) y.1 * (↑(φ (O t j)) y.2 * ↑(φ (O t' j)) y.2))) * ∏ k ∈ (univ.erase j).erase x✝³, ∫ (x : Space), ↑(φ (O t k)) x * ↑(φ (O t' k)) x) = …
    simp only [ov, ints, U4, wp_ap, tp_ap, io_ap]; congr 2; /-> ⊢ ∫ (y : Space × Space), … = ∫ (x : Space × Space), u ‖x.1 - x.2‖ * (↑(φ (O t x✝³)) x.1 * ↑(φ (O t j)) x.2 * (↑(φ (O t' x✝³)) x.1 * ↑(φ (O t' j)) x.2)) -/ ir
  have k (i) : (1/2 + 10 * γ) * KI ψ i ≤ κ * KI ψ i := mul_le_mul_of_nonneg_right (by linarith [hu.2.1]) (by unfold KI; /-> i : Fin 6  ⊢ 0 ≤ ∫ (x : Fin 6 → Space), ∑ k, dv (Pi.single i (ee k)) ψ x ^ 2 -/ positivity)
  grw [sum_le_sum fun i _ => add_le_add (k i) le_rfl]
  --> ⊢ ∑ i, (κ * KI ψ i + ∫ (x : Cf), VN a a (x i) * ψ x ^ 2) + PW u ψ / 2 + EN * ∫ (x : Cf), ψ x ^ 2 ≤ …
  rw [N, mul_one, add_comm, e3]; apply le_of_eq; congr 1
  --> ⊢ … + (∑ t ∈ s, ∑ t' ∈ s, c t * c t' * ∑ i, ∑ j ∈ univ.erase i, (ints κ ⋯ ⋯ φ).2 (O t i) (O t j) (O t' i) (O t' j) * ∏ k ∈ (univ.erase j).erase i, dl (O t k) (O t' k)) / 2 = …
  simp only [e1, e2, mul_sum s, sum_div s, ← sum_add_distrib (s := s), sum_comm (t := s) (s := (univ : Finset (Fin 6)))]; sc; sc
  --> x✝³ : ι;  x✝² : x✝³ ∈ s;  x✝¹ : ι;  x✝ : x✝¹ ∈ s  ⊢ (long)
  rw [k6, mul_add, mul_div_assoc]; congr 1; rw [mul_sum]; sc; simp only [ints, hq_ap]; ring
def pm (s m : ℕ) := (s / 2 + (1 + s % 2) * m) % 3
def dd (a b : ℕ) (x : ℝ) := if a = b then x else 0
lemma dd_eq (a b x) : dd a b x = dl a b * x := by simp [dd, dl]
def R1 (a b : ℕ → ℕ) (F : ℕ → ℕ → ℝ) := sm m 3, dl (a ((m+1)%3)) (b ((m+1)%3)) * (dl (a ((m+2)%3)) (b ((m+2)%3)) * F (a m) (b m))
def S3 (a b : ℕ → ℕ) := dl (a 0) (b 0) * (dl (a 1) (b 1) * dl (a 2) (b 2))
def R2 (a b : ℕ → ℕ) (U : ℕ → ℕ → ℕ → ℕ → ℝ) := sm m 3, dl (a m) (b m) * U (a ((m+1)%3)) (a ((m+2)%3)) (b ((m+1)%3)) (b ((m+2)%3))
def AS (a b : ℕ → ℕ) (F : (ℕ → ℕ) → (ℕ → ℕ) → ℝ) := sm t 6, sg t * F a fun m => b (pm t m)
def A2 (a b : ℕ → ℕ) (F : (ℕ → ℕ) → (ℕ → ℕ) → ℝ) := sm s 6, sg s * AS (fun m => a (pm s m)) b F
lemma A2S (a b) : A2 a b S3 = 6 * AS a b S3 := by simp [A2, AS, S3, sum_range_succ, sg, pm]; ring
lemma A21 (a b F) : A2 a b (R1 · · F) = 6 * AS a b (R1 · · F) := by simp [A2, AS, R1, sum_range_succ, sg, pm]; ring
lemma A22 (a b) (U : ℕ → ℕ → ℕ → ℕ → ℝ) (h : ∀ p q r s, U p q r s = U q p s r) : A2 a b (R2 · · U) = 6 * AS a b (R2 · · U) := by
  simp [A2, AS, R2, sum_range_succ, sg, pm, h (a 1) (a 0), h (a 2) (a 0), h (a 2) (a 1)]; ring
def j6 (a b : ℕ → ℕ) : Fin 6 → ℕ := ![a 0, a 1, a 2, b 0, b 1, b 2]
lemma k6e (x : HU) (h : ∀ p q r s, x.2 p q r s = x.2 q p s r) (a b a' b') : k6 x (j6 a b) (j6 a' b') = R1 a a' x.1 * S3 b b' + R2 a a' x.2 * S3 b b' + S3 a a' * R1 b b' x.1 + S3 a a' * R2 b b' x.2 + R1 a a' fun p r => R1 b b' fun q s => x.2 p q r s := by
  simp only [k6, ← filter_ne', prod_filter, sum_filter, Fin.sum_univ_six, Fin.prod_univ_six]
  simp [j6, R1, R2, S3, sum_range_succ, h (a 1) (a 0), h (a 2) (a 0), h (a 2) (a 1), h (b 1) (b 0), h (b 2) (b 0), h (b 2) (b 1), h (b _) (a _)]; ring
def H3 (x : HU) (a b : ℕ → ℕ) := AS a b (R1 · · x.1) + AS a b (R2 · · x.2)
def HD (x : HU) (a b a' b' : ℕ → ℕ) := H3 x a a' * AS b b' S3 + H3 x b b' * AS a a' S3 + AS a a' (R1 · · fun p r => AS b b' (R1 · · fun q s => x.2 p q r s))
lemma A2add (a b F G) : A2 a b (fun x y => F x y + G x y) = A2 a b F + A2 a b G := by simp only [A2, AS, mul_add, sum_add_distrib]
lemma A2l (a b F) (c : ℝ) : A2 a b (fun x y => c * F x y) = c * A2 a b F := by simp only [A2, AS, mul_sum]; /-> ⊢ ∑ x ∈ range 6, ∑ i ∈ range 6, sg x * (sg i * (c * F (fun m => a (pm x m)) fun m => b (pm i m))) = ∑ x ∈ range 6, ∑ i ∈ range 6, c * (sg x * (sg i * F (fun m => a (pm x m)) fun m => b (pm i m))) -/ scr
lemma A2r (a b F) (c : ℝ) : A2 a b (fun x y => F x y * c) = A2 a b F * c := by simp only [mul_comm _ c, A2l]
lemma A2R (a b u v) (F : (ℕ → ℕ) → (ℕ → ℕ) → ℕ → ℕ → ℝ) : A2 a b (fun x y => R1 u v (F x y)) = R1 u v fun p r => A2 a b fun x y => F x y p r := by
  simp only [R1, sum_range_succ, sum_range_zero, zero_add, A2add, A2l]
lemma R1l (a b F) (c : ℝ) : R1 a b (fun p q => c * F p q) = c * R1 a b F := by simp only [R1, mul_sum]; /-> ⊢ ∑ x ∈ range 3, dl (a ((x + 1) % 3)) (b ((x + 1) % 3)) * (dl (a ((x + 2) % 3)) (b ((x + 2) % 3)) * (c * F (a x) (b x))) = ∑ i ∈ range 3, c * (dl (a ((i + 1) % 3)) (b ((i + 1) % 3)) * (dl (a ((i + 2) % 3)) (b ((i + 2) % 3)) * F (a i) (b i))) -/ scr
theorem ciU {a u γ M φ κ e} (ha : LoB a) (hu : UpB u γ) (hκ : 1/2 + 24 * γ ≤ κ) (o : ON np M φ) (K : ℕ) (c : ℕ → ℝ) (A B : ℕ → ℕ → ℕ) (hA : ∀ t k, A t k < M) (hB : ∀ t k, B t k < M)
    (n : ℝ) (hn : qf K (fun i j => AS (A i) (A j) S3 * AS (B i) (B j) S3) c = n) (n0 : 0 < n)
    (l : EN + qf K (fun i j => HD (ints κ (VNb ha.1 ha.1) hu.1 φ) (A i) (B i) (A j) (B j)) c / n < e) :
    ∃ ψ, (molecule 6 3 nuclei).IsState ψ ∧ (molecule 6 3 nuclei).energy ψ ≤ e := by
  obtain ⟨φ, o, cp, l⟩ := cutoff o (fun x => EN + qf K (fun i j => HD x (A i) (B i) (A j) (B j)) c / n) (by unfold qf HD H3 AS R1 R2; fun_prop) l
  --> o✝ : ON np M φ✝;  l✝ : EN + qf K (fun i j => HD (ints κ ⋯ ⋯ φ✝) (A i) (B i) (A j) (B j)) c / n < e
  --> cp : ∀ (p : ℕ), HasCompactSupport ↑(φ p)
  obtain ⟨z, hz⟩ : ∃ z : ℝ, z ^ 2 = n⁻¹ / 36 := ⟨_, Real.sq_sqrt (by positivity)⟩
  let s := range K ×ˢ range 6 ×ˢ range 6
  let C (t : ℕ × ℕ × ℕ) := z * c t.1 * sg t.2.1 * sg t.2.2
  let O (t : ℕ × ℕ × ℕ) := j6 (fun m => A t.1 (pm t.2.1 m)) fun m => B t.1 (pm t.2.2 m)
  have key (F : (Fin 6 → ℕ) → (Fin 6 → ℕ) → ℝ) : ∑ t ∈ s, ∑ t' ∈ s, C t * C t' * F (O t) (O t') = z ^ 2 * qf K (fun i j => A2 (A i) (A j) fun a a' => A2 (B i) (B j) fun b b' => F (j6 a b) (j6 a' b')) c := by
    simp only [s, sum_product, qf, A2, AS, mul_sum, sum_mul, C, O, sum_comm (s := range 6) (t := range K)]
    sc; sc; sc; rw [sum_comm]; /-> x✝⁴ : x✝⁵ ∈ range K;  x✝² : x✝³ ∈ range K;  x✝ : x✝¹ ∈ range 6  ⊢ (long) -/ scr
  obtain ⟨ψ, h1, h2⟩ := ciU0 ha hu hκ o cp s C O (fun t k => by fin_cases k <;> simp [O, j6, hA, hB]) (by
    --> ⊢ ∑ t ∈ s, ∑ t' ∈ s, C t * C t' * ∏ k, dl (O t k) (O t' k) = 1
    rw [key fun a b => ∏ k, dl (a k) (b k)]
    --> ⊢ z ^ 2 * qf K (fun i j => A2 (A i) (A j) fun a a' => A2 (B i) (B j) fun b b' => ∏ k, dl (j6 a b k) (j6 a' b' k)) c = 1
    have k (a b a' b') : ∏ k, dl (j6 a b k) (j6 a' b' k) = S3 a a' * S3 b b' := by simp [Fin.prod_univ_six, j6, S3]; /-> ⊢ dl (a 0) (a' 0) * dl (a 1) (a' 1) * dl (a 2) (a' 2) * dl (b 0) (b' 0) * dl (b 1) (b' 1) * dl (b 2) (b' 2) = dl (a 0) (a' 0) * (dl (a 1) (a' 1) * dl (a 2) (a' 2)) * (dl (b 0) (b' 0) * (dl (b 1) (b' 1) * dl (b 2) (b' 2))) -/ ring
    simp only [k, A2l, A2r, A2S, mul_mul_mul_comm (6:ℝ) _ 6, qf_mul, hn, hz]; field_simp; norm_num) (by
    --> ⊢ Pauli 3 fun x => ∑ t ∈ s, C t * pr (fun k => φ (O t k)) x
    let D (a : ℕ → ℕ) (x y z : Space) := sm s 6, sg s * (φ (a (pm s 0))).1 x * (φ (a (pm s 1))).1 y * (φ (a (pm s 2))).1 z
    have e (x : Cf) : ∑ t ∈ s, C t * pr (fun k => φ (O t k)) x = sm i K, z * c i * (D (A i) (x 0) (x 1) (x 2) * D (B i) (x 3) (x 4) (x 5)) := by
      simp only [s, sum_product, D, sum_mul_sum]; simp only [mul_sum]; sc; sc; sc; simp [pr, Fin.prod_univ_six, O, j6, C]; /-> x✝⁴ : x✝⁵ ∈ range K;  x✝² : x✝³ ∈ range 6;  x✝ : x✝¹ ∈ range 6  ⊢ (long) -/ ring
    have d (a x y z) : D a y x z = - D a x y z ∧ D a x z y = - D a x y z ∧ D a z y x = - D a x y z := by
      simp only [D, sum_range_succ, sum_range_zero]; refine ⟨?_, ?_, ?_⟩ <;> simp [pm, sg] <;> ring
    clear_value D
    intro i j n h x; simp only [e, ← sum_neg_distrib]; refine smc fun k _ => ?_
    --> hn : qf K (fun i j => AS (A i) (A j) S3 * AS (B i) (B j) S3) c = n✝;  n0 : 0 < n✝
    --> l✝ : EN + qf K (fun i j => HD (ints κ ⋯ ⋯ φ✝) (A i) (B i) (A j) (B j)) c / n✝ < e✝
    --> l : EN + qf K (fun i j => HD (ints κ ⋯ ⋯ φ) (A i) (B i) (A j) (B j)) c / n✝ < e✝
    --> hz : z ^ 2 = n✝⁻¹ / 36;  i j : Fin 6;  n : i ≠ j;  h : ↑i < 3 ↔ ↑j < 3;  x : Fin 6 → Space;  k : ℕ
    --> x✝ : k < K
    --> ⊢ z * c k * (D (A k) ((x ∘ ⇑(Equiv.swap i j)) 0) ((x ∘ ⇑(Equiv.swap i j)) 1) ((x ∘ ⇑(Equiv.swap i j)) 2) * D (B k) ((x ∘ ⇑(Equiv.swap i j)) 3) ((x ∘ ⇑(Equiv.swap i j)) 4) ((x ∘ ⇑(Equiv.swap i j)) 5)) = -(z * c k * (D (A k) (x 0) (x 1) (x 2) * D (B k) (x 3) (x 4) (x 5)))
    have d1 := d (A k) (x 0) (x 1) (x 2); have d2 := d (B k) (x 3) (x 4) (x 5)
    --> d1 : D (A k) (x 1) (x 0) (x 2) = -D (A k) (x 0) (x 1) (x 2) ∧ D (A k) (x 0) (x 2) (x 1) = -D (A k) (x 0) (x 1) (x 2) ∧ D (A k) (x 2) (x 1) (x 0) = -D (A k) (x 0) (x 1) (x 2)
    --> d2 : D (B k) (x 4) (x 3) (x 5) = -D (B k) (x 3) (x 4) (x 5) ∧ D (B k) (x 3) (x 5) (x 4) = -D (B k) (x 3) (x 4) (x 5) ∧ D (B k) (x 5) (x 4) (x 3) = -D (B k) (x 3) (x 4) (x 5)
    fin_cases i <;> fin_cases j <;> first | exact absurd rfl n | exact absurd h (by decide) | simp [Equiv.swap_apply_def, d1, d2])
  --> ψ : (Fin 6 → Space) → ℝ;  h1 : (molecule 6 3 nuclei).IsState ψ
  --> h2 : (molecule 6 3 nuclei).energy ψ ≤ EN + ∑ t ∈ s, ∑ t' ∈ s, C t * C t' * k6 (ints κ ⋯ ⋯ φ) (O t) (O t')
  refine ⟨ψ, h1, h2.trans (le_trans (le_of_eq ?_) l.le)⟩
  --> ⊢ EN + ∑ t ∈ s, ∑ t' ∈ s, C t * C t' * k6 (ints κ ⋯ ⋯ φ) (O t) (O t') = EN + qf K (fun i j => HD (ints κ ⋯ ⋯ φ) (A i) (B i) (A j) (B j)) c / n
  have sy (p q r s) : (ints κ (VNb ha.1 ha.1) hu.1 φ).2 p q r s = (ints κ (VNb ha.1 ha.1) hu.1 φ).2 q p s r := U4_sw hu.1 _ _ _ _
  generalize ints κ (VNb ha.1 ha.1) hu.1 φ = x at *
  --> x : HU;  l : EN + qf K (fun i j => HD x (A i) (B i) (A j) (B j)) c / n < e
  --> h2 : (molecule 6 3 nuclei).energy ψ ≤ EN + ∑ t ∈ s, ∑ t' ∈ s, C t * C t' * k6 x (O t) (O t')
  --> sy : ∀ (p q r s : ℕ), x.2 p q r s = x.2 q p s r
  --> ⊢ EN + ∑ t ∈ s, ∑ t' ∈ s, C t * C t' * k6 x (O t) (O t') = EN + qf K (fun i j => HD x (A i) (B i) (A j) (B j)) c / n
  rw [key, hz, qf_congr (B := fun i j => 36 * HD x (A i) (B i) (A j) (B j)), qf_mul]; /-> ⊢ EN + n⁻¹ / 36 * (36 * …) = EN + qf K (fun i j => HD x (A i) (B i) (A j) (B j)) c / n -/ ring
  --> ⊢ ∀ i < K, ∀ j < K, (A2 (A i) (A j) fun a a' => A2 (B i) (B j) fun b b' => k6 x (j6 a b) (j6 a' b')) = 36 * HD x (A i) (B i) (A j) (B j)
  intro i _ j _
  --> i : ℕ;  a✝¹ : i < K;  j : ℕ;  a✝ : j < K
  simp only [k6e x sy, A2add, A2l, A2r, A2R (B i), A2S, A21, A22 _ _ _ sy, HD, H3, R1l]; ring

end
end

section
open MeasureTheory Finset Filter Topology Function open Real (exp) set_option maxHeartbeats 600000 noncomputable section

def gs (a c x : ℝ) := exp (-(a * (x - c)^2))
lemma gsB {a} (h : 0 ≤ a) (c) : BC (gs a c) := ⟨by unfold gs; fun_prop, 1, fun x => by simp [gs]; /-> ⊢ 0 ≤ a * (x - c) ^ 2 -/ positivity⟩
lemma gmI {a} (h : 0 < a) (n : ℕ) : Integrable fun x : ℝ => x ^ n * exp (-(a * x^2)) := by
  simpa using integrable_rpow_mul_exp_neg_mul_sq h (s := n) (by linarith [n.cast_nonneg (α := ℝ)])
lemma gsI {a} (h : 0 < a) (c) : BI (gs a c) := ⟨gsB h.le c, by simpa using! (gmI h 0).comp_sub_right c⟩
lemma gsI2 {a} (h : 0 < a) (c) : BI fun x => (x - c)^2 * gs a c x := ⟨⟨by unfold gs; fun_prop, a⁻¹, fun x => by
  --> ⊢ |(x - c) ^ 2 * gs a c x| ≤ a⁻¹
  rw [gs, abs_of_nonneg (by positivity), Real.exp_neg]; have := Real.add_one_le_exp (a * (x-c)^2); field_simp; rw [mul_comm]; linarith⟩, (gmI h 2).comp_sub_right c⟩
lemma gint {p} (h : 0 < p) (c0 c1 c2 c3 c4 : ℝ) : ∫ x : ℝ, (c0 + c1 * x + c2 * x^2 + c3 * x^3 + c4 * x^4) * exp (-(p * x^2)) = √(Real.pi / p) * (c0 + c2 / (2*p) + 3 * c4 / (2*p)^2) := by
  let M (n : ℕ) := ∫ x : ℝ, x ^ n * exp (-(p * x^2))
  have r (n : ℕ) : M (n+1) = n * M (n-1) / (2*p) := by
    have := integral_eq_zero_of_hasDerivAt_of_integrable (f' := fun x => n * (x^(n-1) * exp (-(p * x^2))) - 2 * p * (x^(n+1) * exp (-(p * x^2))))
      (fun x => ((hasDerivAt_pow n x).fun_mul ((hasDerivAt_pow 2 x).const_mul p).fun_neg.exp).congr_deriv (by simp; ring)) (((gmI h _).const_mul _).sub ((gmI h _).const_mul _)) (gmI h n)
    --> this : ∫ (x : ℝ), ↑n * (x ^ (n - 1) * exp (-(p * x ^ 2))) - 2 * p * (x ^ (n + 1) * exp (-(p * x ^ 2))) = 0
    rw [integral_sub ((gmI h _).const_mul _) ((gmI h _).const_mul _), integral_const_mul, integral_const_mul] at this
    --> this : (↑n * ∫ (a : ℝ), a ^ (n - 1) * exp (-(p * a ^ 2))) - 2 * p * ∫ (a : ℝ), a ^ (n + 1) * exp (-(p * a ^ 2)) = 0
    rw [eq_div_iff (by positivity)]; simp only [M]; /-> ⊢ (∫ (x : ℝ), x ^ (n + 1) * exp (-(p * x ^ 2))) * (2 * p) = ↑n * ∫ (x : ℝ), x ^ (n - 1) * exp (-(p * x ^ 2)) -/ linarith
  have m0 : M 0 = √(Real.pi / p) := by simpa [M] using integral_gaussian p
  have := integral_finset_sum (univ : Finset (Fin 5)) fun i _ => (gmI h i).const_mul (![c0,c1,c2,c3,c4] i)
  --> this : ∫ (a : ℝ), ∑ i, ![c0, c1, c2, c3, c4] i * (a ^ ↑i * exp (-(p * a ^ 2))) = ∑ i, ∫ (a : ℝ), ![c0, c1, c2, c3, c4] i * (a ^ ↑i * exp (-(p * a ^ 2)))
  simp only [integral_const_mul] at this
  --> this : … = ∑ x, ![c0, c1, c2, c3, c4] x * ∫ (a : ℝ), a ^ ↑x * exp (-(p * a ^ 2))
  refine Eq.trans ?_ (this.trans (?_ : ∑ i : Fin 5, _ * M i = _))
  --> ⊢ … = ∫ (a : ℝ), ∑ i, ![c0, c1, c2, c3, c4] i * (a ^ ↑i * exp (-(p * a ^ 2)))
  · congr 1; ext; simp [Fin.sum_univ_five]; /-> ⊢ (c0 + c1 * x✝ + c2 * x✝ ^ 2 + c3 * x✝ ^ 3 + c4 * x✝ ^ 4) * exp (-(p * x✝ ^ 2)) = c0 * exp (-(p * x✝ ^ 2)) + c1 * (x✝ * exp (-(p * x✝ ^ 2))) + c2 * (x✝ ^ 2 * exp (-(p * x✝ ^ 2))) + c3 * (x✝ ^ 3 * exp (-(p * x✝ ^ 2))) + c4 * (x✝ ^ 4 * exp (-(p * x✝ ^ 2))) -/ ring
  --> ⊢ ∑ i, ![c0, c1, c2, c3, c4] i * M ↑i = √(Real.pi / p) * (c0 + c2 / (2 * p) + 3 * c4 / (2 * p) ^ 2)
  · clear_value M; simp [Fin.sum_univ_five, r, m0]; /-> ⊢ c0 * √(Real.pi / p) + c2 * (√(Real.pi / p) / (2 * p)) + c4 * (3 * (√(Real.pi / p) / (2 * p)) / (2 * p)) = … -/ ring
def pA (f : ℕ) (a : ℝ) := if f = 0 then 0 else 4 * a * a
def pB (f : ℕ) (a : ℝ) := if f = 0 then 1 else -(2 * a)
def pg (f : ℕ) (a c x : ℝ) := (pA f a * (x - c)^2 + pB f a) * gs a c x
lemma pg0 (a c) : pg 0 a c = gs a c := by ext; /-> ⊢ pg 0 a c x✝ = gs a c x✝ -/ simp [pg, pA, pB]
lemma pgI {a} (h : 0 < a) (f c) : BI (pg f a c) := (((gsI2 h c).cm (pA f a)).add ((gsI h c).cm (pB f a))).cg fun _ => by unfold pg; /-> ⊢ (pA f a * (x✝ - c) ^ 2 + pB f a) * gs a c x✝ = pA f a * ((x✝ - c) ^ 2 * gs a c x✝) + pB f a * gs a c x✝ -/ ring
def py (f g : ℕ) (a b x y s : ℝ) := pA f a * pA g b * (x*x*y*y + (x*x + y*y + 4*x*y) * s + 3*s*s) + pA f a * pB g b * (x*x + s) + pB f a * pA g b * (y*y + s) + pB f a * pB g b
lemma g4 (f g a b u v c d z w) (h : 0 < a + b + u + v) : ∫ x, gs v w x * (gs u z x * (pg g b d x * pg f a c x)) = √(Real.pi / (a+b+u+v)) *
    (py f g a b ((a*c+b*d+u*z+v*w)/(a+b+u+v) - c) ((a*c+b*d+u*z+v*w)/(a+b+u+v) - d) (1/(2*(a+b+u+v))) * exp ((a*c+b*d+u*z+v*w)^2/(a+b+u+v) - (a*c^2+b*d^2+u*z^2+v*w^2))) := by
  generalize hp : a + b + u + v = p at *
  --> p : ℝ;  hp : a + b + u + v = p;  h : 0 < p
  --> ⊢ … = √(Real.pi / p) * (py f g a b ((a * c + b * d + u * z + v * w) / p - c) ((a * c + b * d + u * z + v * w) / p - d) (1 / (2 * p)) * exp ((a * c + b * d + u * z + v * w) ^ 2 / p - …))
  generalize hm : (a*c+b*d+u*z+v*w)/p = m
  --> m : ℝ;  hm : (a * c + b * d + u * z + v * w) / p = m
  --> ⊢ … = √(Real.pi / p) * (py f g a b (m - c) (m - d) (1 / (2 * p)) * …)
  have e : a*c+b*d+u*z+v*w = m * p := by rw [← hm]; /-> ⊢ a * c + b * d + u * z + v * w = (a * c + b * d + u * z + v * w) / p * p -/ field_simp
  rw [e, show (m * p)^2 / p = m^2 * p by field_simp]
  --> ⊢ … = √(Real.pi / p) * (… * exp (m ^ 2 * p - …))
  have k (x) : gs v w (x+m) * gs u z (x+m) * gs b d (x+m) * gs a c (x+m) = exp (-(p * x^2)) * exp (m^2*p - (a*c^2+b*d^2+u*z^2+v*w^2)) := by
    simp only [gs, ← Real.exp_add]; congr 1; /-> ⊢ -(v * (x + m - w) ^ 2) + -(u * (x + m - z) ^ 2) + -(b * (x + m - d) ^ 2) + -(a * (x + m - c) ^ 2) = -(p * x ^ 2) + … -/ linear_combination 2 * (x+m) * e - (x+m)^2 * hp
  generalize exp (m^2*p - _) = E at *
  --> E : ℝ
  --> k : ∀ (x : ℝ), gs v w (x + m) * gs u z (x + m) * gs b d (x + m) * gs a c (x + m) = exp (-(p * x ^ 2)) * E
  --> ⊢ … = √(Real.pi / p) * (… * E)
  unfold pg py; generalize pA f a = A, pA g b = A', pB f a = B, pB g b = B'
  --> A A' B B' : ℝ
  --> ⊢ ∫ (x : ℝ), gs v w x * (gs u z x * ((A' * (x - d) ^ 2 + B') * gs b d x * ((A * (x - c) ^ 2 + B) * gs a c x))) = √(Real.pi / p) * ((A * A' * ((m - c) * (m - c) * (m - d) * (m - d) + ((m - c) * (m - c) + (m - d) * (m - d) + 4 * (m - c) * (m - d)) * (1 / (2 * p)) + 3 * (1 / (2 * p)) * (1 / (2 * p))) + A * B' * ((m - c) * (m - c) + 1 / (2 * p)) + B * A' * ((m - d) * (m - d) + 1 / (2 * p)) + B * B') * E)
  have := congrArg (· * E) (gint h ((A*(m-c)^2+B)*(A'*(m-d)^2+B')) (2*A*(m-c)*(A'*(m-d)^2+B')+2*A'*(m-d)*(A*(m-c)^2+B)) (A*(A'*(m-d)^2+B')+A'*(A*(m-c)^2+B)+4*A*A'*(m-c)*(m-d)) (2*A*A'*(m-c+m-d)) (A*A'))
  simp only [← integral_mul_const] at this
  rw [← integral_add_right_eq_self _ m]; refine Eq.trans ?_ (this.trans (by ring))
  congr 1; ext x; /-> x : ℝ  ⊢ (long) -/ linear_combination (A*(x+m-c)^2+B)*(A'*(x+m-d)^2+B') * k x
lemma gmul {a b} (h : 0 < a + b) (c d x) : gs a c x * gs b d x = gs (a*b/(a+b)) c d * gs (a+b) ((a*c+b*d)/(a+b)) x := by
  simp only [gs, ← Real.exp_add]; congr 1; field_simp; ring
lemma gcm (a c x) : gs a c x = gs a x c := by unfold gs; ring_nf
lemma g2 {a b} (h : 0 < a + b) (c d) : ∫ x, gs a c x * gs b d x = √(Real.pi / (a+b)) * gs (a*b/(a+b)) c d := by
  simp only [gmul h, integral_const_mul]; rw [mul_comm, ← integral_gaussian, ← integral_add_right_eq_self _ ((a*c+b*d)/(a+b))]; simp only [gs, add_sub_cancel_right, neg_mul]
def sy (e : ℕ) (c : ℝ) (F : ℝ → ℝ) := F c + sg e * F (-c)
def fn (f : ℕ) (a c : ℝ) (e : ℕ) (x : ℝ) := sy e c (pg f a · x)
lemma fn0 (a c e x) : fn 0 a c e x = sy e c (gs a · x) := by simp only [fn, pg0]
lemma fnI {a} (h : 0 < a) (f c e) : BI (fn f a c e) := (pgI h f _).add ((pgI h f _).cm _)
lemma fnB {a} (h : 0 ≤ a) (c e) : BC (fn 0 a c e) := ((gsB h _).add ((gsB h _).cm _)).cg (fn0 a c e)
lemma fnN (f a c e x) : fn f a c e (-x) = sg e * fn f a c e x := by unfold fn sy pg gs sg; split_ifs <;> ring_nf
lemma isy {X : Type} [MeasureSpace X] (e c) {F : ℝ → X → ℝ} (h : ∀ c, Integrable (F c)) : ∫ x, sy e c (F · x) = sy e c fun c => ∫ x, F c x := by
  unfold sy; /-> ⊢ ∫ (x : X), (fun x_1 => F x_1 x) c + sg e * (fun x_1 => F x_1 x) (-c) = (fun c => ∫ (x : X), F c x) c + sg e * (fun c => ∫ (x : X), F c x) (-c) -/ rw [integral_add (h _) ((h _).const_mul _), integral_const_mul]
lemma isy4 {X : Type} [MeasureSpace X] (e1 c1 e2 c2 e3 c3 e4 c4) (F : ℝ → ℝ → ℝ → ℝ → X → ℝ) (h : ∀ a b c d, Integrable (F a b c d)) :
    (∫ x, sy e1 c1 fun a => sy e2 c2 fun b => sy e3 c3 fun c => sy e4 c4 fun d => F a b c d x) = sy e1 c1 fun a => sy e2 c2 fun b => sy e3 c3 fun c => sy e4 c4 fun d => ∫ x, F a b c d x := by
  have k (e c) {F : ℝ → X → ℝ} (h : ∀ c, Integrable (F c) volume) : Integrable (fun x => sy e c (F · x)) volume := (h c).add ((h (-c)).const_mul (sg e))
  rw [isy _ _ fun a => k _ _ fun b => k _ _ fun c => k _ _ (h a b c)]; congr 1; ext a
  --> a : ℝ
  --> ⊢ (∫ (x : X), sy e2 c2 fun x_1 => sy e3 c3 fun x_2 => sy e4 c4 fun x_3 => F a x_1 x_2 x_3 x) = …
  rw [isy _ _ fun b => k _ _ fun c => k _ _ (h a b c)]; congr 1; ext b
  --> b : ℝ  ⊢ (∫ (x : X), sy e3 c3 fun x_1 => sy e4 c4 fun x_2 => F a b x_1 x_2 x) = …
  rw [isy _ _ fun c => k _ _ (h a b c)]; congr 1; ext c; /-> c : ℝ  ⊢ (∫ (x : X), sy e4 c4 fun x_1 => F a b c x_1 x) = sy e4 c4 fun d => ∫ (x : X), F a b c d x -/ exact isy _ _ (h a b c)
def J1 (e e' f g : ℕ) (a b u v c d z w : ℝ) := ∫ x, fn 0 u z 0 x * fn f a c e x * (fn 0 v w 0 x * fn g b d e' x)
lemma J1z {e e'} (h : e % 2 ≠ e' % 2) (f g a b u v c d z w) : J1 e e' f g a b u v c d z w = 0 := by
  refine neg_eq_self.1 ?_; rw [J1, ← integral_neg, ← integral_neg_eq_self]; congr 1; ext x; simp only [fnN, sg]; /-> x : ℝ  ⊢ -((if True then 1 else -1) * fn 0 u z 0 x * ((if e % 2 = 0 then 1 else -1) * fn f a c e x) * ((if True then 1 else -1) * fn 0 v w 0 x * ((if e' % 2 = 0 then 1 else -1) * fn g b d e' x))) = fn 0 u z 0 x * fn f a c e x * (fn 0 v w 0 x * fn g b d e' x) -/ split_ifs <;> first | omega | ring
lemma syz (e) (c : ℝ) (F : ℝ → ℝ) : (if c = 0 then (1 + sg e) * F 0 else F c + sg e * F (-c)) = sy e c F := by
  unfold sy; /-> ⊢ (if c = 0 then (1 + sg e) * F 0 else F c + sg e * F (-c)) = F c + sg e * F (-c) -/ split_ifs with h <;> simp [h, add_mul]
def N1 (e f g : ℕ) (a b u v c d z w : ℝ) := let p := a+b+u+v; let s := 1 / p
  √(Real.pi * s) * sy e c fun x => sy e d fun y => sy 0 (u*z) fun k => sy 0 (v*w) fun l => py f g a b ((a*x+b*y+k+l) * s - x) ((a*x+b*y+k+l) * s - y) (s/2) * exp ((a*x+b*y+k+l)^2 * s - (a*c^2+b*d^2+u*z^2+v*w^2))
lemma J1e {a b u v} (ha : 0 < a) (hb : 0 < b) (hu : 0 ≤ u) (hv : 0 ≤ v) (e f g c d z w) : J1 e e f g a b u v c d z w = N1 e f g a b u v c d z w := by
  refine Eq.trans ?_ ((isy4 e c e d 0 z 0 w _ fun c d z w => ((gsB hv w).bi ((gsB hu z).bi ((pgI hb g d).mul (pgI ha f c)))).i).trans ?_)
  --> ⊢ J1 e e f g a b u v c d z w = ∫ (x : ℝ), sy e c fun a_1 => sy e d fun b_1 => sy 0 z fun c => sy 0 w fun d => gs v d x * (gs u c x * (pg g b b_1 x * pg f a a_1 x))
  · unfold J1; congr 1; ext; simp only [fn, pg0, sy]; ring
  --> ⊢ (sy e c fun a_1 => sy e d fun b_1 => sy 0 z fun c => sy 0 w fun d => ∫ (x : ℝ), gs v d x * (gs u c x * (pg g b b_1 x * pg f a a_1 x))) = N1 e f g a b u v c d z w
  simp only [g4 _ _ a b u v _ _ _ _ (by positivity), N1, sy, neg_sq, mul_neg, mul_one_div, div_div, mul_comm (2:ℝ)]
  simp only [mul_add, mul_left_comm (√_)]
def J2 (u : ℝ) (f g h k : ℝ → ℝ) := ∫ x : ℝ × ℝ, gs u x.1 x.2 * (f x.1 * g x.1 * (h x.2 * k x.2))
def N2 (e1 e2 e3 e4 : ℕ) (a b c d c1 c2 c3 c4 u : ℝ) := let p := a + b; let q := c + d; let D := p*q + u*(p+q)
  Real.pi / √D * sy e1 c1 fun x => sy e2 c2 fun y => sy e3 c3 fun z => sy e4 c4 fun w => exp (-(a*b/p * (x-y)^2 + c*d/q * (z-w)^2 + p*q*u/D * ((a*x+b*y)/p - (c*z+d*w)/q)^2))
lemma J2e {a b c d u} (ha : 0 < a) (hb : 0 < b) (hc : 0 < c) (hd : 0 < d) (hu : 0 ≤ u) (e1 e2 e3 e4 c1 c2 c3 c4) :
    J2 u (fn 0 a c1 e1) (fn 0 b c2 e2) (fn 0 c c3 e3) (fn 0 d c4 e4) = N2 e1 e2 e3 e4 a b c d c1 c2 c3 c4 u := by
  have B : BC fun x : ℝ × ℝ => gs u x.1 x.2 := ((gsB hu 0).comp (h := fun x : ℝ × ℝ => x.2 - x.1) (by fun_prop)).cg (by simp [gs])
  have I (x y z w) := (B.bi (((gsI ha x).mul (gsI hb y)).tp ((gsI hc z).mul (gsI hd w)))).i
  --> I : ∀ (x y z w : ℝ), Integrable (fun x_1 => gs u x_1.1 x_1.2 * (gs a x x_1.1 * gs b y x_1.1 * (gs c z x_1.2 * gs d w x_1.2))) volume
  refine Eq.trans ?_ ((isy4 e1 c1 e2 c2 e3 c3 e4 c4 _ I).trans ?_)
  --> ⊢ … = ∫ (x : ℝ × ℝ), sy e1 c1 fun a_1 => sy e2 c2 fun b_1 => sy e3 c3 fun c_1 => sy e4 c4 fun d_1 => gs u x.1 x.2 * (gs a a_1 x.1 * gs b b_1 x.1 * (gs c c_1 x.2 * gs d d_1 x.2))
  · unfold J2; congr 1; ext; simp only [fn, pg0, sy]; /-> x✝ : ℝ × ℝ  ⊢ (long) -/ ring
  --> ⊢ (sy e1 c1 fun a_1 => sy e2 c2 fun b_1 => sy e3 c3 fun c_1 => sy e4 c4 fun d_1 => ∫ (x : ℝ × ℝ), gs u x.1 x.2 * (gs a a_1 x.1 * gs b b_1 x.1 * (gs c c_1 x.2 * gs d d_1 x.2))) = …
  have k (e c) (t : ℝ) (F) : t * sy e c F = sy e c fun x => t * F x := by unfold sy; /-> ⊢ t * (F c + sg e * F (-c)) = (fun x => t * F x) c + sg e * (fun x => t * F x) (-c) -/ ring
  simp only [N2, k]; congr 1; ext x; congr 1; ext y; congr 1; ext z; congr 1; ext w
  --> x y z w : ℝ
  --> ⊢ ∫ (x_1 : ℝ × ℝ), gs u x_1.1 x_1.2 * (gs a x x_1.1 * gs b y x_1.1 * (gs c z x_1.2 * gs d w x_1.2)) = Real.pi / √((a + b) * (c + d) + u * (a + b + (c + d))) * exp (-(a * b / (a + b) * (x - y) ^ 2 + c * d / (c + d) * (z - w) ^ 2 + (a + b) * (c + d) * u / ((a + b) * (c + d) + u * (a + b + (c + d))) * ((a * x + b * y) / (a + b) - (c * z + d * w) / (c + d)) ^ 2))
  rw [Measure.volume_eq_prod, integral_prod _ (I x y z w)]
  --> ⊢ ∫ (x_1 : ℝ) (y_1 : ℝ), gs u (x_1, y_1).1 (x_1, y_1).2 * (gs a x (x_1, y_1).1 * gs b y (x_1, y_1).1 * (gs c z (x_1, y_1).2 * gs d w (x_1, y_1).2)) = …
  have hp := add_pos ha hb; have hq := add_pos hc hd
  --> hp : 0 < a + b;  hq : 0 < c + d
  simp only [gmul hp, gmul hq]
  --> ⊢ ∫ (x_1 : ℝ) (y_1 : ℝ), gs u x_1 y_1 * (gs (a * b / (a + b)) x y * gs (a + b) ((a * x + b * y) / (a + b)) x_1 * (gs (c * d / (c + d)) z w * gs (c + d) ((c * z + d * w) / (c + d)) y_1)) = …
  generalize (a*x+b*y)/(a+b) = P, (c*z+d*w)/(c+d) = Q, a*b/(a+b) = A, c*d/(c+d) = C
  --> P Q A C : ℝ
  --> ⊢ ∫ (x_1 : ℝ) (y_1 : ℝ), gs u x_1 y_1 * (gs A x y * gs (a + b) P x_1 * (gs C z w * gs (c + d) Q y_1)) = … * exp (-(A * (x - y) ^ 2 + C * (z - w) ^ 2 + … * (P - Q) ^ 2))
  generalize a + b = p at *; generalize c + d = q at *
  --> p : ℝ;  hp : 0 < p;  q : ℝ;  hq : 0 < q
  --> ⊢ ∫ (x_1 : ℝ) (y_1 : ℝ), gs u x_1 y_1 * (gs A x y * gs p P x_1 * (gs C z w * gs q Q y_1)) = Real.pi / √(p * q + u * (p + q)) * exp (-(A * (x - y) ^ 2 + C * (z - w) ^ 2 + p * q * u / (p * q + u * (p + q)) * (P - Q) ^ 2))
  trans ∫ s, gs A x y * gs C z w * gs p P s * ∫ t, gs q Q t * gs u s t
  --> ⊢ … = ∫ (s : ℝ), gs A x y * gs C z w * gs p P s * ∫ (t : ℝ), gs q Q t * gs u s t
  · simp only [← integral_const_mul]; congr 1; ext; /-> ⊢ ∫ (y_1 : ℝ), gs u x✝ y_1 * (gs A x y * gs p P x✝ * (gs C z w * gs q Q y_1)) = ∫ (a : ℝ), gs A x y * gs C z w * gs p P x✝ * (gs q Q a * gs u x✝ a) -/ ir
  --> ⊢ ∫ (s : ℝ), gs A x y * gs C z w * gs p P s * ∫ (t : ℝ), gs q Q t * gs u s t = …
  simp only [g2 (show 0 < q + u by positivity), mul_mul_mul_comm _ (gs p P _)]
  --> ⊢ ∫ (s : ℝ), gs A x y * gs C z w * √(Real.pi / (q + u)) * (gs p P s * gs (q * u / (q + u)) Q s) = …
  rw [integral_const_mul, g2 (by positivity)]
  --> ⊢ … * (√(Real.pi / (p + q * u / (q + u))) * gs (p * (q * u / (q + u)) / (p + q * u / (q + u))) P Q) = …
  have : Real.pi / √(p*q + u*(p+q)) = √(Real.pi / (q+u)) * √(Real.pi / (p + q*u/(q+u))) := by
    rw [← sq_eq_sq₀ (by positivity) (by positivity), mul_pow, div_pow]; simp (disch := positivity) only [Real.sq_sqrt]; field_simp; /-> ⊢ p * (q + u) + q * u = p * q + u * (p + q) -/ ring
  rw [this, show p * (q*u/(q+u)) / (p + q*u/(q+u)) = p*q*u/(p*q+u*(p+q)) by field_simp; ring, gcm A, gcm C, gcm _ P]
  --> ⊢ gs A y x * gs C w z * √(Real.pi / (q + u)) * (√(Real.pi / (p + q * u / (q + u))) * gs (p * q * u / (p * q + u * (p + q))) Q P) = √(Real.pi / (q + u)) * √(Real.pi / (p + q * u / (q + u))) * …
  simp only [neg_add, Real.exp_add, gs]; /-> ⊢ exp (-(A * (x - y) ^ 2)) * exp (-(C * (z - w) ^ 2)) * √(Real.pi / (q + u)) * (√(Real.pi / (p + q * u / (q + u))) * exp (-(p * q * u / (p * q + u * (p + q)) * (P - Q) ^ 2))) = … * (exp (-(A * (x - y) ^ 2)) * exp (-(C * (z - w) ^ 2)) * exp (-(p * q * u / (p * q + u * (p + q)) * (P - Q) ^ 2))) -/ ring
lemma J2z {e1 e2 e3 e4} (h : (e1 + e2) % 2 ≠ (e3 + e4) % 2) (u a b c d c1 c2 c3 c4) : J2 u (fn 0 a c1 e1) (fn 0 b c2 e2) (fn 0 c c3 e3) (fn 0 d c4 e4) = 0 := by
  have k (x y) : gs u (-x) (-y) = gs u x y := by unfold gs; /-> ⊢ exp (-(u * (-y - -x) ^ 2)) = exp (-(u * (y - x) ^ 2)) -/ ring_nf
  refine neg_eq_self.1 ?_; rw [J2, ← integral_neg, Measure.volume_eq_prod, ← integral_neg_eq_self]; congr 1; ext x
  --> x : ℝ × ℝ
  --> ⊢ -(gs u (-x).1 (-x).2 * (fn 0 a c1 e1 (-x).1 * fn 0 b c2 e2 (-x).1 * (fn 0 c c3 e3 (-x).2 * fn 0 d c4 e4 (-x).2))) = gs u x.1 x.2 * (fn 0 a c1 e1 x.1 * fn 0 b c2 e2 x.1 * (fn 0 c c3 e3 x.2 * fn 0 d c4 e4 x.2))
  simp only [Prod.fst_neg, Prod.snd_neg, k, fnN, sg]; /-> ⊢ -(gs u x.1 x.2 * ((if e1 % 2 = 0 then 1 else -1) * fn 0 a c1 e1 x.1 * ((if e2 % 2 = 0 then 1 else -1) * fn 0 b c2 e2 x.1) * ((if e3 % 2 = 0 then 1 else -1) * fn 0 c c3 e3 x.2 * ((if e4 % 2 = 0 then 1 else -1) * fn 0 d c4 e4 x.2)))) = … -/ split_ifs <;> first | omega | ring
def Sy4 (F : ℕ → ℕ → ℕ → ℕ → ℝ) := (∀ a b c d, F a b c d = F b a c d) ∧ ∀ a b c d, F a b c d = F c d a b
lemma Sy4.l {F} (h : Sy4 F) (a b c d) : F (min a b) (max a b) c d = F a b c d := by
  rcases le_total a b with k | k <;> simp [k, h.1 b a]
lemma Sy4.r {F} (h : Sy4 F) (a b c d) : F a b (min c d) (max c d) = F a b c d := by rw [h.2, h.l, h.2]
lemma J2s (u) (f : ℕ → ℝ → ℝ) : Sy4 fun a b c d => J2 u (f a) (f b) (f c) (f d) := ⟨fun _ _ _ _ => by simp only [J2]; ir, fun _ _ _ _ => by
  --> ⊢ (fun a b c d => J2 u (f a) (f b) (f c) (f d)) x✝³ x✝² x✝¹ x✝ = (fun a b c d => J2 u (f a) (f b) (f c) (f d)) x✝¹ x✝ x✝³ x✝²
  simp only [J2]; rw [Measure.volume_eq_prod, ← integral_prod_swap]; congr 1; ext x; /-> x : ℝ × ℝ  ⊢ gs u x.swap.1 x.swap.2 * (f x✝³ x.swap.1 * f x✝² x.swap.1 * (f x✝¹ x.swap.2 * f x✝ x.swap.2)) = gs u x.1 x.2 * (f x✝¹ x.1 * f x✝ x.1 * (f x✝³ x.2 * f x✝² x.2)) -/ simp [gcm u x.1, mul_comm]⟩
lemma U4s {u} (h : BC u) (f : ℕ → L1) : Sy4 fun a b c d => U4 h (f a) (f c) (f b) (f d) := ⟨fun _ _ _ _ => U4_13 _ _ _ _ _, fun _ _ _ _ => U4_sw _ _ _ _ _⟩
def sep (f : Fin 3 → ℝ → ℝ) (x : Space) := ∏ d, f d (x d)
lemma sepI {f} (h : ∀ d, BI (f d)) : BI (sep f) := ⟨(BI.pi h).bc.comp (h := fun x : Space => x.ofLp) (by fun_prop), (PiLp.volume_preserving_ofLp _).integrable_comp_of_integrable (BI.pi h).i⟩
lemma sep2 (f g) : ∫ x, sep f x * sep g x = ∏ d, ∫ x, f d x * g d x := by
  simp only [sep, ← prod_mul_distrib]
  rw [← integral_fintype_prod_volume_eq_prod, ← (EuclideanSpace.volume_preserving_symm_measurableEquiv_toLp _).integral_comp']; rfl
def g3 (a : ℝ) (c x : Space) := exp (-(a * ‖x - c‖^2))
lemma g3s (a c) : g3 a c = sep fun d => gs a (c d) := by ext; /-> ⊢ g3 a c x✝ = sep (fun d => gs a (c.ofLp d)) x✝ -/ simp [g3, sep, gs, nsq, ← Real.exp_sum, mul_sum]
lemma g3c (a c x) : g3 a c x = g3 a x c := by simp [g3, norm_sub_rev]
lemma g3B {a} (h : 0 ≤ a) (c) : BC (g3 a c) := ((gsB h 0).rad c).cg (by simp [gs, g3])
lemma g3I {a} (h : 0 < a) (c) : BI (g3 a c) := by rw [g3s]; /-> ⊢ BI (sep fun d => gs a (c.ofLp d)) -/ exact sepI fun _ => gsI h _
lemma g33 {a b} (h : 0 < a + b) (c d) : ∫ x, g3 a c x * g3 b d x = √(Real.pi / (a+b))^3 * g3 (a*b/(a+b)) c d := by
  simp only [g3s, sep2, g2 h]; /-> ⊢ ∏ x, √(Real.pi / (a + b)) * gs (a * b / (a + b)) (c.ofLp x) (d.ofLp x) = √(Real.pi / (a + b)) ^ 3 * sep (fun d => gs (a * b / (a + b)) (c.ofLp d)) d -/ simp [sep, prod_mul_distrib]
def GS (n : ℕ) (c a : ℕ → ℝ) (r : ℝ) := sm k n, c k * exp (-(a k * r^2))
lemma GSB (n c) {a : ℕ → ℝ} (h : ∀ k, 0 ≤ a k) : BC (GS n c a) := (BC.sum (range n) fun k => (gsB (h k) 0).cm (c k)).cg (by simp [GS, gs])
lemma sep4 {n c} {a : ℕ → ℝ} (ha : ∀ k, 0 ≤ a k) (F G H K : L1) {f g h k} (e1 : F.1 = sep f) (e2 : G.1 = sep g) (e3 : H.1 = sep h) (e4 : K.1 = sep k) :
    U4 (GSB n c ha) F H G K = sm i n, c i * ∏ d, J2 (a i) (f d) (g d) (h d) (k d) := by
  have := isum (range n) fun i => ((gsB (ha i) 0).r12.bi ((bi (tp F H)).mul (bi (tp G K)))).cm (c i)
  --> this : ∫ (x : Space × Space), ∑ i ∈ range n, c i * (gs (a i) 0 ‖x.1 - x.2‖ * (↑((tp F) H) x * ↑((tp G) K) x)) = ∑ i ∈ range n, ∫ (x : Space × Space), c i * (gs (a i) 0 ‖x.1 - x.2‖ * (↑((tp F) H) x * ↑((tp G) K) x))
  refine Eq.trans (by simp [U4, wp_ap, GS, gs, sum_mul, mul_assoc]) (this.trans ?_)
  --> ⊢ ∑ i ∈ range n, ∫ (x : Space × Space), c i * (gs (a i) 0 ‖x.1 - x.2‖ * (↑((tp F) H) x * ↑((tp G) K) x)) = …
  sc; rw [integral_const_mul]; congr 1
  --> x✝ : x✝¹ ∈ range n
  --> ⊢ ∫ (a_1 : Space × Space), gs (a x✝¹) 0 ‖a_1.1 - a_1.2‖ * (↑((tp F) H) a_1 * ↑((tp G) K) a_1) = ∏ d, J2 (a x✝¹) (f d) (g d) (h d) (k d)
  let e := (MeasurableEquiv.arrowProdEquivProdArrow ℝ ℝ (Fin 3)).trans ((MeasurableEquiv.toLp 2 _).prodCongr (MeasurableEquiv.toLp 2 _))
  have m : MeasurePreserving e := ((PiLp.volume_preserving_toLp _).prod (PiLp.volume_preserving_toLp _)).comp (volume_measurePreserving_arrowProdEquivProdArrow ℝ ℝ (Fin 3))
  simp only [J2]; rw [← integral_fintype_prod_volume_eq_prod, ← m.integral_comp']; congr 1; ext x
  --> x : Fin 3 → ℝ × ℝ
  --> ⊢ gs (a x✝¹) 0 ‖(e x).1 - (e x).2‖ * (↑((tp F) H) (e x) * ↑((tp G) K) (e x)) = ∏ i, gs (a x✝¹) (x i).1 (x i).2 * (f i (x i).1 * g i (x i).1 * (h i (x i).2 * k i (x i).2))
  have a1 (d) : (e x).1 d = (x d).1 := rfl
  have a2 (d) : (e x).2 d = (x d).2 := rfl
  have a3 (a) (x y : Space) : gs a 0 ‖x - y‖ = g3 a x y := by simp [gs, g3, norm_sub_rev]
  simp only [tp_ap, e1, e2, e3, e4, a3, g3s, sep, a1, a2, prod_mul_distrib]; /-> ⊢ (∏ x_1, gs (a x✝¹) (x x_1).1 (x x_1).2) * (((∏ x_1, f x_1 (x x_1).1) * ∏ x_1, h x_1 (x x_1).2) * ((∏ x_1, g x_1 (x x_1).1) * ∏ x_1, k x_1 (x x_1).2)) = (∏ x_1, gs (a x✝¹) (x x_1).1 (x x_1).2) * (((∏ x_1, f x_1 (x x_1).1) * ∏ x_1, g x_1 (x x_1).1) * ((∏ x_1, h x_1 (x x_1).2) * ∏ x_1, k x_1 (x x_1).2)) -/ ring
lemma sepS {f : Fin 3 → ℝ → ℝ} (h : ∀ d, Sm (f d)) : Sm (sep f) := contDiff_prod fun d _ => (h d).comp (EuclideanSpace.proj d : Space →L[ℝ] ℝ).contDiff
lemma sepD {f : Fin 3 → ℝ → ℝ} (h : ∀ d, Sm (f d)) (k) {g : ℝ → ℝ} (d : ∀ x, HasDerivAt (f k) (g x) x) : dv (ee k) (sep f) = sep (update f k g) := by
  ext x; refine (dv_line (sepS h) _ x).unique ?_
  --> x : Space  ⊢ HasDerivAt (fun t => sep f (x + t • ee k)) (sep (update f k g) x) 0
  have := ((d (x k + 0)).comp_const_add (x k) 0).mul_const (∏ j ∈ univ.erase k, f j (x j))
  --> this : HasDerivAt (fun y => f k (x.ofLp k + y) * ∏ j ∈ univ.erase k, f j (x.ofLp j)) (g (x.ofLp k + 0) * ∏ j ∈ univ.erase k, f j (x.ofLp j)) 0
  simp only [sep, ← mul_prod_erase univ _ (mem_univ k)]
  --> ⊢ HasDerivAt (fun t => f k ((x + t • ee k).ofLp k) * ∏ x_1 ∈ univ.erase k, f x_1 ((x + t • ee k).ofLp x_1)) (update f k g k (x.ofLp k) * ∏ x_1 ∈ univ.erase k, update f k g x_1 (x.ofLp x_1)) 0
  have e (j) (h : j ∈ univ.erase k) : update f k g j = f j := update_of_ne (ne_of_mem_erase h) _ _
  have e' (t : ℝ) (j) (h : j ∈ univ.erase k) : (x + t • ee k) j = x j := by simp [ee, ne_of_mem_erase h]
  simp +contextual only [e, e']; /-> ⊢ HasDerivAt (fun t => f k ((x + t • ee k).ofLp k) * ∏ x_1 ∈ univ.erase k, f x_1 (x.ofLp x_1)) (update f k g k (x.ofLp k) * ∏ x_1 ∈ univ.erase k, f x_1 (x.ofLp x_1)) 0 -/ simpa [ee] using this
lemma fnD {a} (h : 0 < a) (c e) : Sm (fn 0 a c e) ∧ ∃ g, Sm g ∧ BI g ∧ (∀ x, HasDerivAt (fn 0 a c e) (g x) x) ∧ ∀ x, HasDerivAt g (fn 1 a c e x) x := by
  have d (c x) : HasDerivAt (gs a c) (-2 * a * ((x - c) * gs a c x)) x := (((((hasDerivAt_id' x).sub_const c).fun_pow 2).const_mul a).fun_neg.exp).congr_deriv (by simp [gs]; /-> x : ℝ  ⊢ exp (-(a * (x - c) ^ 2)) * (a * (2 * (x - c))) = 2 * a * ((x - c) * exp (-(a * (x - c) ^ 2))) -/ ring)
  have d2 (c x) : HasDerivAt (fun x => -2 * a * ((x - c) * gs a c x)) (pg 1 a c x) x := ((((hasDerivAt_id' x).sub_const c).fun_mul (d c x)).const_mul _).congr_deriv (by simp [pg, pA, pB]; /-> x : ℝ  ⊢ -(2 * a * (gs a c x + -((x - c) * (2 * a * ((x - c) * gs a c x))))) = (4 * a * a * (x - c) ^ 2 + -(2 * a)) * gs a c x -/ ring)
  have b (c) : BI fun x => (x - c) * gs a c x := ((gsI2 h c).add (gsI h c)).mono (by unfold gs; fun_prop) fun x => by
    --> x : ℝ  ⊢ |(x - c) * gs a c x| ≤ (x - c) ^ 2 * gs a c x + gs a c x
    have p : 0 < gs a c x := Real.exp_pos _
    rw [abs_le]; /-> ⊢ -((x - c) ^ 2 * gs a c x + gs a c x) ≤ (x - c) * gs a c x ∧ (x - c) * gs a c x ≤ (x - c) ^ 2 * gs a c x + gs a c x -/ constructor <;> nlinarith [mul_nonneg (sq_nonneg (x - c - 1/2)) p.le, mul_nonneg (sq_nonneg (x - c + 1/2)) p.le]
  refine ⟨by unfold Sm fn sy pg gs; fun_prop, _, ?_, ((b c).cm (-2 * a)).add (((b (-c)).cm (-2 * a)).cm (sg e)), fun x => ?_, fun x => (d2 _ x).add ((d2 _ x).const_mul _)⟩
  --> ⊢ Sm fun x => -2 * a * ((x - c) * gs a c x) + sg e * (-2 * a * ((x - -c) * gs a (-c) x))
  · unfold Sm gs; /-> ⊢ ContDiff ℝ ↑⊤ fun x => -2 * a * ((x - c) * exp (-(a * (x - c) ^ 2))) + sg e * (-2 * a * ((x - -c) * exp (-(a * (x - -c) ^ 2)))) -/ fun_prop
  --> x : ℝ
  --> ⊢ HasDerivAt (fn 0 a c e) (-2 * a * ((x - c) * gs a c x) + sg e * (-2 * a * ((x - -c) * gs a (-c) x))) x
  · rw [funext (fn0 a c e)]; /-> ⊢ HasDerivAt (fun x => sy e c fun x_1 => gs a x_1 x) … x -/ exact (d _ x).add ((d _ x).const_mul _)
def fl (m d : ℕ) : ℕ := if m = d then 1 else 0
def bt (b d : ℕ) : ℕ := if d = 0 then b % 2 else if d = 1 then b / 2 % 2 else b / 4 % 2
def cl (a b : ℕ) := (a+b) % 2 + 2*((a/2+b/2) % 2) + 4*((a/4+b/4) % 2)
structure Bas where
  (la ce : ℕ → ℝ)
  gi : ℕ → ℕ → ℕ
def Bas.f (B : Bas) (m g : ℕ) (d : Fin 3) := fn (fl m d) (exp (B.la (B.gi g d))) (B.ce (B.gi g d)) (bt g d)
lemma Bas.fI (B : Bas) (m g d) : BI (B.f m g d) := fnI (Real.exp_pos _) _ _ _
lemma Bas.f3 (B : Bas) (g d) {m} (h : m ≠ d.1) : B.f m g d = fn 0 (exp (B.la (B.gi g d))) (B.ce (B.gi g d)) (bt g d) := by simp [Bas.f, fl, h]
lemma Bas.der (B : Bas) (g) (k : Fin 3) : Sm (sep (B.f 3 g)) ∧ Sm (dv (ee k) (sep (B.f 3 g))) ∧ BI (dv (ee k) (sep (B.f 3 g))) ∧ dv (ee k) (dv (ee k) (sep (B.f 3 g))) = sep (B.f k g) := by
  have e (d : Fin 3) := B.f3 g d d.2.ne'
  --> e : ∀ (d : Fin 3), B.f 3 g d = fn 0 (exp (B.la (B.gi g ↑d))) (B.ce (B.gi g ↑d)) (bt g ↑d)
  have s (d) : Sm (B.f 3 g d) := by rw [e]; /-> ⊢ Sm (fn 0 (exp (B.la (B.gi g ↑d))) (B.ce (B.gi g ↑d)) (bt g ↑d)) -/ exact (fnD (Real.exp_pos _) _ _).1
  obtain ⟨h, a, b, c, d⟩ := (fnD (Real.exp_pos (B.la (B.gi g k))) (B.ce (B.gi g k)) (bt g k)).2
  --> h : ℝ → ℝ;  a : Sm h;  b : BI h
  --> c : ∀ (x : ℝ), HasDerivAt (fn 0 (exp (B.la (B.gi g ↑k))) (B.ce (B.gi g ↑k)) (bt g ↑k)) (h x) x
  --> d : ∀ (x : ℝ), HasDerivAt h (fn 1 (exp (B.la (B.gi g ↑k))) (B.ce (B.gi g ↑k)) (bt g ↑k) x) x
  rw [← e] at c
  --> c : ∀ (x : ℝ), HasDerivAt (B.f 3 g k) (h x) x
  have s' (d) : Sm (update (B.f 3 g) k h d) := by by_cases x : d = k <;> simp [x, a, s]
  rw [sepD s k c, sepD s' k (by rw [update_self]; /-> ⊢ ∀ (x : ℝ), HasDerivAt h (?m.133 x) x -/ exact d)]
  --> ⊢ Sm (sep (B.f 3 g)) ∧ Sm (sep (update (B.f 3 g) k h)) ∧ BI (sep (update (B.f 3 g) k h)) ∧ sep (update (update (B.f 3 g) k h) k (fn 1 (exp (B.la (B.gi g ↑k))) (B.ce (B.gi g ↑k)) (bt g ↑k))) = sep (B.f (↑k) g)
  refine ⟨sepS s, sepS s', sepI fun d => by by_cases x : d = k <;> simp [x, b, B.fI], ?_⟩
  --> ⊢ sep (update (update (B.f 3 g) k h) k (fn 1 (exp (B.la (B.gi g ↑k))) (B.ce (B.gi g ↑k)) (bt g ↑k))) = sep (B.f (↑k) g)
  congr 1; funext d; by_cases x : d = k
  --> d : Fin 3;  x : d = k
  --> ⊢ update (update (B.f 3 g) k h) k (fn 1 (exp (B.la (B.gi g ↑k))) (B.ce (B.gi g ↑k)) (bt g ↑k)) d = B.f (↑k) g d
  · simp [x, Bas.f, fl]
  --> d : Fin 3;  x : ¬d = k
  --> ⊢ update (update (B.f 3 g) k h) k (fn 1 (exp (B.la (B.gi g ↑k))) (B.ce (B.gi g ↑k)) (bt g ↑k)) d = B.f (↑k) g d
  · simp [x, e, B.f3 g d (m := k) (by omega)]
def Bas.p (B : Bas) (g : ℕ) : NS := ⟨sep (B.f 3 g), (B.der g 0).1, sepI (B.fI 3 g), fun k => (B.der g k).2.2.1⟩
lemma Bas.u4 (B : Bas) {n c} {a : ℕ → ℝ} (ha : ∀ k, 0 ≤ a k) (p q r s) : U4 (GSB n c ha) (io (B.p p)) (io (B.p r)) (io (B.p q)) (io (B.p s)) = sm i n, c i * ∏ d, J2 (a i) (B.f 3 p d) (B.f 3 q d) (B.f 3 r d) (B.f 3 s d) := sep4 ha _ _ _ _ rfl rfl rfl rfl
lemma Bas.u4z (B : Bas) {n c} {a : ℕ → ℝ} (ha : ∀ k, 0 ≤ a k) {p q r s} (h : cl p q ≠ cl r s) : U4 (GSB n c ha) (io (B.p p)) (io (B.p r)) (io (B.p q)) (io (B.p s)) = 0 := by
  obtain ⟨d, k⟩ : ∃ d : Fin 3, (bt p d + bt q d) % 2 ≠ (bt r d + bt s d) % 2 := by
    contrapose! h; simp [Fin.forall_fin_succ, bt] at h; /-> h : (p + q) % 2 = (r + s) % 2 ∧ (p / 2 + q / 2) % 2 = (r / 2 + s / 2) % 2 ∧ (p / 4 + q / 4) % 2 = (r / 4 + s / 4) % 2  ⊢ cl p q = cl r s -/ simp [cl, h]
  rw [B.u4 ha]; refine sum_eq_zero fun i _ => ?_
  --> i : ℕ;  x✝ : i ∈ range n  ⊢ c i * ∏ d, J2 (a i) (B.f 3 p d) (B.f 3 q d) (B.f 3 r d) (B.f 3 s d) = 0
  rw [prod_eq_zero (mem_univ d), mul_zero]; simp only [B.f3 _ d d.2.ne']; /-> ⊢ J2 (a i) (fn 0 (exp (B.la (B.gi p ↑d))) (B.ce (B.gi p ↑d)) (bt p ↑d)) (fn 0 (exp (B.la (B.gi q ↑d))) (B.ce (B.gi q ↑d)) (bt q ↑d)) (fn 0 (exp (B.la (B.gi r ↑d))) (B.ce (B.gi r ↑d)) (bt r ↑d)) (fn 0 (exp (B.la (B.gi s ↑d))) (B.ce (B.gi s ↑d)) (bt s ↑d)) = 0 -/ exact J2z k ..
structure Pot where
  n : ℕ
  (c u z : ℕ → ℝ)
def Pot.V (P : Pot) (x : Space) := sm k P.n, P.c k * (g3 |P.u k| (ax (P.z k)) x + g3 |P.u k| (ax (-P.z k)) x)
lemma Pot.b (P : Pot) : BC P.V := BC.sum _ fun _ => ((g3B (abs_nonneg _) _).add (g3B (abs_nonneg _) _)).cm _
def Pot.ou (P : Pot) (m : ℕ) := if m < 4 then 0 else |P.u (m - 4)|
def Pot.oz (P : Pot) (m d : ℕ) := if m < 4 ∨ d < 2 then 0 else P.z (m - 4)
def Pot.oc (P : Pot) (κ ρ : ℝ) (m : ℕ) := if m < 3 then -κ/8 else if m < 4 then -ρ/8 else P.c (m-4) / 4
lemma Pot.ou0 (P : Pot) (m) : 0 ≤ P.ou m := by unfold Pot.ou; /-> ⊢ 0 ≤ if m < 4 then 0 else |P.u (m - 4)| -/ positivity
section
variable (B : Bas) (P : Pot) (κ ρ : ℝ)
def opf (g m : ℕ) : L1 := (sepI fun d : Fin 3 => (fnB (P.ou0 m) (P.oz m d) 0).bi (B.fI m g d)).v
def Hp (g : ℕ) : L1 := sm m (4 + P.n), P.oc κ ρ m • opf B P g m
lemma opf4 (g) {m} (h : m < 4) : opf B P g m = (8:ℝ) • (sepI (B.fI m g)).v := by
  ext x; simp [opf, sep, Pot.ou, h, fn0, sy, gs, sg, prod_mul_distrib]; /-> x : Space  ⊢ (1 + 1) ^ 3 = 8 ∨ ∏ x_1, B.f m g x_1 (x.ofLp x_1) = 0 -/ norm_num
lemma opf3 (g) : io (B.p g) = (1/8:ℝ) • opf B P g 3 := by rw [opf4 _ _ _ (by norm_num), smul_smul]; norm_num; /-> ⊢ io (B.p g) = ⋯.v -/ rfl
lemma HpE (g f) : (hq κ P.b - ρ • np) (B.p g) f = ip (Hp B P κ ρ g) (io f) := by
  have a (k : Fin 3) : ip (DD k (B.p g)) (DD k f) = - ip (sepI (B.fI k g)).v (io f) := by
    obtain ⟨_, s, b, e⟩ := B.der g k
    --> left✝ : Sm (sep (B.f 3 g));  s : Sm (dv (ee k) (sep (B.f 3 g)));  b : BI (dv (ee k) (sep (B.f 3 g)))
    --> e : dv (ee k) (dv (ee k) (sep (B.f 3 g))) = sep (B.f (↑k) g)
    rw [ip_ap, ip_ap, BI.v_ap, ← e]; /-> ⊢ ∫ (x : Space), ↑((DD k) (B.p g)) x * ↑((DD k) f) x = -∫ (x : Space), dv (ee k) (dv (ee k) (sep (B.f 3 g))) x * ↑(io f) x -/ exact ibp s (ni f).s _ b (ni f).b (e ▸ sepI (B.fI k g)) ((ni f).d k)
  have b : ip (sm m P.n, P.oc κ ρ (4 + m) • opf B P g (4 + m)) (io f) = wp P.b (io (B.p g)) (io f) := by
    rw [ip_ap, wp_ap]; congr 1; ext x; simp only [Submodule.coe_sum, Finset.sum_apply, Pot.V, sum_mul]; refine smc fun m _ => ?_
    --> x : Space;  m : ℕ;  x✝ : m < P.n
    --> ⊢ ↑(P.oc κ ρ (4 + m) • opf B P g (4 + m)) x * ↑(io f) x = P.c m * (g3 |P.u m| (ax (P.z m)) x + g3 |P.u m| (ax (-P.z m)) x) * (↑(io (B.p g)) x * ↑(io f) x)
    have e (d) : B.f (4+m) g d = B.f 3 g d := by rw [B.f3 _ _ (by omega), B.f3 _ _ (by omega)]
    simp [opf, e, Pot.oc, Pot.ou, Pot.oz, show ¬ 4 + m < 3 by omega, g3s, Bas.p, sep, Fin.prod_univ_three, ax, fn0, sy, sg]; ring
  rw [Hp, sum_range_add]; bl; rw [b, hq_ap, KK, np_io, opf3 B P]; simp [a, Fin.sum_univ_three, sum_range_succ, opf4, Pot.oc]; /-> ⊢ κ * (-(ip ⋯.v) (io f) + (-(ip ⋯.v) (io f) + -(ip ⋯.v) (io f))) + ((wp ⋯) ⋯.v) (io f) - ρ * (ip ⋯.v) (io f) = -κ / 8 * (8 * (ip ⋯.v) (io f)) + -κ / 8 * (8 * (ip ⋯.v) (io f)) + -κ / 8 * (8 * (ip ⋯.v) (io f)) + -ρ / 8 * (8 * (ip ⋯.v) (io f)) + ((wp ⋯) ⋯.v) (io f) -/ ring
def T2 (g h m n : ℕ) := ∏ d ∈ range 3, N1 (bt g d) (fl m d) (fl n d) (exp (B.la (B.gi g d))) (exp (B.la (B.gi h d))) (P.ou m) (P.ou n) (B.ce (B.gi g d)) (B.ce (B.gi h d)) (P.oz m d) (P.oz n d)
lemma T2e (g h m n) : ip (opf B P g m) (opf B P h n) = if g % 8 = h % 8 then T2 B P g h m n else 0 := by
  rw [ip_ap]; simp only [opf, BI.v_ap, sep2]; split_ifs with k
  --> k : g % 8 = h % 8
  --> ⊢ ∏ d, ∫ (x : ℝ), fn 0 (P.ou m) (P.oz m ↑d) 0 x * B.f m g d x * (fn 0 (P.ou n) (P.oz n ↑d) 0 x * B.f n h d x) = T2 B P g h m n
  · rw [T2, prod_range]; refine prod_congr rfl fun d _ => ?_
    --> d : Fin 3;  x✝ : d ∈ univ
    --> ⊢ … = N1 (bt g ↑d) (fl m ↑d) (fl n ↑d) (exp (B.la (B.gi g ↑d))) (exp (B.la (B.gi h ↑d))) (P.ou m) (P.ou n) (B.ce (B.gi g ↑d)) (B.ce (B.gi h ↑d)) (P.oz m ↑d) (P.oz n ↑d)
    rw [← J1e (Real.exp_pos _) (Real.exp_pos _) (P.ou0 _) (P.ou0 _), J1]
    --> ⊢ … = ∫ (x : ℝ), fn 0 (P.ou m) (P.oz m ↑d) 0 x * fn (fl m ↑d) (exp (B.la (B.gi g ↑d))) (B.ce (B.gi g ↑d)) (bt g ↑d) x * (fn 0 (P.ou n) (P.oz n ↑d) 0 x * fn (fl n ↑d) (exp (B.la (B.gi h ↑d))) (B.ce (B.gi h ↑d)) (bt g ↑d) x)
    simp only [Bas.f, show bt h d = bt g d by unfold bt; /-> ⊢ (if ↑d = 0 then h % 2 else if ↑d = 1 then h / 2 % 2 else h / 4 % 2) = if ↑d = 0 then g % 2 else if ↑d = 1 then g / 2 % 2 else g / 4 % 2 -/ split_ifs <;> omega]
  --> k : ¬g % 8 = h % 8
  --> ⊢ ∏ d, ∫ (x : ℝ), fn 0 (P.ou m) (P.oz m ↑d) 0 x * B.f m g d x * (fn 0 (P.ou n) (P.oz n ↑d) 0 x * B.f n h d x) = 0
  obtain ⟨d, k⟩ : ∃ d : Fin 3, bt g d % 2 ≠ bt h d % 2 := by contrapose! k; simp [Fin.forall_fin_succ, bt] at k; /-> k : g % 2 = h % 2 ∧ g / 2 % 2 = h / 2 % 2 ∧ g / 4 % 2 = h / 4 % 2  ⊢ g % 8 = h % 8 -/ omega
  exact prod_eq_zero (mem_univ d) (J1z k ..)
def uw (w g : ℕ) : L1 := if w = 0 then io (B.p g) else Hp B P κ ρ g
def PM (w g h : ℕ) := if w = 0 then T2 B P g h 3 3 / 64 else if w = 1 then (sm m (4 + P.n), P.oc κ ρ m * T2 B P g h m 3) / 8 else
  sm m (4 + P.n), P.oc κ ρ m * sm n (4 + P.n), if m < 3 ∨ n < 3 ∨ m = n then P.oc κ ρ n * T2 B P g h m n else if n < m then 2 * P.oc κ ρ n * T2 B P g h m n else 0
lemma tri (N) (F G : ℕ → ℕ → ℝ) (h : ∀ m n, F m n + F n m = G m n + G n m) : (sm m N, sm n N, F m n) = sm m N, sm n N, G m n := by
  have := smc (n := N) fun m _ => smc (n := N) fun n _ => h m n
  simp only [sum_add_distrib] at this; rw [sum_comm (f := fun m n => F n m), sum_comm (f := fun m n => G n m)] at this; linarith
lemma PMe (w g h) : ip (uw B P κ ρ w g) (uw B P κ ρ (w-1) h) = if g % 8 = h % 8 then PM B P κ ρ w g h else 0 := by
  rcases w with _ | _ | w
  --> ⊢ (ip (uw B P κ ρ 0 g)) (uw B P κ ρ (0 - 1) h) = if g % 8 = h % 8 then PM B P κ ρ 0 g h else 0
  · simp [uw, PM, opf3 B P, T2e]; /-> ⊢ (if g % 8 = h % 8 then 8⁻¹ * (8⁻¹ * T2 B P g h 3 3) else 0) = if g % 8 = h % 8 then T2 B P g h 3 3 / 64 else 0 -/ split_ifs <;> ring
  --> ⊢ (ip (uw B P κ ρ (0 + 1) g)) (uw B P κ ρ (0 + 1 - 1) h) = if g % 8 = h % 8 then PM B P κ ρ (0 + 1) g h else 0
  · by_cases k : g % 8 = h % 8 <;> simp [uw, PM, opf3 B P, T2e, Hp, k, div_eq_inv_mul]
  --> ⊢ (ip (uw B P κ ρ (w + 1 + 1) g)) (uw B P κ ρ (w + 1 + 1 - 1) h) = if g % 8 = h % 8 then PM B P κ ρ (w + 1 + 1) g h else 0
  simp only [uw, PM, Nat.add_sub_cancel, Nat.succ_ne_zero, if_false, show w + 1 + 1 ≠ 1 by omega, Hp]; rw [bsl]; simp only [bsr, T2e]
  --> ⊢ (∑ x ∈ range (4 + P.n), P.oc κ ρ x * ∑ x_1 ∈ range (4 + P.n), P.oc κ ρ x_1 * if g % 8 = h % 8 then T2 B P g h x x_1 else 0) = if g % 8 = h % 8 then ∑ m ∈ range (4 + P.n), P.oc κ ρ m * ∑ n ∈ range (4 + P.n), if m < 3 ∨ n < 3 ∨ m = n then P.oc κ ρ n * T2 B P g h m n else if n < m then 2 * P.oc κ ρ n * T2 B P g h m n else 0 else 0
  by_cases k : g % 8 = h % 8; swap; /-> k : ¬g % 8 = h % 8 -/ simp [k]
  --> k : g % 8 = h % 8
  simp only [k, if_true, mul_sum]; refine tri _ _ _ fun m n => ?_
  --> m n : ℕ
  --> ⊢ P.oc κ ρ m * (P.oc κ ρ n * T2 B P g h m n) + P.oc κ ρ n * (P.oc κ ρ m * T2 B P g h n m) = (P.oc κ ρ m * …) + P.oc κ ρ n * if n < 3 ∨ m < 3 ∨ n = m then P.oc κ ρ m * T2 B P g h n m else if m < n then 2 * P.oc κ ρ m * T2 B P g h n m else 0
  by_cases l : 3 ≤ m ∧ 3 ≤ n; swap; /-> l : ¬(3 ≤ m ∧ 3 ≤ n) -/ rw [if_pos (by omega), if_pos (by omega)]
  --> l : 3 ≤ m ∧ 3 ≤ n
  have : ip (opf B P g m) (opf B P h n) = ip (opf B P g n) (opf B P h m) := by
    simp only [ip_ap, opf, BI.v_ap, sep2]; refine prod_congr rfl fun d _ => ?_
    --> d : Fin 3;  x✝ : d ∈ univ
    --> ⊢ ∫ (x : ℝ), fn 0 (P.ou m) (P.oz m ↑d) 0 x * B.f m g d x * (fn 0 (P.ou n) (P.oz n ↑d) 0 x * B.f n h d x) = ∫ (x : ℝ), fn 0 (P.ou n) (P.oz n ↑d) 0 x * B.f n g d x * (fn 0 (P.ou m) (P.oz m ↑d) 0 x * B.f m h d x)
    simp only [B.f3 _ d (m := m) (by omega), B.f3 _ d (m := n) (by omega)]; /-> ⊢ ∫ (x : ℝ), fn 0 (P.ou m) (P.oz m ↑d) 0 x * fn 0 (exp (B.la (B.gi g ↑d))) (B.ce (B.gi g ↑d)) (bt g ↑d) x * (fn 0 (P.ou n) (P.oz n ↑d) 0 x * fn 0 (exp (B.la (B.gi h ↑d))) (B.ce (B.gi h ↑d)) (bt h ↑d) x) = ∫ (x : ℝ), fn 0 (P.ou n) (P.oz n ↑d) 0 x * fn 0 (exp (B.la (B.gi g ↑d))) (B.ce (B.gi g ↑d)) (bt g ↑d) x * (fn 0 (P.ou m) (P.oz m ↑d) 0 x * fn 0 (exp (B.la (B.gi h ↑d))) (B.ce (B.gi h ↑d)) (bt h ↑d) x) -/ ir
  simp only [T2e, k, if_true] at this; rw [this]; /-> this : T2 B P g h m n = T2 B P g h n m  ⊢ P.oc κ ρ m * (P.oc κ ρ n * T2 B P g h n m) + … = (P.oc κ ρ m * if m < 3 ∨ n < 3 ∨ m = n then P.oc κ ρ n * T2 B P g h n m else if n < m then 2 * P.oc κ ρ n * T2 B P g h n m else 0) + … -/ split_ifs <;> first | omega | ring
lemma PMs (w g h) : ip (uw B P κ ρ w g) (uw B P κ ρ (w-1) h) = ip (uw B P κ ρ w h) (uw B P κ ρ (w-1) g) := by
  rcases w with _ | _ | w
  --> ⊢ (ip (uw B P κ ρ 0 g)) (uw B P κ ρ (0 - 1) h) = (ip (uw B P κ ρ 0 h)) (uw B P κ ρ (0 - 1) g)
  · exact ipP.s _ _
  --> ⊢ (ip (uw B P κ ρ (0 + 1) g)) (uw B P κ ρ (0 + 1 - 1) h) = (ip (uw B P κ ρ (0 + 1) h)) (uw B P κ ρ (0 + 1 - 1) g)
  · simp [uw, ← HpE, hq_s κ P.b (B.p g), npP.s (B.p g)]
  --> ⊢ (ip (uw B P κ ρ (w + 1 + 1) g)) (uw B P κ ρ (w + 1 + 1 - 1) h) = (ip (uw B P κ ρ (w + 1 + 1) h)) (uw B P κ ρ (w + 1 + 1 - 1) g)
  · simp [uw]; /-> ⊢ (ip (Hp B P κ ρ g)) (Hp B P κ ρ h) = (ip (Hp B P κ ρ h)) (Hp B P κ ρ g) -/ exact ipP.s _ _
end
def cv {V : Type} [AddCommGroup V] [Module ℝ V] (u : ℕ → V) (b n : ℕ) (c : ℕ → ℝ) := sm j n, c j • u (8 * j + b)
lemma gram {V : Type} [AddCommGroup V] [Module ℝ V] {B : BF V} (P : Pos B) (n) (g v : ℕ → V) (h : ∀ k < n, v k = g k - sm l k, (B (g k) (v l) / B (g l) (v l)) • v l) (p : ∀ k < n, 0 < B (g k) (v k)) :
    ON B n fun k => (√(B (g k) (v k)))⁻¹ • v k := by
  have o (k) : k < n → ∀ l < k, B (v k) (v l) = 0 ∧ True := by
    induction k using Nat.strong_induction_on with | _ k ih =>
    --> ih : ∀ m < k, m < n → ∀ l < m, (B (v m)) (v l) = 0 ∧ True
    intro hk l hl
    --> hk : k < n;  l : ℕ;  hl : l < k
    have d : B (v l) (v l) = B (g l) (v l) := by
      nth_rw 1 [h l (by omega)]; bl; /-> ⊢ (B (g l)) (v l) - (B (∑ l_1 ∈ range l, ((B (g l)) (v l_1) / (B (g l_1)) (v l_1)) • v l_1)) (v l) = (B (g l)) (v l) -/ rw [bsl, sum_eq_zero fun j hj => by rw [P.s (v j), (ih l hl (by omega) j (mem_range.1 hj)).1, mul_zero], sub_zero]
    refine ⟨?_, trivial⟩
    --> ⊢ (B (v k)) (v l) = 0
    rw [h k hk]; bl; rw [bsl, sum_eq_single_of_mem l (mem_range.2 hl), d, div_mul_cancel₀ _ (p l (by omega)).ne', sub_self]
    --> ⊢ ∀ b ∈ range k, b ≠ l → (B (g k)) (v b) / (B (g b)) (v b) * (B (v b)) (v l) = 0
    intro j hj ne; rw [mem_range] at hj
    --> j : ℕ;  hj : j < k;  ne : j ≠ l  ⊢ (B (g k)) (v j) / (B (g j)) (v j) * (B (v j)) (v l) = 0
    rcases ne.lt_or_gt with x | x
    --> x : j < l
    · rw [P.s (v j), (ih l hl (by omega) j x).1, mul_zero]
    --> x : l < j
    · rw [(ih j hj (by omega) l x).1, mul_zero]
  intro k hk l hl; bl
  --> k : ℕ;  hk : k < n;  l : ℕ;  hl : l < n
  --> ⊢ (√((B (g l)) (v l)))⁻¹ * ((√((B (g k)) (v k)))⁻¹ * (B (v k)) (v l)) = if k = l then 1 else 0
  rcases lt_trichotomy k l with x | rfl | x
  --> x : k < l
  · simp [P.s (v k), o l hl k x, x.ne]
  --> hl : k < n
  --> ⊢ (√((B (g k)) (v k)))⁻¹ * ((√((B (g k)) (v k)))⁻¹ * (B (v k)) (v k)) = if k = k then 1 else 0
  · have d : B (v k) (v k) = B (g k) (v k) := by
      nth_rw 1 [h k hk]; bl; /-> ⊢ (B (g k)) (v k) - (B (∑ l ∈ range k, ((B (g k)) (v l) / (B (g l)) (v l)) • v l)) (v k) = (B (g k)) (v k) -/ rw [bsl, sum_eq_zero fun j hj => by rw [P.s (v j), (o k hk j (mem_range.1 hj)).1, mul_zero], sub_zero]
    have := p k hk; rw [d, if_pos rfl]; field_simp; /-> this : 0 < (B (g k)) (v k)  ⊢ (B (g k)) (v k) = √((B (g k)) (v k)) ^ 2 -/ rw [Real.sq_sqrt this.le]
  --> x : l < k
  · simp [o k hk l x, x.ne']
def Ons (k : ℝ → ℝ) (U : Space → ℝ) (C : ℝ) := BC k ∧ BC U ∧ (∀ x : Cf, 2 * ∑ i, U (x i) - C ≤ ∑ i, ∑ j, k ‖x i - x j‖) ∧
  ∀ ρ : L1, 2 * (∫ x, U x * ρ.1 x) - C ≤ ∫ x : Space × Space, k ‖x.1 - x.2‖ * (ρ.1 x.1 * ρ.1 x.2)
lemma Ons.sum (n) {k : ℕ → ℝ → ℝ} {U : ℕ → Space → ℝ} {C : ℕ → ℝ} (c : ℕ → ℝ) (h : ∀ i < n, 0 ≤ c i ∧ Ons (k i) (U i) (C i)) : Ons (fun r => sm i n, c i * k i r) (fun x => sm i n, c i * U i x) (sm i n, c i * C i) := by
  induction n with
  --> h : ∀ i < 0, 0 ≤ c i ∧ Ons (k i) (U i) (C i)
  --> ⊢ Ons (fun r => ∑ i ∈ range 0, c i * k i r) (fun x => ∑ i ∈ range 0, c i * U i x) (∑ i ∈ range 0, c i * C i)
  | zero => simp [Ons, BC.const]
  | succ n ih =>
    --> ih : (∀ i < n, 0 ≤ c i ∧ Ons (k i) (U i) (C i)) → Ons (fun r => ∑ i ∈ range n, c i * k i r) (fun x => ∑ i ∈ range n, c i * U i x) (∑ i ∈ range n, c i * C i)
    --> h : ∀ i < n + 1, 0 ≤ c i ∧ Ons (k i) (U i) (C i)
    --> ⊢ Ons (fun r => ∑ i ∈ range (n + 1), c i * k i r) (fun x => ∑ i ∈ range (n + 1), c i * U i x) (∑ i ∈ range (n + 1), c i * C i)
    obtain ⟨a1, a2, a3, a4⟩ := ih fun i _ => h i (by omega)
    --> a1 : BC fun r => ∑ i ∈ range n, c i * k i r;  a2 : BC fun x => ∑ i ∈ range n, c i * U i x
    --> a3 : ∀ (x : Cf), 2 * ∑ i, (fun x => ∑ i ∈ range n, c i * U i x) (x i) - ∑ i ∈ range n, c i * C i ≤ ∑ i, ∑ j, (fun r => ∑ i ∈ range n, c i * k i r) ‖x i - x j‖
    --> a4 : ∀ (ρ : ↥L1), (2 * ∫ (x : Space), (fun x => ∑ i ∈ range n, c i * U i x) x * ↑ρ x) - ∑ i ∈ range n, c i * C i ≤ ∫ (x : Space × Space), (fun r => ∑ i ∈ range n, c i * k i r) ‖x.1 - x.2‖ * (↑ρ x.1 * ↑ρ x.2)
    obtain ⟨p, b1, b2, b3, b4⟩ := h n (by omega)
    --> p : 0 ≤ c n;  b1 : BC (k n);  b2 : BC (U n)
    --> b3 : ∀ (x : Cf), 2 * ∑ i, U n (x i) - C n ≤ ∑ i, ∑ j, k n ‖x i - x j‖
    --> b4 : ∀ (ρ : ↥L1), (2 * ∫ (x : Space), U n x * ↑ρ x) - C n ≤ ∫ (x : Space × Space), k n ‖x.1 - x.2‖ * (↑ρ x.1 * ↑ρ x.2)
    simp only [sum_range_succ]
    --> ⊢ Ons (fun r => ∑ i ∈ range n, c i * k i r + c n * k n r) (fun x => ∑ i ∈ range n, c i * U i x + c n * U n x) (∑ i ∈ range n, c i * C i + c n * C n)
    refine ⟨a1.add (b1.cm _), a2.add (b2.cm _), fun x => ?_, fun ρ => ?_⟩
    --> x : Cf
    --> ⊢ 2 * ∑ i, … (x i) - … ≤ ∑ i, ∑ j, (fun r => ∑ i ∈ range n, c i * k i r + c n * k n r) ‖x i - x j‖
    · simp only [sum_add_distrib, ← mul_sum]; /-> ⊢ 2 * (∑ x_1, ∑ i ∈ range n, c i * U i (x x_1) + c n * ∑ i, U n (x i)) - … ≤ ∑ x_1, ∑ x_2, ∑ i ∈ range n, c i * k i ‖x x_1 - x x_2‖ + c n * ∑ i, ∑ i_1, k n ‖x i - x i_1‖ -/ linarith [a3 x, mul_le_mul_of_nonneg_left (b3 x) p]
    --> ρ : ↥L1
    --> ⊢ (2 * ∫ (x : Space), … x * ↑ρ x) - … ≤ ∫ (x : Space × Space), (fun r => ∑ i ∈ range n, c i * k i r + c n * k n r) ‖x.1 - x.2‖ * (↑ρ x.1 * ↑ρ x.2)
    simp only [add_mul, mul_assoc]
    --> ⊢ (2 * ∫ (x : Space), (∑ i ∈ range n, c i * U i x) * ↑ρ x + c n * (U n x * ↑ρ x)) - … ≤ ∫ (x : Space × Space), (∑ i ∈ range n, c i * k i ‖x.1 - x.2‖) * (↑ρ x.1 * ↑ρ x.2) + c n * (k n ‖x.1 - x.2‖ * (↑ρ x.1 * ↑ρ x.2))
    rw [integral_add (a2.bi (bi ρ)).i ((b2.bi (bi ρ)).cm _).i, integral_add (a1.r12.bi ((bi ρ).tp (bi ρ))).i ((b1.r12.bi ((bi ρ).tp (bi ρ))).cm _).i, integral_const_mul, integral_const_mul]
    --> ⊢ 2 * ((∫ (a : Space), (∑ i ∈ range n, c i * U i a) * ↑ρ a) + c n * ∫ (a : Space), U n a * ↑ρ a) - … ≤ (∫ (a : Space × Space), (∑ i ∈ range n, c i * k i ‖a.1 - a.2‖) * (↑ρ a.1 * ↑ρ a.2)) + c n * ∫ (a : Space × Space), k n ‖a.1 - a.2‖ * (↑ρ a.1 * ↑ρ a.2)
    linarith [a4 ρ, mul_le_mul_of_nonneg_left (b4 ρ) p]
lemma ons1 {b} (h : 0 < b) (G : L1) {U k} (bU : BC U) (bk : BC k) (hU : ∀ x, ip (g3I h x).v G = U x) (hk : ∀ x y, ip (g3I h x).v (g3I h y).v = k ‖x - y‖) : Ons k U (ip G G) := by
  refine ⟨bk, bU, fun x => ?_, fun ρ => ?_⟩
  --> x : Cf  ⊢ 2 * ∑ i, U (x i) - (ip G) G ≤ ∑ i, ∑ j, k ‖x i - x j‖
  · have := ipP.two (∑ i, (g3I h (x i)).v) G
    --> this : 2 * (ip (∑ i, ⋯.v)) G ≤ (ip (∑ i, ⋯.v)) (∑ i, ⋯.v) + (ip G) G
    simp only [map_sum, LinearMap.sum_apply, hU, hk] at this; rw [sum_comm]; /-> this : 2 * ∑ x_1, U (x x_1) ≤ ∑ x_1, ∑ x_2, k ‖x x_2 - x x_1‖ + (ip G) G  ⊢ 2 * ∑ i, U (x i) - (ip G) G ≤ ∑ y, ∑ x_1, k ‖x x_1 - x y‖ -/ linarith
  --> ρ : ↥L1
  --> ⊢ (2 * ∫ (x : Space), U x * ↑ρ x) - (ip G) G ≤ ∫ (x : Space × Space), k ‖x.1 - x.2‖ * (↑ρ x.1 * ↑ρ x.2)
  have I : Integrable (fun p : Space × Space => ρ.1 p.2 * g3 b p.2 p.1) (volume.prod volume) := by
    simpa [g3] using (bi ρ).i.convolution_integrand (ContinuousLinearMap.mul ℝ ℝ) (g3I h 0).i
  have bd (z) : ∀ᵐ x, ‖ρ.1 x * g3 b x z‖ ≤ |ρ.1 x| := ae_of_all _ fun x => by
    --> z x : Space  ⊢ ‖↑ρ x * g3 b x z‖ ≤ |↑ρ x|
    rw [norm_mul]; /-> ⊢ ‖↑ρ x‖ * ‖g3 b x z‖ ≤ |↑ρ x| -/ exact mul_le_of_le_one_right (abs_nonneg _) (by simp [g3]; /-> ⊢ 0 ≤ b * ‖z - x‖ ^ 2 -/ positivity)
  have c := (bi ρ).bc.c
  --> c : Continuous ↑ρ
  have A : BI fun z => ∫ x, ρ.1 x * g3 b x z := ⟨⟨continuous_of_dominated (fun z => Continuous.aestronglyMeasurable (by unfold g3; fun_prop)) bd (bi ρ).abs.i (ae_of_all _ fun x => by unfold g3; fun_prop), _, fun z => norm_integral_le_of_norm_le (bi ρ).abs.i (bd z)⟩, I.integral_prod_left⟩
  have e (G : L1) : ip A.v G = ∫ x, ip (g3I h x).v G * ρ.1 x := by
    have := integral_integral_swap (f := fun z x => G.1 z * (ρ.1 x * g3 b x z)) (((bi G).bc.comp continuous_fst).int I)
    --> this : ∫ (x : Space), ∫ (y : Space), ↑G x * (↑ρ y * g3 b y x) ∂volume ∂volume = ∫ (y : Space), ∫ (x : Space), ↑G x * (↑ρ y * g3 b y x) ∂volume ∂volume
    simp only [ip_ap, BI.v_ap, ← integral_mul_const]
    --> ⊢ ∫ (x : Space) (a : Space), ↑ρ a * g3 b a x * ↑G x = ∫ (x : Space) (a : Space), g3 b x a * ↑G a * ↑ρ x
    refine Eq.trans ?_ (this.trans ?_) <;> congr 1 <;> ext <;> ir
  have t := ipP.two A.v G
  --> t : 2 * (ip A.v) G ≤ (ip A.v) A.v + (ip G) G
  rw [e, e] at t; simp only [hU, ipP.s _ A.v] at t; simp only [e, hk, ← integral_mul_const, mul_assoc] at t
  --> t : 2 * ∫ (x : Space), U x * ↑ρ x ≤ (∫ (x : Space) (a : Space), k ‖a - x‖ * (↑ρ a * ↑ρ x)) + (ip G) G
  rw [Measure.volume_eq_prod, integral_prod_symm _ (bk.r12.bi ((bi ρ).tp (bi ρ))).i]; /-> ⊢ … ≤ ∫ (y : Space) (x : Space), k ‖(x, y).1 - (x, y).2‖ * (↑ρ (x, y).1 * ↑ρ (x, y).2) -/ linarith
def ob (a u : ℝ) := if u < 2 * a then 2 * a * u / (2 * a - u) else 1
def ov (a b d : ℝ) := √(Real.pi / (a+b))^3 * exp (-(a*b/(a+b) * d^2))
def onC (n : ℕ) (a : ℝ) (t u z : ℕ → ℝ) := qf n (fun i j => 2 * (ov (ob a (u i)) (ob a (u j)) (z i - z j) + ov (ob a (u i)) (ob a (u j)) (z i + z j))) t
lemma ons (K n) (c a u z : ℕ → ℝ) (t : ℕ → ℕ → ℝ) (hu : ∀ j, 0 < u j) (h : ∀ k < K, 0 ≤ c k ∧ 0 < a k ∧ ∀ j < n, t k j = 0 ∨ u j < 2 * a k) :
    Ons (GS K c a) (Pot.V ⟨n, fun j => sm k K, c k / ov (2 * a k) (2 * a k) 0 * (t k j * ov (2 * a k) (ob (a k) (u j)) 0), u, z⟩) (sm k K, c k / ov (2 * a k) (2 * a k) 0 * onC n (a k) (t k) u z) := by
  have := Ons.sum K (k := fun k r => ov (2 * a k) (2 * a k) 0 * gs (a k) 0 r) (U := fun k => Pot.V ⟨n, fun j => t k j * ov (2 * a k) (ob (a k) (u j)) 0, u, z⟩) (C := fun k => onC n (a k) (t k) u z) (fun k => c k / ov (2 * a k) (2 * a k) 0) fun k hk => by
    --> k : ℕ;  hk : k < K
    --> ⊢ 0 ≤ c k / ov (2 * a k) (2 * a k) 0 ∧ Ons (fun r => ov (2 * a k) (2 * a k) 0 * gs (a k) 0 r) { n := n, c := fun j => t k j * ov (2 * a k) (ob (a k) (u j)) 0, u := u, z := z }.V (onC n (a k) (t k) u z)
    obtain ⟨c0, a0, h⟩ := h k hk
    --> c0 : 0 ≤ c k;  a0 : 0 < a k;  h : ∀ j < n, t k j = 0 ∨ u j < 2 * a k
    have b0 (j) : 0 < ob (a k) (u j) := by have := hu j; unfold ob; split_ifs with x; have := sub_pos.2 x; /-> this✝ : 0 < u j;  x : u j < 2 * a k;  this : 0 < 2 * a k - u j  ⊢ 0 < 2 * a k * u j / (2 * a k - u j) -/ all_goals positivity
    have a2 : 0 < 2 * a k := by positivity
    have e {a b} (ha : 0 < a) (hb : 0 < b) (x y) : ip (g3I ha x).v (g3I hb y).v = _ := (ip_ap _ _).trans (g33 (add_pos ha hb) x y)
    --> e : ∀ {a b : ℝ} (ha : 0 < a) (hb : 0 < b) (x y : Space), (ip ⋯.v) ⋯.v = √(Real.pi / (a + b)) ^ 3 * g3 (a * b / (a + b)) x y
    refine ⟨by unfold ov; positivity, ?_⟩
    --> ⊢ Ons (fun r => ov (2 * a k) (2 * a k) 0 * gs (a k) 0 r) { n := n, c := fun j => t k j * ov (2 * a k) (ob (a k) (u j)) 0, u := u, z := z }.V (onC n (a k) (t k) u z)
    refine Eq.subst (motive := Ons _ _) ?_ (ons1 a2 (sm j n, t k j • ((g3I (b0 j) (ax (z j))).v + (g3I (b0 j) (ax (-z j))).v)) (Pot.b _) ((gsB a0.le 0).cm _) (fun x => ?_) fun x y => ?_)
    --> ⊢ (ip (∑ j ∈ range n, t k j • (⋯.v + ⋯.v))) (∑ j ∈ range n, t k j • (⋯.v + ⋯.v)) = onC n (a k) (t k) u z
    · rw [bq]; refine qf_congr _ fun i _ j _ => ?_
      --> i : ℕ;  x✝¹ : i < n;  j : ℕ;  x✝ : j < n
      --> ⊢ (ip (⋯.v + ⋯.v)) (⋯.v + ⋯.v) = 2 * (ov (ob (a k) (u i)) (ob (a k) (u j)) (z i - z j) + ov (ob (a k) (u i)) (ob (a k) (u j)) (z i + z j))
      bl; simp only [e (b0 _) (b0 _), g3, axn, ov]; ring_nf
    --> x : Space  ⊢ (ip ⋯.v) (∑ j ∈ range n, t k j • (⋯.v + ⋯.v)) = … x
    · rw [bsr]; refine smc fun j hj => ?_
      --> j : ℕ;  hj : j < n
      --> ⊢ t k j * (ip ⋯.v) (⋯.v + ⋯.v) = ….c j * (g3 |{ n := n, c := fun j => t k j * ov (2 * a k) (ob (a k) (u j)) 0, u := u, z := z }.u j| (ax ({ n := n, c := fun j => t k j * ov (2 * a k) (ob (a k) (u j)) 0, u := u, z := z }.z j)) x + g3 |{ n := n, c := fun j => t k j * ov (2 * a k) (ob (a k) (u j)) 0, u := u, z := z }.u j| (ax (-{ n := n, c := fun j => t k j * ov (2 * a k) (ob (a k) (u j)) 0, u := u, z := z }.z j)) x)
      rcases h j hj with l | l; /-> l : t k j = 0 -/ simp [l]
      --> l : u j < 2 * a k
      have : 2 * a k * ob (a k) (u j) / (2 * a k + ob (a k) (u j)) = u j := by have := sub_pos.2 l; rw [div_eq_iff (add_pos a2 (b0 j)).ne', ob, if_pos l]; field_simp; /-> this : 0 < 2 * a k - u j  ⊢ 2 * a k * u j = u j * (2 * a k - u j + u j) -/ ring
      bl; simp only [e a2 (b0 _), this, g3c _ x, abs_of_pos (hu j)]; simp [ov]; /-> ⊢ t k j * (√(Real.pi / (2 * a k + ob (a k) (u j))) ^ 3 * g3 (u j) (ax (z j)) x + √(Real.pi / (2 * a k + ob (a k) (u j))) ^ 3 * g3 (u j) (ax (-z j)) x) = t k j * √(Real.pi / (2 * a k + ob (a k) (u j))) ^ 3 * (g3 (u j) (ax (z j)) x + g3 (u j) (ax (-z j)) x) -/ ring
    --> x y : Space  ⊢ (ip ⋯.v) ⋯.v = ov (2 * a k) (2 * a k) 0 * gs (a k) 0 ‖x - y‖
    · rw [e a2 a2, show 2 * a k * (2 * a k) / (2 * a k + 2 * a k) = a k by field_simp; norm_num, g3c]; /-> ⊢ √(Real.pi / (2 * a k + 2 * a k)) ^ 3 * g3 (a k) y x = ov (2 * a k) (2 * a k) 0 * gs (a k) 0 ‖x - y‖ -/ simp [ov, g3, gs]
  --> this : Ons (fun r => ∑ i ∈ range K, c i / ov (2 * a i) (2 * a i) 0 * (ov (2 * a i) (2 * a i) 0 * gs (a i) 0 r)) (fun x => ∑ i ∈ range K, c i / ov (2 * a i) (2 * a i) 0 * { n := n, c := fun j => t i j * ov (2 * a i) (ob (a i) (u j)) 0, u := u, z := z }.V x) (∑ i ∈ range K, c i / ov (2 * a i) (2 * a i) 0 * onC n (a i) (t i) u z)
  convert this using 1
  --> ⊢ GS K c a = fun r => ∑ i ∈ range K, c i / ov (2 * a i) (2 * a i) 0 * (ov (2 * a i) (2 * a i) 0 * gs (a i) 0 r)
  · ext r; refine smc fun k hk => ?_
    --> r : ℝ;  k : ℕ;  hk : k < K
    --> ⊢ c k * exp (-(a k * r ^ 2)) = c k / ov (2 * a k) (2 * a k) 0 * (ov (2 * a k) (2 * a k) 0 * gs (a k) 0 r)
    have := (h k hk).2.1; have : 0 < ov (2 * a k) (2 * a k) 0 := by unfold ov; /-> this : 0 < a k  ⊢ 0 < √(Real.pi / (2 * a k + 2 * a k)) ^ 3 * exp (-(2 * a k * (2 * a k) / (2 * a k + 2 * a k) * 0 ^ 2)) -/ positivity
    generalize ov _ _ 0 = o at *; simp only [gs, sub_zero]; /-> o : ℝ;  this : 0 < o  ⊢ c k * exp (-(a k * r ^ 2)) = c k / o * (o * exp (-(a k * r ^ 2))) -/ field_simp
  --> ⊢ … = fun x => ∑ i ∈ range K, c i / ov (2 * a i) (2 * a i) 0 * { n := n, c := fun j => t i j * ov (2 * a i) (ob (a i) (u j)) 0, u := u, z := z }.V x
  · ext x; simp only [Pot.V, sum_mul, mul_sum]; rw [sum_comm]; /-> x : Space  ⊢ ∑ y ∈ range K, ∑ x_1 ∈ range n, c y / ov (2 * a y) (2 * a y) 0 * (t y x_1 * ov (2 * a y) (ob (a y) (u x_1)) 0) * (g3 |u x_1| (ax (z x_1)) x + g3 |u x_1| (ax (-z x_1)) x) = ∑ x_1 ∈ range K, ∑ i ∈ range n, c x_1 / ov (2 * a x_1) (2 * a x_1) 0 * (t x_1 i * ov (2 * a x_1) (ob (a x_1) (u i)) 0 * (g3 |u i| (ax (z i)) x + g3 |u i| (ax (-z i)) x)) -/ scr
def Pot.app (P Q : Pot) : Pot := ⟨P.n + Q.n, fun k => if k < P.n then P.c k else Q.c (k - P.n), fun k => if k < P.n then P.u k else Q.u (k - P.n), fun k => if k < P.n then P.z k else Q.z (k - P.n)⟩
lemma Pot.appV (P Q : Pot) (x) : (P.app Q).V x = P.V x + Q.V x := by
  simp only [Pot.V, Pot.app, sum_range_add]; congr 1 <;> exact smc fun k h => by simp [h]
def nucP (n m : ℕ) (c a d b : ℕ → ℝ) : Pot := Pot.app ⟨n, fun k => -2 * c k, a, fun _ => 0⟩ ⟨m, fun k => -d k, b, fun _ => 2.507⟩
lemma nucV (n m c d) {a b : ℕ → ℝ} (ha : ∀ k, 0 ≤ a k) (hb : ∀ k, 0 ≤ b k) (x) : (nucP n m c a d b).V x = VN (GS n c a) (GS m d b) x := by
  rw [nucP, Pot.appV, VN, add_assoc]; simp only [Pot.V, GS, g3, neg_zero, abs_of_nonneg (ha _), abs_of_nonneg (hb _), mul_sum, ← sum_add_distrib]; /-> ⊢ ∑ x_1 ∈ range n, -2 * c x_1 * (exp (-(a x_1 * ‖x - ax 0‖ ^ 2)) + exp (-(a x_1 * ‖x - ax 0‖ ^ 2))) + ∑ x_1 ∈ range m, -d x_1 * (exp (-(b x_1 * ‖x - ax 2.507‖ ^ 2)) + exp (-(b x_1 * ‖x - ax (-2.507)‖ ^ 2))) = ∑ i ∈ range n, -4 * (c i * exp (-(a i * ‖x - ax 0‖ ^ 2))) + ∑ x_1 ∈ range m, (-1 * (d x_1 * exp (-(b x_1 * ‖x - ax 2.507‖ ^ 2))) + -1 * (d x_1 * exp (-(b x_1 * ‖x - ax (-2.507)‖ ^ 2)))) -/ congr 1 <;> scr
lemma cover (x : ℕ → ℝ) (n) {t} (h : x 0 ≤ t) (k : t ≤ x n) (p : 0 < n) : ∃ i < n, x i ≤ t ∧ t ≤ x (i+1) := by
  induction n, p using Nat.le_induction with
  --> k : t ≤ x (Nat.succ 0)  ⊢ ∃ i < Nat.succ 0, x i ≤ t ∧ t ≤ x (i + 1)
  | base => exact ⟨0, by simp, h, k⟩
  | succ n _ ih =>
    --> hmn✝ : Nat.succ 0 ≤ n;  ih : t ≤ x n → ∃ i < n, x i ≤ t ∧ t ≤ x (i + 1);  k : t ≤ x (n + 1)
    --> ⊢ ∃ i < n + 1, x i ≤ t ∧ t ≤ x (i + 1)
    rcases le_total t (x n) with a | a
    --> a : t ≤ x n
    · obtain ⟨i, b, c⟩ := ih a; /-> i : ℕ;  b : i < n;  c : x i ≤ t ∧ t ≤ x (i + 1) -/ exact ⟨i, by omega, c⟩
    --> a : x n ≤ t
    · exact ⟨n, by omega, a, k⟩
lemma minle (c : ℝ) {a b x} (h : a ≤ x) (k : x ≤ b) : min (c * a) (c * b) ≤ c * x := by
  rcases le_total 0 c with p | p
  exacts [min_le_of_left_le (by nlinarith), min_le_of_right_le (by nlinarith)]
lemma gsTay (n c) {a : ℕ → ℝ} (h : ∀ k, 0 ≤ a k) {t y r} (l : t ≤ r^2) (m : r^2 ≤ y) {x} (k : x ≤ r^2) :
    (sm k n, c k * exp (-(a k * t))) + min ((sm k n, -(c k * a k * exp (-(a k * t)))) * (x - t)) ((sm k n, -(c k * a k * exp (-(a k * t)))) * (y - t)) + (sm k n, min (c k) 0 * a k ^ 2 * exp (-(a k * t))) * (y - t)^2 ≤ GS n c a r := by
  grw [minle _ (sub_le_sub_right k t) (sub_le_sub_right m t)]
  --> ⊢ … + … * (r ^ 2 - t) + … ≤ GS n c a r
  simp only [GS, sum_mul, ← sum_add_distrib]; refine sml fun k _ => ?_
  --> k : ℕ;  x✝ : k < n
  --> ⊢ c k * exp (-(a k * t)) + -(c k * a k * exp (-(a k * t))) * (r ^ 2 - t) + … * (y - t) ^ 2 ≤ c k * exp (-(a k * r ^ 2))
  obtain ⟨d, d0, e⟩ := exists_nonneg_add_of_le l
  --> d : ℝ;  d0 : 0 ≤ d;  e : t + d = r ^ 2
  have a0 := h k
  --> a0 : 0 ≤ a k
  rw [← e] at m ⊢; rw [mul_add, neg_add, Real.exp_add]
  --> m : t + d ≤ y
  --> ⊢ c k * exp (-(a k * t)) + -(c k * a k * exp (-(a k * t))) * (t + d - t) + … ≤ c k * (exp (-(a k * t)) * exp (-(a k * d)))
  have e1 := Real.add_one_le_exp (-(a k * d))
  --> e1 : -(a k * d) + 1 ≤ exp (-(a k * d))
  have e2 : exp (-(a k * d)) ≤ 1 - a k * d + (a k * d)^2 := by
    grw [Real.exp_neg, ← Real.add_one_le_exp]; rw [inv_le_iff_one_le_mul₀ (by positivity)]; /-> ⊢ 1 ≤ (1 - a k * d + (a k * d) ^ 2) * (a k * d + 1) -/ linarith [show 0 ≤ (a k * d)^3 by positivity]
  have e3 : (a k * d)^2 ≤ (a k * (y - t))^2 := by gcongr; /-> ⊢ d ≤ y - t -/ linarith
  have : min (c k) 0 * (a k * (y - t))^2 ≤ c k * (exp (-(a k * d)) - 1 + a k * d) := by
    rcases le_total (c k) 0 with p | p <;> simp only [min_eq_left, min_eq_right, p] <;> nlinarith
  linarith [mul_le_mul_of_nonneg_right this (Real.exp_pos (-(a k * t))).le]
lemma gsTail (n c) {a : ℕ → ℝ} (h : ∀ k, 0 ≤ a k) {t r} (l : t ≤ r^2) : (sm k n, if a k = 0 then c k else min (c k * 0) (c k * exp (-(a k * t)))) ≤ GS n c a r :=
  sml fun k _ => by
    --> ⊢ (if a k = 0 then c k else min (c k * 0) (c k * exp (-(a k * t)))) ≤ c k * exp (-(a k * r ^ 2))
    split_ifs with z; /-> z : a k = 0  ⊢ c k ≤ c k * exp (-(a k * r ^ 2)) -/ simp [z]
    --> z : ¬a k = 0  ⊢ min (c k * 0) (c k * exp (-(a k * t))) ≤ c k * exp (-(a k * r ^ 2))
    exact minle _ (Real.exp_pos _).le (by have := h k; /-> this : 0 ≤ a k  ⊢ exp (-(a k * r ^ 2)) ≤ exp (-(a k * t)) -/ gcongr)
def Pot.v (P : Pot) (ρ s r : ℝ) := (sm k P.n, P.c k * (exp (-(|P.u k| * r^2)) * (gs |P.u k| (P.z k) s + gs |P.u k| (-P.z k) s))) - ρ
def eL (u c x y : ℝ) := exp (-(u * max (y - c) (c - x) ^ 2))
def eH (u c x y : ℝ) := exp (-(u * max (max (x - c) (c - y)) 0 ^ 2))
lemma eLH {u} (h : 0 ≤ u) (c) {x y s} (a : x ≤ s) (b : s ≤ y) : eL u c x y ≤ gs u c s ∧ gs u c s ≤ eH u c x y := by
  unfold eL eH gs; rw [← sq_abs (s - c)]; /-> ⊢ exp (-(u * max (y - c) (c - x) ^ 2)) ≤ exp (-(u * |s - c| ^ 2)) ∧ exp (-(u * |s - c| ^ 2)) ≤ exp (-(u * max (max (x - c) (c - y)) 0 ^ 2)) -/ constructor <;> gcongr <;> grind
def Pot.vl (P : Pot) (ρ z0 z1 x0 x1 : ℝ) := (sm k P.n, P.c k * ((if 0 ≤ P.c k then eL |P.u k| 0 x0 x1 else eH |P.u k| 0 x0 x1) * if 0 ≤ P.c k then eL |P.u k| (P.z k) z0 z1 + eL |P.u k| (-P.z k) z0 z1 else eH |P.u k| (P.z k) z0 z1 + eH |P.u k| (-P.z k) z0 z1)) - ρ
lemma Pot.vle (P : Pot) (ρ) {z0 z1 x0 x1 s r} (a : z0 ≤ s) (b : s ≤ z1) (c : x0 ≤ r) (d : r ≤ x1) : P.vl ρ z0 z1 x0 x1 ≤ P.v ρ s r := by
  refine sub_le_sub_right (sml fun k _ => ?_) _
  --> k : ℕ;  x✝ : k < P.n
  --> ⊢ P.c k * ((if 0 ≤ P.c k then eL |P.u k| 0 x0 x1 else eH |P.u k| 0 x0 x1) * if 0 ≤ P.c k then eL |P.u k| (P.z k) z0 z1 + eL |P.u k| (-P.z k) z0 z1 else eH |P.u k| (P.z k) z0 z1 + eH |P.u k| (-P.z k) z0 z1) ≤ P.c k * (exp (-(|P.u k| * r ^ 2)) * (gs |P.u k| (P.z k) s + gs |P.u k| (-P.z k) s))
  have e (c) := eLH (abs_nonneg (P.u k)) c a b; have f := eLH (abs_nonneg (P.u k)) 0 c d; rw [gs, sub_zero] at f
  --> e : ∀ (c : ℝ), eL |P.u k| c z0 z1 ≤ gs |P.u k| c s ∧ gs |P.u k| c s ≤ eH |P.u k| c z0 z1
  --> f : eL |P.u k| 0 x0 x1 ≤ exp (-(|P.u k| * r ^ 2)) ∧ exp (-(|P.u k| * r ^ 2)) ≤ eH |P.u k| 0 x0 x1
  split_ifs with p
  --> p : 0 ≤ P.c k
  --> ⊢ P.c k * (eL |P.u k| 0 x0 x1 * (eL |P.u k| (P.z k) z0 z1 + eL |P.u k| (-P.z k) z0 z1)) ≤ …
  · exact mul_le_mul_of_nonneg_left (mul_le_mul f.1 (add_le_add (e _).1 (e _).1) (by unfold eL; positivity) (by positivity)) p
  --> p : ¬0 ≤ P.c k
  --> ⊢ P.c k * (eH |P.u k| 0 x0 x1 * (eH |P.u k| (P.z k) z0 z1 + eH |P.u k| (-P.z k) z0 z1)) ≤ …
  · exact mul_le_mul_of_nonpos_left (mul_le_mul f.2 (add_le_add (e _).2 (e _).2) (by unfold gs; positivity) (by unfold eH; positivity)) (by linarith)
def Pot.vg (P : Pot) (ρ R : ℝ) := (sm k P.n, min (P.c k * 0) (P.c k * (2 * exp (-(|P.u k| * R^2))))) - ρ
lemma Pot.vge (P : Pot) (ρ) {R s r} (h : ∀ k < P.n, R^2 ≤ r^2 + (s - P.z k)^2 ∧ R^2 ≤ r^2 + (s - -P.z k)^2) : P.vg ρ R ≤ P.v ρ s r := by
  refine sub_le_sub_right (sml fun k hk => minle _ (by unfold gs; positivity) ?_) _
  --> k : ℕ;  hk : k < P.n
  --> ⊢ exp (-(|P.u k| * r ^ 2)) * (gs |P.u k| (P.z k) s + gs |P.u k| (-P.z k) s) ≤ 2 * exp (-(|P.u k| * R ^ 2))
  rw [mul_add, two_mul]; simp only [gs, ← Real.exp_add, ← neg_add, ← mul_add]; gcongr; /-> ⊢ R ^ 2 ≤ r ^ 2 + (s - P.z k) ^ 2 -/ exacts [(h k hk).1, (h k hk).2]
def Pot.q (P : Pot) (ρ κ : ℝ) (x z : ℕ → ℝ) (m k i : ℕ) := min (P.vl ρ (z k) (z (k+1)) (x i) (x (i+1)) * x i) (P.vl ρ (z k) (z (k+1)) (x i) (x (i+1)) * x (i+1)) + κ / max (x (i+1)) 0.001 * (m:ℝ)^2
def sb (N : ℕ) (x : ℕ → ℝ) (i a : ℕ) := x i + a * ((x (i+1) - x i) / N)
def sawH (N : ℕ) (x : ℕ → ℝ) (s w : ℝ) (i a : ℕ) := max (saw s (x i) (x (i+1)) w (sb N x i a)) (saw s (x i) (x (i+1)) w (sb N x i (a+1)))
lemma subc {N} (p : 0 < N) {x : ℕ → ℝ} {i t} (a : x i ≤ t) (b : t ≤ x (i+1)) : ∃ a < N, sb N x i a ≤ t ∧ t ≤ sb N x i (a+1) ∧ ∀ s w, saw s (x i) (x (i+1)) w t ≤ sawH N x s w i a := by
  obtain ⟨n, h, c, d⟩ := cover (sb N x i) N (t := t) (by simpa [sb] using a) (by rw [sb, mul_div_cancel₀ _ (by positivity)]; linarith) p
  --> n : ℕ;  h : n < N;  c : sb N x i n ≤ t;  d : t ≤ sb N x i (n + 1)
  refine ⟨n, h, c, d, fun s w => ?_⟩
  --> s w : ℝ  ⊢ saw s (x i) (x (i + 1)) w t ≤ sawH N x s w i n
  rcases min_le_iff.1 (minle (-s) c d) with k | k
  --> k : -s * sb N x i n ≤ -s * t
  exacts [le_max_of_le_left (by unfold saw; linarith), le_max_of_le_right (by unfold saw; /-> k : -s * sb N x i (n + 1) ≤ -s * t  ⊢ s * (t - (x i + x (i + 1)) / 2) + (s * (x (i + 1) - x i) ^ 2 / 8) ^ 2 / w ≤ s * (sb N x i (n + 1) - (x i + x (i + 1)) / 2) + (s * (x (i + 1) - x i) ^ 2 / 8) ^ 2 / w -/ linarith)]
def mnx (v a b : ℝ) := min (v * a) (v * b)
def qs (q0 : ℕ → ℕ → ℝ) (κ : ℝ) (x : ℕ → ℝ) (m k i : ℕ) := q0 k i + κ / max (x (i+1)) 0.001 * (m:ℝ)^2
theorem Pot.count (P : Pot) (S : ℕ) (S0 : 0 < S) (q0 sz sr : ℕ → ℕ → ℝ) {m : ℕ → ℕ} {n nz x z l lz κ γ} (ρ R : ℝ) (G : Grids n nz x z l lz κ γ) (B : ℕ → ℕ → ℕ → ℝ) (W : ℕ → ℕ → ℕ → ℕ → ℝ) (nd : ℕ → ℕ) (D : ℕ → ℕ → ℕ → ℝ)
    (h1 : 0 < n ∧ 0 < nz ∧ x 0 ≤ 0.001 ∧ 0 ≤ R ∧ R ≤ x n ∧ z 0 ≤ -R - 3 ∧ R + 3 ≤ z nz ∧ 0 ≤ P.vg ρ R ∧ P.vg ρ 0 ≤ 0 ∧ 0 ≤ P.vg ρ 0 * x 0 + γ / 2 ∧ ∀ k < P.n, |P.z k| ≤ 3)
    (h2 : ∀ k < nz, ∀ i < n, (∀ a < S, ∀ b < S, max (q0 k i + sawH S z (sz k i) (3 * γ * x i) k a + sawH S x (sr k i) (3 * γ * x i) i b) (-(κ / max (x (i+1)) 0.001 * 36)) ≤ mnx (P.vl ρ (sb S z k a) (sb S z k (a+1)) (sb S x i b) (sb S x i (b+1))) (sb S x i b) (sb S x i (b+1))) ∧ ∀ a < 6, 0 ≤ qs q0 κ x a k i + γ * (1 - 2 * x (i+1)) + l i)
    (hB : ∀ s < 6, PSD n fun i j => (if i = j then x i * (x (i+1) - x i) else 0) - sm a (m s), B s a i * B s a j)
    (hW : ∀ s < 6, ∀ k < nz, (PSD (m s) fun a b => W s k a b + if a = b then lz k else 0) ∧ PSD n fun i j => (fvA n x (fun i => (κ - 4 * γ) * x i) l i j + if i = j then (qs q0 κ x s k i + γ * (1 - 2 * x (i+1))) * (x (i+1) - x i) else 0) - sm a (m s), B s a i * sm b (m s), W s k a b * B s b j)
    (hD : ∀ k < 6, PSD (nz * m k) fun i j => axM nz (m k) z (κ - 3 * γ) lz (W k) i j + sm a (nd k), D k a i * D k a j) (χ : ℕ → NS) {N} (hN : N = nd 0 + 2 * (nd 1 + nd 2 + nd 3 + nd 4 + nd 5))
    (hx : PSD N fun i j => (-1) * (hq κ P.b - ρ • np) (χ i) (χ j) - if i = j then 1 else 0) (f) : 0 ≤ (hq κ P.b - ρ • np) f f + sm i N, (hq κ P.b - ρ • np) (χ i) f ^ 2 := by
  obtain ⟨n0, z0, x0, R0, R1, R2, R3, v1, v2, v3', pz⟩ := h1
  --> n0 : 0 < n;  z0 : 0 < nz;  x0 : x 0 ≤ 1e-3;  R0 : 0 ≤ R;  R1 : R ≤ x n;  R2 : z 0 ≤ -R - 3
  --> R3 : R + 3 ≤ z nz;  v1 : 0 ≤ P.vg ρ R;  v2 : P.vg ρ 0 ≤ 0;  v3' : 0 ≤ P.vg ρ 0 * x 0 + γ / 2
  --> pz : ∀ k < P.n, |P.z k| ≤ 3
  have g0 := G.g0; have k0 := G.g0.trans G.g1
  --> g0 : 0 ≤ γ;  k0 : 0 ≤ κ
  have st (s t) (a : 0 ≤ t) (b : t ≤ x 0) : 0 ≤ t * P.v ρ s t + γ / 2 := by
    have := P.vge ρ (R := 0) (s := s) (r := t) fun _ _ => by constructor <;> norm_num <;> positivity
    --> this : P.vg ρ 0 ≤ P.v ρ s t
    nlinarith
  have ce (k s i t) (hk : k < nz) (hi : i < n) (a : z k ≤ s) (b : s ≤ z (k+1)) (c : x i ≤ t) (d : t ≤ x (i+1)) : max (q0 k i + saw (sz k i) (z k) (z (k+1)) (3 * γ * x i) s + saw (sr k i) (x i) (x (i+1)) (3 * γ * x i) t) (-(κ / max t 0.001 * 36)) ≤ t * P.v ρ s t := by
    have := (G.x0.trans (G.G.le i hi.le)).trans c
    --> this : 0 ≤ t
    obtain ⟨u, hu, a, b, e⟩ := subc S0 a b; obtain ⟨v, hv, c, d', f⟩ := subc S0 c d
    --> u : ℕ;  hu : u < S;  a : sb S z k u ≤ s;  b : s ≤ sb S z k (u + 1)
    --> e : ∀ (s_1 w : ℝ), saw s_1 (z k) (z (k + 1)) w s ≤ sawH S z s_1 w k u;  v : ℕ;  hv : v < S
    --> c : sb S x i v ≤ t;  d' : t ≤ sb S x i (v + 1)
    --> f : ∀ (s w : ℝ), saw s (x i) (x (i + 1)) w t ≤ sawH S x s w i v
    refine le_trans (by gcongr; exacts [e _ _, f _ _]) (((h2 k hk i hi).1 u hu v hv).trans ((minle _ c d').trans ?_))
    --> ⊢ P.vl ρ (sb S z k u) (sb S z k (u + 1)) (sb S x i v) (sb S x i (v + 1)) * t ≤ t * P.v ρ s t
    have d := d'
    --> d : t ≤ sb S x i (v + 1)
    rw [mul_comm]; gcongr; /-> ⊢ P.vl ρ (sb S z k u) (sb S z k (u + 1)) (sb S x i v) (sb S x i (v + 1)) ≤ P.v ρ s t -/ exact P.vle ρ a b c d
  obtain ⟨L, h⟩ := _root_.count (m := m) P.b ρ (P.v ρ) (fun s r t => by
      --> s r t : ℝ  ⊢ P.V (cy s r t) - ρ = P.v ρ s r
      have e (c) : ‖cy s r t - ax c‖^2 = r^2 + (s - c)^2 := by simp [nsq, Fin.sum_univ_three, cy, v3, ee, ax, mul_pow, ← mul_add]
      simp only [Pot.V, Pot.v, g3, e, gs, mul_add, neg_add, Real.exp_add]) G B W (fun s k i => qs q0 κ x s k i + γ * (1 - 2 * x (i+1))) sz sr
    (fun m hm => ⟨fun s t a b => by
      --> hB : ∀ s < 6, PSD n fun i j => … - ∑ a ∈ range (m✝ s), B s a i * B s a j
      --> hW : ∀ s < 6, ∀ k < nz, (PSD (m✝ s) …) ∧ PSD n fun i j => … - ∑ a ∈ range (m✝ s), B s a i * ∑ b ∈ range (m✝ s), W s k a b * B s b j
      --> hD : ∀ k < 6, PSD (nz * m✝ k) fun i j => axM nz (m✝ k) z (κ - 3 * γ) lz (W k) i j + …;  m : ℕ
      --> hm : m < 6;  s t : ℝ;  a : 0 ≤ t;  b : t ≤ x 0  ⊢ 0 ≤ Vm κ (P.v ρ) m s t + γ * (1 - 2 * t)
      have : 0 ≤ κ / max t 0.001 * (m:ℝ)^2 := by positivity
      unfold Vm; nlinarith [st s t a b], fun k hk s a b i hi => ⟨(h2 k hk i hi).2 m hm, fun t c d => by
        --> hB : ∀ s < 6, PSD n fun i j => … - ∑ a ∈ range (m✝ s), B s a i * B s a j
        --> hW : ∀ s < 6, ∀ k < nz, (PSD (m✝ s) …) ∧ PSD n fun i j => … - ∑ a ∈ range (m✝ s), B s a i * ∑ b ∈ range (m✝ s), W s k a b * B s b j
        --> hD : ∀ k < 6, PSD (nz * m✝ k) fun i j => axM nz (m✝ k) z (κ - 3 * γ) lz (W k) i j + …;  m : ℕ
        --> hm : m < 6;  k : ℕ;  hk : k < nz;  s : ℝ;  a : z k ≤ s;  b : s ≤ z (k + 1);  i : ℕ;  hi : i < n
        --> t : ℝ;  c : x i ≤ t;  d : t ≤ x (i + 1)
        --> ⊢ qs q0 κ x m k i + γ * (1 - 2 * x (i + 1)) + saw (sz k i) (z k) (z (k + 1)) (3 * γ * x i) s + saw (sr k i) (x i) (x (i + 1)) (3 * γ * x i) t ≤ Vm κ (P.v ρ) m s t + γ * (1 - 2 * t)
        have u := le_of_max_le_left (ce k s i t hk hi a b c d)
        --> u : q0 k i + saw (sz k i) (z k) (z (k + 1)) (3 * γ * x i) s + saw (sr k i) (x i) (x (i + 1)) (3 * γ * x i) t ≤ t * P.v ρ s t
        have v : κ / max (x (i+1)) 0.001 * (m:ℝ)^2 ≤ κ / max t 0.001 * (m:ℝ)^2 := by gcongr
        unfold Vm qs; linarith [mul_le_mul_of_nonneg_left d g0]⟩, hB m hm, fun k hk => (hW m hm k hk).1, fun k hk => (hW m hm k hk).2⟩)
    (fun s t a b c d => by
      --> s t : ℝ;  a : z 0 ≤ s;  b : s ≤ z nz;  c : 0 ≤ t;  d : t ≤ x n  ⊢ 0 ≤ Vm κ (P.v ρ) 6 s t
      rcases le_total t (x 0) with e | e
      --> e : t ≤ x 0
      · rw [Vm, max_eq_right (e.trans x0)]; norm_num; /-> ⊢ 0 ≤ t * P.v ρ s t + κ / (1 / 1000) * 36 -/ linarith [st s t c e, G.g1]
      --> e : x 0 ≤ t
      obtain ⟨k, hk, a, b⟩ := cover z nz a b z0; obtain ⟨i, hi, c, d⟩ := cover x n e d n0
      --> k : ℕ;  hk : k < nz;  a : z k ≤ s;  b : s ≤ z (k + 1);  i : ℕ;  hi : i < n;  c : x i ≤ t
      --> d : t ≤ x (i + 1)
      have := le_of_max_le_right (ce k s i t hk hi a b c d); unfold Vm; push_cast; /-> this : -(κ / max t 1e-3 * 36) ≤ t * P.v ρ s t  ⊢ 0 ≤ t * P.v ρ s t + κ / max t 1e-3 * 6 ^ 2 -/ linarith)
    (fun s r h => v1.trans (P.vge ρ fun k hk => by
      --> s r : ℝ;  h : x n ≤ r ∨ s ≤ z 0 ∨ z nz ≤ s;  k : ℕ;  hk : k < P.n
      --> ⊢ R ^ 2 ≤ r ^ 2 + (s - P.z k) ^ 2 ∧ R ^ 2 ≤ r ^ 2 + (s - -P.z k) ^ 2
      have e (c : ℝ) (p : |c| ≤ 3) : R^2 ≤ r^2 + (s - c)^2 := by
        rcases h with h | h
        --> h : x n ≤ r
        · exact le_add_of_le_of_nonneg (by gcongr; linarith) (sq_nonneg _)
        --> h : s ≤ z 0 ∨ z nz ≤ s
        · refine le_add_of_nonneg_of_le (sq_nonneg _) ?_; rw [← sq_abs (s - c)]; gcongr; rw [abs_le] at p; rw [le_abs]; rcases h with h | h; right; linarith; left; /-> p : -3 ≤ c ∧ c ≤ 3;  h : z nz ≤ s  ⊢ R ≤ s - c -/ linarith
      exact ⟨e _ (pz k hk), e _ (by simpa using pz k hk)⟩)) nd D hD
  --> L : ↥NS →ₗ[ℝ] (k : Fin 11) × Fin (nd ((↑k + 1) / 2)) → ℝ
  --> h : ∀ (f : ↥NS), L f = 0 → 0 ≤ ((hq κ ⋯ - ρ • np) f) f
  exact lehmann _ (fun f g => by bl; rw [hq_s, npP.s]) N (by simp [hN, Fin.sum_univ_succ]; ring) L h χ hx f

end
end

section
open MeasureTheory Finset Filter Topology Function open Real (exp) set_option maxHeartbeats 600000 noncomputable section

open Numerics hiding erf
def Facts.grid (F : Facts) := F.1
def Facts.fit0 (F : Facts) := F.2.1
def Facts.fit1 (F : Facts) := F.2.2.1
def Facts.fit2 (F : Facts) := F.2.2.2.1
def Facts.fit3 (F : Facts) := F.2.2.2.2.1
def Facts.fit4 (F : Facts) := F.2.2.2.2.2.1
def Facts.fit5 (F : Facts) := F.2.2.2.2.2.2.1
def Facts.fit6 (F : Facts) := F.2.2.2.2.2.2.2.1

-- Left out here: 34 repetitive declarations (orb_C, gs_C, ci, …, fin_E).
lemma N0e (e f g a b u v c d z w) : N0_n e f g a b u v c d z w = N1 e f g a b u v c d z w := by
  have K (a : ℝ) (F : ℝ → ℝ) (l) : (if a = 0 then 2 * F l else F (l + a) + F (l - a)) = sy 0 a fun k => F (l + k) := by
    split_ifs with h <;> simp [sy, sg, h, two_mul, sub_eq_add_neg]
  unfold N0_n; extract_lets s r k m f4 f3 f2 f1
  --> s r k m : ℝ;  f4 f3 f2 : ℝ → ℝ → ℝ → ℝ;  f1 : ℝ → ℝ → ℝ
  --> ⊢ (√(pi_n * s) * if c = 0 ∨ d = 0 then 2 * (1 + sg_n e) * f1 c d else 2 * (f1 c d + sg_n e * f1 c (-d))) = N1 e f g a b u v c d z w
  have h2 (x y l) : f2 x y l = _ := K k (f3 x y) l
  --> h2 : ∀ (x y l : ℝ), f2 x y l = sy 0 k fun k => f3 x y (l + k)
  have h3 (x y l) : f3 x y l = _ := K m (f4 x y) l
  --> h3 : ∀ (x y l : ℝ), f3 x y l = sy 0 m fun k => f4 x y (l + k)
  have h4 (x y l) : f4 x y l = py f g a b (l*s-x) (l*s-y) (s/2) * exp (l^2*s-r) := ite_eq_right_iff.2 fun h => by simp [py_n, py, pA_n, pB_n, pA, pB, h]
  have n4 (x y l) : f4 (-x) (-y) l = f4 x y (-l) := by rw [h4, h4, neg_sq]; congr 1; unfold py; ring
  have n (x y) : f1 (-x) y = f1 x (-y) := by
    have h1 (x y) : f1 x y = f2 x y (a*x+b*y) := rfl
    have n5 := n4 x (-y); simp only [neg_neg] at n5
    --> n5 : ∀ (l : ℝ), f4 (-x) y l = f4 x (-y) (-l)
    simp only [h1, h2, h3, sy, n5, show sg 0 = 1 from rfl]; clear_value f1 f2 f3 f4; /-> ⊢ f4 x (-y) (-(a * -x + b * y + k + m)) + 1 * f4 x (-y) (-(a * -x + b * y + k + -m)) + 1 * (f4 x (-y) (-(a * -x + b * y + -k + m)) + 1 * f4 x (-y) (-(a * -x + b * y + -k + -m))) = f4 x (-y) (a * x + b * -y + k + m) + 1 * f4 x (-y) (a * x + b * -y + k + -m) + 1 * (f4 x (-y) (a * x + b * -y + -k + m) + 1 * f4 x (-y) (a * x + b * -y + -k + -m)) -/ ring_nf
  trans √(pi_n * s) * sy e c fun x => sy e d fun y => f1 x y
  --> ⊢ … = √(pi_n * s) * sy e c fun x => sy e d fun y => f1 x y
  · refine congrArg _ ?_
    --> ⊢ (if c = 0 ∨ d = 0 then 2 * (1 + sg_n e) * f1 c d else 2 * (f1 c d + sg_n e * f1 c (-d))) = …
    have q : sg_n e = sg e := rfl
    have z := n 0 d; rw [neg_zero] at z
    --> z : f1 0 d = f1 0 (-d)
    clear_value f1; simp only [sy, n, neg_neg, q]
    --> ⊢ (if c = 0 ∨ d = 0 then 2 * (1 + sg e) * f1 c d else 2 * (f1 c d + sg e * f1 c (-d))) = f1 c d + sg e * f1 c (-d) + sg e * (f1 c (-d) + sg e * f1 c d)
    split_ifs with h
    --> h : c = 0 ∨ d = 0
    --> ⊢ 2 * (1 + sg e) * f1 c d = f1 c d + sg e * f1 c (-d) + sg e * (f1 c (-d) + sg e * f1 c d)
    · rcases h with h | h <;> simp only [h, ← z, neg_zero, sg] <;> split_ifs <;> ring
    --> h : ¬(c = 0 ∨ d = 0)
    --> ⊢ 2 * (f1 c d + sg e * f1 c (-d)) = f1 c d + sg e * f1 c (-d) + sg e * (f1 c (-d) + sg e * f1 c d)
    · unfold sg; /-> ⊢ 2 * (f1 c d + (if e % 2 = 0 then 1 else -1) * f1 c (-d)) = f1 c d + (if e % 2 = 0 then 1 else -1) * f1 c (-d) + (if e % 2 = 0 then 1 else -1) * (f1 c (-d) + (if e % 2 = 0 then 1 else -1) * f1 c d) -/ split_ifs <;> ring
  --> ⊢ (√(pi_n * s) * sy e c fun x => sy e d fun y => f1 x y) = N1 e f g a b u v c d z w
  simp only [f1, h2, h3, h4]; /-> ⊢ (√(pi_n * s) * sy e c fun x => sy e d fun y => sy 0 k fun k => sy 0 m fun k_1 => py f g a b ((a * x + b * y + k + k_1) * s - x) ((a * x + b * y + k + k_1) * s - y) (s / 2) * exp ((a * x + b * y + k + k_1) ^ 2 * s - r)) = N1 e f g a b u v c d z w -/ rfl
lemma N1e (e f g a b u v c d z w) : N1_n e f g a b u v c d z w = N1 e f g a b u v c d z w := by
  rw [N1_n, N0e, ite_eq_right_iff]; intro h; simp [h, N1, sy, sg, py, pA, pB, pi_n, div_eq_mul_inv]; /-> h : e = 0 ∧ f = 0 ∧ g = 0 ∧ c = 0 ∧ d = 0 ∧ z = 0 ∧ w = 0  ⊢ 16 * √(Real.pi * (a + b + u + v)⁻¹) = √(Real.pi * (a + b + u + v)⁻¹) * (1 + 1 + (1 + 1) + (1 + 1 + (1 + 1)) + (1 + 1 + (1 + 1) + (1 + 1 + (1 + 1)))) -/ ring
lemma N2e (e1 e2 e3 e4 a b c d c1 c2 c3 c4 u) : N2_n e1 e2 e3 e4 a b c d c1 c2 c3 c4 u = N2 e1 e2 e3 e4 a b c d c1 c2 c3 c4 u := by
  unfold N2_n; extract_lets p q D k1 k2 k3 f4 f3 f2 f1 f0
  --> p q D k1 k2 k3 : ℝ;  f4 : ℝ → ℝ → ℝ → ℝ → ℝ;  f3 : ℝ → ℝ → ℝ → ℝ;  f2 : ℝ → ℝ → ℝ;  f1 f0 : ℝ → ℝ
  --> ⊢ (pi_n / √D * if (e1 + e2 + e3 + e4) % 2 = 0 then 2 * f1 c1 else f0 c1) = N2 e1 e2 e3 e4 a b c d c1 c2 c3 c4 u
  have h0 (x) : f0 x = _ := syz e1 x f1
  --> h0 : ∀ (x : ℝ), f0 x = sy e1 x f1
  have h1 (x) : f1 x = _ := syz e2 c2 fun y => f2 (k1*(x-y)^2) ((a*x+b*y)/p)
  --> h1 : ∀ (x : ℝ), f1 x = sy e2 c2 fun y => f2 (k1 * (x - y) ^ 2) ((a * x + b * y) / p)
  have h2 (r P) : f2 r P = _ := syz e3 c3 (f3 r P)
  --> h2 : ∀ (r P : ℝ), f2 r P = sy e3 c3 (f3 r P)
  have h3 (r P) : f3 r P = _ := funext fun z => syz e4 c4 (f4 r P z)
  --> h3 : ∀ (r P : ℝ), f3 r P = fun z => sy e4 c4 (f4 r P z)
  rw [ite_eq_right_iff.2]
  --> ⊢ pi_n / √D * f0 c1 = N2 e1 e2 e3 e4 a b c d c1 c2 c3 c4 u
  · rw [h0, funext h1]; simp only [h2, h3]; /-> ⊢ (pi_n / √D * sy e1 c1 fun x => sy e2 c2 fun y => sy e3 c3 fun z => sy e4 c4 (f4 (k1 * (x - y) ^ 2) ((a * x + b * y) / p) z)) = … -/ rfl
  --> ⊢ (e1 + e2 + e3 + e4) % 2 = 0 → 2 * f1 c1 = f0 c1
  intro h
  --> h : (e1 + e2 + e3 + e4) % 2 = 0
  have n4 (r P z w) : f4 r (-P) z w = f4 r P (-z) (-w) := by simp only [f4]; congr 1; /-> ⊢ -(r + k2 * (z - w) ^ 2 + k3 * (-P - (c * z + d * w) / q) ^ 2) = -(r + k2 * (-z - -w) ^ 2 + k3 * (P - (c * -z + d * -w) / q) ^ 2) -/ ring
  have n2 (y) : f2 (k1*(-c1-y)^2) ((a * -c1+b*y)/p) = sg e3 * sg e4 * f2 (k1*(c1- -y)^2) ((a*c1+b * -y)/p) := by
    rw [show (-c1-y)^2 = (c1- -y)^2 by ring, show (a * -c1+b*y)/p = -((a*c1+b * -y)/p) by ring]
    --> ⊢ f2 (k1 * (c1 - -y) ^ 2) (-((a * c1 + b * -y) / p)) = …
    simp only [h2, h3, sy, n4, neg_neg, sg]; split_ifs <;> ring
  simp only [h0, h1, sy, n2, neg_neg]; generalize f2 _ ((a*c1+b*c2)/p) = A, f2 _ ((a*c1+b * -c2)/p) = B
  --> A B : ℝ
  --> ⊢ 2 * (A + sg e2 * B) = A + sg e2 * B + sg e1 * (sg e3 * sg e4 * B + sg e2 * (sg e3 * sg e4 * A))
  unfold sg; /-> ⊢ 2 * (A + (if e2 % 2 = 0 then 1 else -1) * B) = A + (if e2 % 2 = 0 then 1 else -1) * B + (if e1 % 2 = 0 then 1 else -1) * (((if e3 % 2 = 0 then 1 else -1) * if e4 % 2 = 0 then 1 else -1) * B + (if e2 % 2 = 0 then 1 else -1) * (((if e3 % 2 = 0 then 1 else -1) * if e4 % 2 = 0 then 1 else -1) * A)) -/ split_ifs <;> first | omega | ring
def FG (i : ℕ) := GS (fN i) (fC i) (fA i)
lemma fA0' (i k) : 0 ≤ fA i k := abs_nonneg _
lemma FGB (i) : BC (FG i) := GSB _ _ (fA0' i)
lemma ite1 {p : Prop} [Decidable p] (h : (if p then 1 else 0 : ℕ) = 1) : p := by simpa using h
lemma fitP (F : Facts) {t g h s i} (hi : i < 7) (H : ∀ b < fM i, blk t g h s i b = 1) {r} (r0 : 0 ≤ r) :
    (0 < rb i (fM i) ∧ rb i (fM i) ≤ r ∧ tl s i ≤ s * FG i r) ∨ ∃ x y l, 0 ≤ x ∧ x ≤ r ∧ r ≤ y ∧ l ≤ s * FG i r ∧ good t g h x y l = 1 := by
  obtain ⟨m0, k0, G⟩ := F.grid i hi
  --> m0 : 0 < fM i;  k0 : 0 < fK i;  G : ∀ b < fM i, 0 ≤ rb i b ∧ rb i b < rb i (b + 1)
  have e : s * FG i r = GS (fN i) (fE s i) (fA i) r := by simp only [FG, GS, fE, mul_sum, mul_assoc]
  have p : 0 < rb i (fM i) := by simp [rb, m0.ne', Real.exp_pos]
  rw [e]; rcases le_total (rb i (fM i)) r with a | a
  --> a : rb i (fM i) ≤ r
  --> ⊢ 0 < rb i (fM i) ∧ rb i (fM i) ≤ r ∧ tl s i ≤ GS (fN i) (fE s i) (fA i) r ∨ ∃ x y l, 0 ≤ x ∧ x ≤ r ∧ r ≤ y ∧ l ≤ GS (fN i) (fE s i) (fA i) r ∧ good t g h x y l = 1
  · exact .inl ⟨p, a, gsTail _ _ (fA0' i) (by gcongr)⟩
  --> a : r ≤ rb i (fM i)
  --> ⊢ 0 < rb i (fM i) ∧ rb i (fM i) ≤ r ∧ tl s i ≤ GS (fN i) (fE s i) (fA i) r ∨ ∃ x y l, 0 ≤ x ∧ x ≤ r ∧ r ≤ y ∧ l ≤ GS (fN i) (fE s i) (fA i) r ∧ good t g h x y l = 1
  obtain ⟨b, hb, a, c⟩ := cover (rb i) _ (by simpa [rb] using r0) a m0
  --> b : ℕ;  hb : b < fM i;  a : rb i b ≤ r;  c : r ≤ rb i (b + 1)
  obtain ⟨b0, b1⟩ := G b hb
  --> b0 : 0 ≤ rb i b;  b1 : rb i b < rb i (b + 1)
  have T {x y} (x0 : 0 ≤ x) (h : x ≤ r) (k : r ≤ y) := gsTay (fN i) (fE s i) (fA0' i) (pow_le_pow_left₀ b0 a 2) (pow_le_pow_left₀ r0 k 2) (pow_le_pow_left₀ x0 h 2)
  right; have H := H b hb; unfold blk at H
  --> ⊢ ∃ x y l, 0 ≤ x ∧ x ≤ r ∧ r ≤ y ∧ l ≤ GS (fN i) (fE s i) (fA i) r ∧ good t g h x y l = 1
  rcases ite1 H with H | H
  · exact ⟨_, _, _, b0, a, c, T b0 a c, H⟩
  obtain ⟨n, hn, a, c⟩ := cover (fun n => rb i b + n * ((rb i (b+1) - rb i b) / fK i)) (fK i) (t := r) (by simpa using a) (by rw [mul_div_cancel₀ _ (by positivity)]; linarith) k0
  --> n : ℕ;  hn : n < fK i;  a : rb i b + ↑n * ((rb i (b + 1) - rb i b) / ↑(fK i)) ≤ r
  --> c : r ≤ rb i b + ↑(n + 1) * ((rb i (b + 1) - rb i b) / ↑(fK i))
  have := sub_pos.2 b1
  --> this : 0 < rb i (b + 1) - rb i b
  exact ⟨_, _, _, by positivity, a, c, T (by positivity) a c, H n hn⟩
lemma fitU (F : Facts) {g i} (hi : i < 7) (H : (∀ b < fM i, blk 0 g 0 1 i b = 1) ∧ 1 / rb i (fM i) ≤ tl 1 i) (g0 : 0 ≤ g) : UpB (FG i) g := by
  refine ⟨FGB i, g0, fun r r0 => ?_⟩
  --> r : ℝ;  r0 : r > 0  ⊢ r⁻¹ ≤ FG i r + g * r⁻¹ ^ 2
  rcases fitP F hi H.1 r0.le with ⟨a, b, c⟩ | ⟨x, y, l, a, b, c, d, e⟩
  --> a : 0 < rb i (fM i);  b : rb i (fM i) ≤ r;  c : tl 1 i ≤ 1 * FG i r
  · have := H.2; rw [one_div] at this; /-> this : (rb i (fM i))⁻¹ ≤ tl 1 i -/ linarith [inv_anti₀ a b, show 0 ≤ g * r⁻¹ ^ 2 by positivity]
  --> x y l : ℝ;  a : 0 ≤ x;  b : x ≤ r;  c : r ≤ y;  d : l ≤ 1 * FG i r;  e : good 0 g 0 x y l = 1
  rw [good, if_pos rfl] at e; obtain ⟨l0, e | e⟩ := ite1 e
  --> e✝ : (if 0 ≤ l ∧ (y ≤ g ∨ 0 < x ∧ 1 / x - g * (1 / y) ^ 2 ≤ l) then 1 else 0) = 1;  l0 : 0 ≤ l
  --> e : y ≤ g
  · have : r⁻¹ ≤ g * r⁻¹ ^ 2 := by field_simp; /-> ⊢ r ≤ g -/ linarith
    linarith
  --> e✝ : (if 0 ≤ l ∧ (y ≤ g ∨ 0 < x ∧ 1 / x - g * (1 / y) ^ 2 ≤ l) then 1 else 0) = 1;  l0 : 0 ≤ l
  --> e : 0 < x ∧ 1 / x - g * (1 / y) ^ 2 ≤ l
  have y0 := r0.trans_le c
  --> y0 : 0 < y
  simp only [one_div] at e; /-> e : 0 < x ∧ x⁻¹ - g * y⁻¹ ^ 2 ≤ l -/ linarith [e.2, inv_anti₀ e.1 b, show g * y⁻¹ ^ 2 ≤ g * r⁻¹ ^ 2 by gcongr]
lemma fitL (F : Facts) {g i} (hi : i < 7) (H : (∀ b < fM i, blk 1 g 0 (-1) i b = 1) ∧ -tl (-1) i ≤ g) : ∀ r > 0, FG i r + -g ≤ r⁻¹ := by
  intro r r0
  --> r : ℝ;  r0 : r > 0
  rcases fitP F hi H.1 r0.le with ⟨a, b, c⟩ | ⟨x, y, l, a, b, c, d, e⟩
  --> a : 0 < rb i (fM i);  b : rb i (fM i) ≤ r;  c : tl (-1) i ≤ -1 * FG i r
  · linarith [H.2, inv_pos.2 r0]
  --> x y l : ℝ;  a : 0 ≤ x;  b : x ≤ r;  c : r ≤ y;  d : l ≤ -1 * FG i r;  e : good 1 g 0 x y l = 1
  rw [good, if_neg (by decide), if_pos rfl, one_div] at e; /-> e : (if -l ≤ y⁻¹ + g then 1 else 0) = 1 -/ linarith [ite1 e, inv_anti₀ r0 c]
lemma fitR (F : Facts) {g h i} (hi : i < 7) (H : (∀ b < fM i, blk 2 g h 1 i b = 1) ∧ 0.00001 ≤ tl 1 i ∧ 1 / tl 1 i + g * exp (-(h * rb i (fM i) ^ 2)) - 0.002001 ≤ 0) (g0 : 0 ≤ g) (h0 : 0 ≤ h) :
    (∀ r, 0.00001 ≤ FG i r) ∧ ∀ r > 0, (FG i r)⁻¹ + g * exp (-(h * r^2)) - 0.002001 ≤ r⁻¹ := by
  have k (r) (r0 : 0 ≤ r) : ∃ x l, 0 ≤ x ∧ x ≤ r ∧ l ≤ 1 * FG i r ∧ 0.00001 ≤ l ∧ (0 < r → 1 / l + g * exp (-(h * x^2)) - 0.002001 ≤ r⁻¹) := by
    rcases fitP F hi H.1 r0 with ⟨a, b, c⟩ | ⟨x, y, l, a, b, c, d, e⟩
    --> a : 0 < rb i (fM i);  b : rb i (fM i) ≤ r;  c : tl 1 i ≤ 1 * FG i r
    · exact ⟨_, _, a.le, b, c, H.2.1, fun _ => H.2.2.trans (by positivity)⟩
    --> x y l : ℝ;  a : 0 ≤ x;  b : x ≤ r;  c : r ≤ y;  d : l ≤ 1 * FG i r;  e : good 2 g h x y l = 1
    rw [good, if_neg (by decide), if_neg (by decide)] at e
    --> e : (if 1e-5 ≤ l ∧ 1 / l + g * exp (-(h * x ^ 2)) - 2001e-6 ≤ 1 / y then 1 else 0) = 1
    exact ⟨x, l, a, b, d, (ite1 e).1, fun p => (ite1 e).2.trans (by rw [one_div]; /-> p : 0 < r  ⊢ y⁻¹ ≤ r⁻¹ -/ gcongr)⟩
  simp only [one_mul, one_div] at k
  --> k : ∀ (r : ℝ), 0 ≤ r → ∃ x l, 0 ≤ x ∧ x ≤ r ∧ l ≤ FG i r ∧ 1e-5 ≤ l ∧ (0 < r → l⁻¹ + g * exp (-(h * x ^ 2)) - 2001e-6 ≤ r⁻¹)
  refine ⟨fun r => ?_, fun r r0 => ?_⟩
  --> r : ℝ  ⊢ 1e-5 ≤ FG i r
  · obtain ⟨x, l, _, _, a, b, _⟩ := k |r| (abs_nonneg _); /-> x l : ℝ;  left✝¹ : 0 ≤ x;  left✝ : x ≤ |r|;  a : l ≤ FG i |r|;  b : 1e-5 ≤ l;  right✝ : 0 < |r| → l⁻¹ + g * exp (-(h * x ^ 2)) - 2001e-6 ≤ |r|⁻¹ -/ simpa [FG, GS] using b.trans a
  --> r : ℝ;  r0 : r > 0
  obtain ⟨x, l, _, _, a, b, c⟩ := k r r0.le
  --> x l : ℝ;  left✝¹ : 0 ≤ x;  left✝ : x ≤ r;  a : l ≤ FG i r;  b : 1e-5 ≤ l
  --> c : 0 < r → l⁻¹ + g * exp (-(h * x ^ 2)) - 2001e-6 ≤ r⁻¹
  have : 0 < l := by linarith
  refine le_trans ?_ (c r0); /-> ⊢ (FG i r)⁻¹ + g * exp (-(h * r ^ 2)) - 2001e-6 ≤ l⁻¹ + g * exp (-(h * x ^ 2)) - 2001e-6 -/ gcongr
lemma fvz (n x p l i j) : (if i + 1 < j ∨ j + 1 < i then 0 else fvA n x p l i j) = fvA n x p l i j :=
  ite_eq_right_iff.2 fun h => (sum_eq_zero fun k _ => by unfold df; split_ifs <;> first | omega | simp).symm
lemma cl_m (a b) : cl (a % 8) (b % 8) = cl a b := by unfold cl; /-> ⊢ (a % 8 + b % 8) % 2 + 2 * ((a % 8 / 2 + b % 8 / 2) % 2) + 4 * ((a % 8 / 4 + b % 8 / 4) % 2) = (a + b) % 2 + 2 * ((a / 2 + b / 2) % 2) + 4 * ((a / 4 + b / 4) % 2) -/ omega
lemma cl_8 (a b) : cl a b < 8 := by unfold cl; omega
lemma cl_i (a b c d) : cl a b = cl c d ↔ (a+b+c+d) % 2 = 0 ∧ (a/2+b/2+c/2+d/2) % 2 = 0 ∧ (a/4+b/4+c/4+d/4) % 2 = 0 := by
  unfold cl; generalize a/2 = a1, b/2 = b1, c/2 = c1, d/2 = d1, a/4 = a2, b/4 = b2, c/4 = c2, d/4 = d2; omega
lemma cl_x {a b c d} : cl a b = cl c d ↔ cl a c = cl b d := by simp only [cl_i, add_right_comm]
lemma cl_s (a b) : cl a b = cl b a := by simp only [cl, add_comm]
lemma U4v {u} (h : BC u) (v : ℕ → L1) (b1 b2 b3 b4 n1 n2 n3 n4 c1 c2 c3 c4) : U4 h (cv v b1 n1 c1) (cv v b3 n3 c3) (cv v b2 n2 c2) (cv v b4 n4 c4) =
    sm i n1, c1 i * sm j n2, c2 j * sm k n3, c3 k * sm l n4, c4 l * U4 h (v (8*i+b1)) (v (8*k+b3)) (v (8*j+b2)) (v (8*l+b4)) := by
  have k (b n c x y z) : U4 h (cv v b n c) x y z = sm i n, c i * U4 h (v (8*i+b)) x y z := by simp [U4, cv]
  rw [k]; sc; rw [U4_13, k]; congr 1; sc; rw [U4_sw, k]; congr 1; sc; rw [U4_13, k]; congr 1; sc; /-> x✝⁶ : x✝⁷ ∈ range n1;  x✝⁴ : x✝⁵ ∈ range n2;  x✝² : x✝³ ∈ range n3;  x✝ : x✝¹ ∈ range n4  ⊢ c4 x✝¹ * U4 h (v (8 * x✝¹ + b4)) (v (8 * x✝⁵ + b2)) (v (8 * x✝³ + b3)) (v (8 * x✝⁷ + b1)) = c4 x✝¹ * U4 h (v (8 * x✝⁷ + b1)) (v (8 * x✝³ + b3)) (v (8 * x✝⁵ + b2)) (v (8 * x✝¹ + b4)) -/ rw [U4_13, U4_sw, U4_13]
lemma psdT {n} {A Z G : ℕ → ℕ → ℝ} (hZ : ∀ i j, Z i j = Z j i) (h : PSD n fun i j => A i j - if i < j then 0 else (if i = j then 1 else 2) * sm k n, A k i * G j k) (hG : ∀ j < n, ∀ k < n, G j k = sm l n, Z k l * A l j) :
    PSD n fun i j => A i j - sm k n, A k i * sm l n, Z k l * A l j := by
  intro x; refine (h x).trans_eq ?_; rw [qf_sub, qf_sub]; congr 1
  --> x : ℕ → ℝ
  --> ⊢ qf n (fun i j => if i < j then 0 else (if i = j then 1 else 2) * ∑ k ∈ range n, A k i * G j k) x = qf n (fun i j => …) x
  rw [qf_congr x fun i _ j hj => by rw [smc fun k hk => by rw [hG j hj k hk]]]
  --> ⊢ qf n (fun i j => if i < j then 0 else (if i = j then 1 else 2) * ∑ i_1 ∈ range n, A i_1 i * ∑ l ∈ range n, Z i_1 l * A l j) x = …
  refine tri _ _ _ fun i j => ?_
  --> i j : ℕ
  --> ⊢ x i * … i j * x j + x j * (fun i j => if i < j then 0 else (if i = j then 1 else 2) * ∑ i_1 ∈ range n, A i_1 i * ∑ l ∈ range n, Z i_1 l * A l j) j i * x i = x i * … i j * x j + x j * (fun i j => ∑ k ∈ range n, A k i * ∑ l ∈ range n, Z k l * A l j) j i * x i
  have : (sm k n, A k j * sm l n, Z k l * A l i) = sm k n, A k i * sm l n, Z k l * A l j := by simp only [mul_sum]; rw [sum_comm]; sc; sc; rw [hZ]; /-> x✝² : x✝³ ∈ range n;  x✝ : x✝¹ ∈ range n  ⊢ A x✝¹ j * (Z x✝³ x✝¹ * A x✝³ i) = A x✝³ i * (Z x✝³ x✝¹ * A x✝¹ j) -/ ring
  simp only [this]; /-> ⊢ (x i * …) * x j + (x j * if j < i then 0 else (if j = i then 1 else 2) * …) * x i = (x i * ∑ i_1 ∈ range n, A i_1 i * ∑ l ∈ range n, Z i_1 l * A l j) * x j + (x j * ∑ i_1 ∈ range n, A i_1 i * ∑ l ∈ range n, Z i_1 l * A l j) * x i -/ split_ifs <;> first | omega | ring
lemma IsGram.s {α} {A : α → α → ℝ} (h : IsGram A) (a b) : A a b = A b a := by obtain ⟨t, L, h⟩ := h; /-> t : Finset ((_ : ℕ) × ℕ);  L : (_ : ℕ) × ℕ → α → ℝ;  h : ∀ (a b : α), A a b = ∑ i ∈ t, L i a * L i b -/ simp only [h, mul_comm]

end
end

section
open MeasureTheory Finset Filter Topology Function open Real (exp) set_option maxHeartbeats 600000 noncomputable section

open Numerics hiding erf
def Bs_C : Bas := ⟨la_C, ce_C, gi_C⟩
def Pt_C : Pot := ⟨pn_C, pc_C, pu_C, pz_C⟩
lemma PMq_C (w g h) : PM_C w g h = PM Bs_C Pt_C ka_C ro_C w g h := by
  have : T2_C = T2 Bs_C Pt_C := by funext g h m n; simp only [T2_C, N1e]; /-> m n : ℕ  ⊢ ∏ x ∈ range 3, N1 (bt_n g x) (fl_n m x) (fl_n n x) (al_C (gi_C g x)) (al_C (gi_C h x)) (ou_C m) (ou_C n) (ce_C (gi_C g x)) (ce_C (gi_C h x)) (oz_C m x) (oz_C n x) = T2 Bs_C Pt_C g h m n -/ rfl
  rw [PM_C, this]; /-> ⊢ (if w = 0 then T2 Bs_C Pt_C g h 3 3 / 64 else if w = 1 then (∑ m ∈ range (4 + pn_C), co_C m * T2 Bs_C Pt_C g h m 3) / 8 else ∑ m ∈ range (4 + pn_C), co_C m * ∑ n ∈ range (4 + pn_C), if m < 3 ∨ n < 3 ∨ m = n then co_C n * T2 Bs_C Pt_C g h m n else if n < m then 2 * co_C n * T2 Bs_C Pt_C g h m n else 0) = PM Bs_C Pt_C ka_C ro_C w g h -/ rfl
def uu_C := uw Bs_C Pt_C ka_C ro_C
lemma cvE_C (w) {b b' n m} (hb : b < 8) (hb' : b' < 8) (hn : n ≤ nb_C b) (hm : m ≤ nb_C b') (c d) :
    ip (cv (uu_C w) b n c) (cv (uu_C (w-1)) b' m d) = if b = b' then sm i n, c i * sm j m, d j * PS_C w b' i j else 0 := by
  rw [cv, cv, bsl]; simp only [bsr, uu_C]; split_ifs with h
  --> h : b = b'
  --> ⊢ ∑ x ∈ range n, c x * ∑ i ∈ range m, d i * (ip (uw Bs_C Pt_C ka_C ro_C w (8 * x + b))) (uw Bs_C Pt_C ka_C ro_C (w - 1) (8 * i + b')) = …
  · subst h; refine smc fun i hi => congrArg _ (smc fun j hj => congrArg _ ?_)
    --> hb' : b < 8;  hm : m ≤ nb_C b;  i : ℕ;  hi : i < n;  j : ℕ;  hj : j < m
    --> ⊢ (ip (uw Bs_C Pt_C ka_C ro_C w (8 * i + b))) (uw Bs_C Pt_C ka_C ro_C (w - 1) (8 * j + b)) = PS_C w b i j
    rw [PS_C, PT_C, if_pos (by omega), PMq_C]
    --> ⊢ … = PM Bs_C Pt_C ka_C ro_C w (8 * max i j + b) (8 * min i j + b)
    rcases le_total i j with l | l
    --> l : i ≤ j
    · rw [PMs, PMe]; /-> ⊢ (if (8 * j + b) % 8 = (8 * i + b) % 8 then PM Bs_C Pt_C ka_C ro_C w (8 * j + b) (8 * i + b) else 0) = … -/ simp [l]
    --> l : j ≤ i
    · rw [PMe]; /-> ⊢ (if (8 * i + b) % 8 = (8 * j + b) % 8 then PM Bs_C Pt_C ka_C ro_C w (8 * i + b) (8 * j + b) else 0) = … -/ simp [l]
  --> h : ¬b = b'
  --> ⊢ ∑ x ∈ range n, c x * ∑ i ∈ range m, d i * (ip (uw Bs_C Pt_C ka_C ro_C w (8 * x + b))) (uw Bs_C Pt_C ka_C ro_C (w - 1) (8 * i + b')) = 0
  simp [PMe, Nat.mod_eq_of_lt, hb, hb', h]
lemma cvI_C (b n c) : io (cv Bs_C.p b n c) = cv (uu_C 0) b n c := by simp [cv, uu_C, uw]
def ph_C (p : ℕ) := cv Bs_C.p (oc_C p % 8) (ns_C (oc_C p % 8)) (CO_C p)
def ch_C (a : ℕ) := cv Bs_C.p (cb_C a) (cn_C a) (cf_C a)
def hc_C (a : ℕ) := cv (uu_C 1) (cb_C a) (cn_C a) (cf_C a)
lemma chp_C {p} (h : p < M_C) : ph_C p = ch_C p := by simp [ph_C, ch_C, cb_C, cn_C, cf_C, cv, h]
def qq_C := hq ka_C Pt_C.b - ro_C • np
lemma hcE_C (a f) : qq_C (ch_C a) f = ip (hc_C a) (io f) := by simp only [ch_C, hc_C, cv, bsl]; sc; rw [qq_C, HpE]; /-> x✝ : x✝¹ ∈ range (cn_C a)  ⊢ cf_C a x✝¹ * (ip (Hp Bs_C Pt_C ka_C ro_C (8 * x✝¹ + cb_C a))) (io f) = cf_C a x✝¹ * (ip (uu_C 1 (8 * x✝¹ + cb_C a))) (io f) -/ rfl
lemma CMe_C (F : Facts) (a c) : qq_C (ch_C a) (ch_C c) = CM_C 1 a c ∧ ip (hc_C a) (hc_C c) = CM_C 2 a c := by
  have b (a) : cb_C a < 8 := by unfold cb_C; /-> ⊢ (if a < M_C then oc_C a % 8 else xb_C (a - M_C) % 8) < 8 -/ split_ifs <;> omega
  have n (a) : cn_C a ≤ nb_C (cb_C a) := by unfold cn_C; split_ifs; /-> h✝ : a < M_C  ⊢ ns_C (cb_C a) ≤ nb_C (cb_C a) -/ exacts [F.orb_C.1 _ (b a), le_rfl]
  rw [hcE_C, ch_C, cvI_C]; /-> ⊢ (ip (hc_C a)) (cv (uu_C 0) (cb_C c) (cn_C c) (cf_C c)) = CM_C 1 a c ∧ (ip (hc_C a)) (hc_C c) = CM_C 2 a c -/ exact ⟨cvE_C 1 (b a) (b c) (n a) (n c) _ _, cvE_C 2 (b a) (b c) (n a) (n c) _ _⟩
lemma phO_C (F : Facts) : ON np M_C ph_C := by
  have E {b b'} (h : b < 8) (h' : b' < 8) := cvE_C 0 h h' (F.orb_C.1 b h) (F.orb_C.1 b' h')
  --> E : ∀ {b b' : ℕ}, b < 8 → b' < 8 → ∀ (c d : ℕ → ℝ), (ip (cv (uu_C 0) b (ns_C b) c)) (cv (uu_C (0 - 1)) b' (ns_C b') d) = if b = b' then ∑ i ∈ range (ns_C b), c i * ∑ j ∈ range (ns_C b'), d j * PS_C 0 b' i j else 0
  simp only [Nat.zero_sub, ← cvI_C, ← np_io] at E
  --> E : ∀ {b b' : ℕ}, b < 8 → b' < 8 → ∀ (c d : ℕ → ℝ), (np (cv Bs_C.p b (ns_C b) c)) (cv Bs_C.p b' (ns_C b') d) = …
  intro p hp q hq
  --> p : ℕ;  hp : p < M_C;  q : ℕ;  hq : q < M_C  ⊢ (np (ph_C p)) (ph_C q) = if p = q then 1 else 0
  by_cases e : oc_C p % 8 = oc_C q % 8; swap
  --> e : ¬oc_C p % 8 = oc_C q % 8
  · rw [ph_C, ph_C, E (by omega) (by omega), if_neg e, if_neg (by rintro rfl; /-> hq : p < M_C;  e : ¬oc_C p % 8 = oc_C p % 8  ⊢ False -/ exact e rfl)]
  --> e : oc_C p % 8 = oc_C q % 8
  obtain ⟨p1, p2⟩ := F.orb_C.2.1 p hp; have q1 := (F.orb_C.2.1 q hq).1
  --> p1 : oc_C p / 8 < no_C (oc_C p % 8);  p2 : ∀ q < M_C, p = q ∨ oc_C p ≠ oc_C q
  --> q1 : oc_C q / 8 < no_C (oc_C q % 8)
  have pq : p = q ↔ oc_C p / 8 = oc_C q / 8 := ⟨fun h => by rw [h], fun h => by have := p2 q hq; /-> h : oc_C p / 8 = oc_C q / 8;  this : p = q ∨ oc_C p ≠ oc_C q  ⊢ p = q -/ omega⟩
  simp only [ph_C, cv, CO_C, pq]; rw [e] at p1 ⊢
  --> p1 : oc_C p / 8 < no_C (oc_C q % 8)  ⊢ (long)
  have hb : oc_C q % 8 < 8 := by omega
  generalize oc_C q % 8 = b at *
  --> b : ℕ;  e : oc_C p % 8 = b;  p1 : oc_C p / 8 < no_C b;  q1 : oc_C q / 8 < no_C b;  hb : b < 8
  --> ⊢ (np (∑ j ∈ range (ns_C b), ((∑ k ∈ range (no_C b), GL_C b (oc_C p / 8) k * C0_C b k j) / √(GN_C b (oc_C p / 8))) • Bs_C.p (8 * j + b))) (∑ j ∈ range (ns_C b), ((∑ k ∈ range (no_C b), GL_C b (oc_C q / 8) k * C0_C b k j) / √(GN_C b (oc_C q / 8))) • Bs_C.p (8 * j + b)) = if oc_C p / 8 = oc_C q / 8 then 1 else 0
  let g (k) := cv Bs_C.p b (ns_C b) (C0_C b k)
  let v (k) := sm j (no_C b), GL_C b k j • g j
  have s (k l) : np (g k) (v l) = sm i (no_C b), GL_C b l i * S0_C b k i := by simp only [v, bsr, g, E hb hb, if_true]; /-> ⊢ ∑ x ∈ range (no_C b), GL_C b l x * ∑ i ∈ range (ns_C b), C0_C b k i * ∑ j ∈ range (ns_C b), C0_C b x j * PS_C 0 b i j = … -/ rfl
  have o := gram npP (no_C b) g v (fun k hk => by
    --> k : ℕ;  hk : k < no_C b  ⊢ v k = g k - ∑ l ∈ range k, ((np (g k)) (v l) / (np (g l)) (v l)) • v l
    simp only [s]; simp only [v]
    --> ⊢ ∑ j ∈ range (no_C b), GL_C b k j • g j = g k - ∑ x ∈ range k, ((∑ i ∈ range (no_C b), GL_C b x i * S0_C b k i) / ∑ i ∈ range (no_C b), GL_C b x i * S0_C b x i) • ∑ j ∈ range (no_C b), GL_C b x j • g j
    rw [sum_congr rfl fun j _ => by rw [GL_C]]
    --> ⊢ ∑ j ∈ range (no_C b), (dl_n j k - ∑ l ∈ range k, ((∑ i ∈ range (no_C b), GL_C b l i * S0_C b k i) / ∑ i ∈ range (no_C b), GL_C b l i * S0_C b l i) * GL_C b l j) • g j = …
    have ss (a b : ℝ) (x : NS) : (a - b) • x = a • x - b • x := sub_smul a b x
    simp only [ss, sum_sub_distrib, sum_smul, smul_sum, mul_smul]; refine congrArg₂ (· - ·) ?_ sum_comm; simp [dl_n, hk]) (fun k hk => by rw [s]; exact F.gs_C b hb k hk) _ p1 _ q1
  --> o : (np ((fun k => (√((np (g k)) (v k)))⁻¹ • v k) (oc_C p / 8))) ((fun k => (√((np (g k)) (v k)))⁻¹ • v k) (oc_C q / 8)) = if oc_C p / 8 = oc_C q / 8 then 1 else 0
  have t (k) : (sm j (ns_C b), ((sm l (no_C b), GL_C b k l * C0_C b l j) / √(GN_C b k)) • Bs_C.p (8*j+b)) = (√(np (g k) (v k)))⁻¹ • v k := by
    rw [s, ← GN_C]; simp only [v, g, cv, div_eq_inv_mul, mul_smul, sum_smul, smul_sum]; /-> ⊢ ∑ x ∈ range (ns_C b), ∑ x_1 ∈ range (no_C b), (√(GN_C b k))⁻¹ • GL_C b k x_1 • C0_C b x_1 x • Bs_C.p (8 * x + b) = ∑ x ∈ range (no_C b), ∑ x_1 ∈ range (ns_C b), (√(GN_C b k))⁻¹ • GL_C b k x • C0_C b x x_1 • Bs_C.p (8 * x_1 + b) -/ exact sum_comm
  rw [t, t]; /-> ⊢ (np ((√((np (g (oc_C p / 8))) (v (oc_C p / 8))))⁻¹ • v (oc_C p / 8))) ((√((np (g (oc_C q / 8))) (v (oc_C q / 8))))⁻¹ • v (oc_C q / 8)) = … -/ exact o
lemma memx_C (k : ℕ) (h : Sy4 fun a b c d => Fx_C a b c d k) {p a b c d} (o : okx_C p a b c d = 1) : Tx_C p k = Fx_C a b c d k := by
  unfold okx_C at o
  --> o : (have i := p / hhx_C; have j := nxx_C i (p % hhx_C); if 2 * (p % hhx_C) ≤ lnx_C i ∧ (pax_C i = min a b ∧ pbx_C i = max a b ∧ pax_C j = min c d ∧ pbx_C j = max c d ∨ pax_C j = min a b ∧ pbx_C j = max a b ∧ pax_C i = min c d ∧ pbx_C i = max c d) then 1 else 0) = 1
  obtain ⟨g, e | e⟩ := ite1 o <;> simp only [Tx_C, if_pos g, e]
  --> g : 2 * (p % hhx_C) ≤ lnx_C (p / hhx_C)
  --> e : pax_C (p / hhx_C) = min a b ∧ pbx_C (p / hhx_C) = max a b ∧ pax_C (nxx_C (p / hhx_C) (p % hhx_C)) = min c d ∧ pbx_C (nxx_C (p / hhx_C) (p % hhx_C)) = max c d
  --> ⊢ Fx_C (min a b) (max a b) (min c d) (max c d) k = Fx_C a b c d k
  exacts [(h.l ..).trans (h.r ..), ((h.l ..).trans (h.r ..)).trans (h.2 ..)]
lemma memg_C  (h : Sy4 fun a b c d => Fg_C a b c d) {p a b c d} (o : okg_C p a b c d = 1) : Tg_C p = Fg_C a b c d := by
  unfold okg_C at o
  --> o : (have i := p / hhg_C; have j := nxg_C i (p % hhg_C); if 2 * (p % hhg_C) ≤ lng_C i ∧ (pag_C i = min a b ∧ pbg_C i = max a b ∧ pag_C j = min c d ∧ pbg_C j = max c d ∨ pag_C j = min a b ∧ pbg_C j = max a b ∧ pag_C i = min c d ∧ pbg_C i = max c d) then 1 else 0) = 1
  obtain ⟨g, e | e⟩ := ite1 o <;> simp only [Tg_C, if_pos g, e]
  --> g : 2 * (p % hhg_C) ≤ lng_C (p / hhg_C)
  --> e : pag_C (p / hhg_C) = min a b ∧ pbg_C (p / hhg_C) = max a b ∧ pag_C (nxg_C (p / hhg_C) (p % hhg_C)) = min c d ∧ pbg_C (nxg_C (p / hhg_C) (p % hhg_C)) = max c d
  --> ⊢ Fg_C (min a b) (max a b) (min c d) (max c d) = Fg_C a b c d
  exacts [(h.l ..).trans (h.r ..), ((h.l ..).trans (h.r ..)).trans (h.2 ..)]
lemma memo_C  (h : Sy4 fun a b c d => Fo_C a b c d) {p a b c d} (o : oko_C p a b c d = 1) : To_C p = Fo_C a b c d := by
  unfold oko_C at o
  --> o : (have i := p / hho_C; have j := nxo_C i (p % hho_C); if 2 * (p % hho_C) ≤ lno_C i ∧ (pao_C i = min a b ∧ pbo_C i = max a b ∧ pao_C j = min c d ∧ pbo_C j = max c d ∨ pao_C j = min a b ∧ pbo_C j = max a b ∧ pao_C i = min c d ∧ pbo_C i = max c d) then 1 else 0) = 1
  obtain ⟨g, e | e⟩ := ite1 o <;> simp only [To_C, if_pos g, e]
  --> g : 2 * (p % hho_C) ≤ lno_C (p / hho_C)
  --> e : pao_C (p / hho_C) = min a b ∧ pbo_C (p / hho_C) = max a b ∧ pao_C (nxo_C (p / hho_C) (p % hho_C)) = min c d ∧ pbo_C (nxo_C (p / hho_C) (p % hho_C)) = max c d
  --> ⊢ Fo_C (min a b) (max a b) (min c d) (max c d) = Fo_C a b c d
  exacts [(h.l ..).trans (h.r ..), ((h.l ..).trans (h.r ..)).trans (h.2 ..)]

lemma FgE_C (a b c d) : Fg_C a b c d = U4 (FGB 2) (io (Bs_C.p a)) (io (Bs_C.p c)) (io (Bs_C.p b)) (io (Bs_C.p d)) := by
  let f (a : ℕ) := fn 0 (exp (la_C (a/2))) (ce_C (a/2)) (a % 2)
  have e (a b c d k) : Fx_C a b c d k = J2 (fA 2 k) (f a) (f b) (f c) (f d) := by
    refine Eq.trans ?_ ((J2s _ f).1 b a c d); rw [Fx_C, N2e]; /-> ⊢ N2 (b % 2) (a % 2) (c % 2) (d % 2) (al_C (b / 2)) (al_C (a / 2)) (al_C (c / 2)) (al_C (d / 2)) (ce_C (b / 2)) (ce_C (a / 2)) (ce_C (c / 2)) (ce_C (d / 2)) (fA 2 k) = (fun a b c d => J2 (fA 2 k) (f a) (f b) (f c) (f d)) b a c d -/ exact (J2e (Real.exp_pos _) (Real.exp_pos _) (Real.exp_pos _) (Real.exp_pos _) (fA0' _ _) ..).symm
  have s (k) : Sy4 fun a b c d => Fx_C a b c d k := by simp only [e]; /-> ⊢ Sy4 fun a b c d => J2 (fA 2 k) (f a) (f b) (f c) (f d) -/ exact J2s _ f
  have g (a) (d : Fin 3) : f (fi_C a d) = Bs_C.f 3 a d := by
    have : bt a d < 2 := by unfold bt; /-> ⊢ (if ↑d = 0 then a % 2 else if ↑d = 1 then a / 2 % 2 else a / 4 % 2) < 2 -/ split_ifs <;> omega
    have h : fi_C a d = 2 * gi_C a d + bt a d := rfl
    rw [Bas.f3 _ _ _ d.2.ne']; simp only [f, show fi_C a d / 2 = gi_C a d by omega, show fi_C a d % 2 = bt a d by omega]; /-> ⊢ fn 0 (exp (la_C (gi_C a ↑d))) (ce_C (gi_C a ↑d)) (bt a ↑d) = fn 0 (exp (Bs_C.la (Bs_C.gi a ↑d))) (Bs_C.ce (Bs_C.gi a ↑d)) (bt a ↑d) -/ rfl
  refine Eq.trans ?_ (Bs_C.u4 (fA0' _) a b c d).symm
  --> ⊢ Fg_C a b c d = ∑ i ∈ range (fN 2), fC 2 i * ∏ d_1, J2 (fA 2 i) (Bs_C.f 3 a d_1) (Bs_C.f 3 b d_1) (Bs_C.f 3 c d_1) (Bs_C.f 3 d d_1)
  simp only [Fg_C]; rw [ite_eq_right_iff.2]; /-> ⊢ ∑ k ∈ range (fN 2), fC 2 k * ∏ e ∈ range 3, Fx_C (fi_C a e) (fi_C b e) (fi_C c e) (fi_C d e) k = … -/ simp only [prod_range, e, g]
  rintro ⟨x, y, z⟩; simp [prod_range_succ, memx_C _ (s _) x, memx_C _ (s _) y, memx_C _ (s _) z]
lemma FoE_C (p q r s) : Fo_C p q r s = U4 (FGB 2) (io (ph_C p)) (io (ph_C r)) (io (ph_C q)) (io (ph_C s)) := by
  have S : Sy4 fun a b c d => Fg_C a b c d := by simp only [FgE_C]; /-> ⊢ Sy4 fun a b c d => U4 ⋯ (io (Bs_C.p a)) (io (Bs_C.p c)) (io (Bs_C.p b)) (io (Bs_C.p d)) -/ exact U4s _ fun a => io (Bs_C.p a)
  have a (a b c d) : Mg_C a b c d = Fg_C a b c d := ite_eq_right_iff.2 (memg_C S)
  have b (i c s) : Q1m_C i c s = Q1_C i c s := ite_eq_right_iff.2 fun h => by simp only [QT_C, h, if_true]
  simp only [ph_C, cvI_C, U4v, Fo_C]; sc; congr 1; sc; congr 1
  --> x✝² : x✝³ ∈ range (ns_C (oc_C p % 8));  x✝ : x✝¹ ∈ range (ns_C (oc_C q % 8))
  --> ⊢ Q2m_C (8 * x✝³ + oc_C p % 8) (8 * x✝¹ + oc_C q % 8) r s = ∑ k ∈ range (ns_C (oc_C r % 8)), CO_C r k * ∑ l ∈ range (ns_C (oc_C s % 8)), CO_C s l * U4 ⋯ (uu_C 0 (8 * x✝³ + oc_C p % 8)) (uu_C 0 (8 * k + oc_C r % 8)) (uu_C 0 (8 * x✝¹ + oc_C q % 8)) (uu_C 0 (8 * l + oc_C s % 8))
  simp only [Q2m_C]; rw [ite_eq_right_iff.2]; simp only [FgE_C]; /-> ⊢ ∑ x ∈ range (ns_C (oc_C r % 8)), CO_C r x * ∑ x_1 ∈ range (ns_C (oc_C s % 8)), CO_C s x_1 * U4 ⋯ (io (Bs_C.p (8 * x✝³ + oc_C p % 8))) (io (Bs_C.p (8 * x + oc_C r % 8))) (io (Bs_C.p (8 * x✝¹ + oc_C q % 8))) (io (Bs_C.p (8 * x_1 + oc_C s % 8))) = … -/ rfl
  intro h; /-> ⊢ QU_C (qi_C r s) (idg_C (8 * x✝³ + oc_C p % 8) (8 * x✝¹ + oc_C q % 8)) = ∑ k ∈ range (ns_C (oc_C r % 8)), CO_C r k * ∑ j ∈ range (ns_C (oc_C s % 8)), CO_C s j * Fg_C (8 * x✝³ + oc_C p % 8) (8 * x✝¹ + oc_C q % 8) (8 * k + oc_C r % 8) (8 * j + oc_C s % 8) -/ simp only [QU_C, h, if_true, Q2_C, b, Q1_C, a, S.l]
lemma UUe_C (p q r s) : U4 (FGB 2) (io (ph_C p)) (io (ph_C q)) (io (ph_C r)) (io (ph_C s)) = UU_C p q r s := by
  have S : Sy4 fun a b c d => Fo_C a b c d := by simp only [FoE_C]; /-> ⊢ Sy4 fun a b c d => U4 ⋯ (io (ph_C a)) (io (ph_C c)) (io (ph_C b)) (io (ph_C d)) -/ exact U4s _ fun a => io (ph_C a)
  rw [UU_C, ite_eq_right_iff.2 (memo_C S), FoE_C]; split_ifs with h; /-> h : cc_C p r = cc_C q s  ⊢ … = U4 ⋯ (io (ph_C p)) (io (ph_C q)) (io (ph_C r)) (io (ph_C s)) -/ rfl
  --> h : ¬cc_C p r = cc_C q s  ⊢ U4 ⋯ (io (ph_C p)) (io (ph_C q)) (io (ph_C r)) (io (ph_C s)) = 0
  have z (i j k l) : U4 (FGB 2) (uu_C 0 (8*i+oc_C p % 8)) (uu_C 0 (8*j+oc_C q % 8)) (uu_C 0 (8*k+oc_C r % 8)) (uu_C 0 (8*l+oc_C s % 8)) = 0 := Bs_C.u4z (fA0' _) (by
    --> i j k l : ℕ
    --> ⊢ cl (8 * i + oc_C p % 8) (8 * k + oc_C r % 8) ≠ cl (8 * j + oc_C q % 8) (8 * l + oc_C s % 8)
    rw [← cl_m, ← cl_m (8*j+_)]; simp only [Nat.mul_add_mod, Nat.mod_mod, cl_m]; /-> ⊢ cl (oc_C p) (oc_C r) ≠ cl (oc_C q) (oc_C s) -/ exact h)
  simp [ph_C, cvI_C, U4v, z]

end
end

section
open MeasureTheory Finset Filter Topology Function open Real (exp) set_option maxHeartbeats 600000 noncomputable section

open Numerics hiding erf
def Bs_E : Bas := ⟨la_E, ce_E, gi_E⟩
def Pt_E : Pot := ⟨pn_E, pc_E, pu_E, pz_E⟩
lemma PMq_E (w g h) : PM_E w g h = PM Bs_E Pt_E ka_E ro_E w g h := by
  have : T2_E = T2 Bs_E Pt_E := by funext g h m n; simp only [T2_E, N1e]; /-> m n : ℕ  ⊢ ∏ x ∈ range 3, N1 (bt_n g x) (fl_n m x) (fl_n n x) (al_E (gi_E g x)) (al_E (gi_E h x)) (ou_E m) (ou_E n) (ce_E (gi_E g x)) (ce_E (gi_E h x)) (oz_E m x) (oz_E n x) = T2 Bs_E Pt_E g h m n -/ rfl
  rw [PM_E, this]; /-> ⊢ (if w = 0 then T2 Bs_E Pt_E g h 3 3 / 64 else if w = 1 then (∑ m ∈ range (4 + pn_E), co_E m * T2 Bs_E Pt_E g h m 3) / 8 else ∑ m ∈ range (4 + pn_E), co_E m * ∑ n ∈ range (4 + pn_E), if m < 3 ∨ n < 3 ∨ m = n then co_E n * T2 Bs_E Pt_E g h m n else if n < m then 2 * co_E n * T2 Bs_E Pt_E g h m n else 0) = PM Bs_E Pt_E ka_E ro_E w g h -/ rfl
def uu_E := uw Bs_E Pt_E ka_E ro_E
lemma cvE_E (w) {b b' n m} (hb : b < 8) (hb' : b' < 8) (hn : n ≤ nb_E b) (hm : m ≤ nb_E b') (c d) :
    ip (cv (uu_E w) b n c) (cv (uu_E (w-1)) b' m d) = if b = b' then sm i n, c i * sm j m, d j * PS_E w b' i j else 0 := by
  rw [cv, cv, bsl]; simp only [bsr, uu_E]; split_ifs with h
  --> h : b = b'
  --> ⊢ ∑ x ∈ range n, c x * ∑ i ∈ range m, d i * (ip (uw Bs_E Pt_E ka_E ro_E w (8 * x + b))) (uw Bs_E Pt_E ka_E ro_E (w - 1) (8 * i + b')) = …
  · subst h; refine smc fun i hi => congrArg _ (smc fun j hj => congrArg _ ?_)
    --> hb' : b < 8;  hm : m ≤ nb_E b;  i : ℕ;  hi : i < n;  j : ℕ;  hj : j < m
    --> ⊢ (ip (uw Bs_E Pt_E ka_E ro_E w (8 * i + b))) (uw Bs_E Pt_E ka_E ro_E (w - 1) (8 * j + b)) = PS_E w b i j
    rw [PS_E, PT_E, if_pos (by omega), PMq_E]
    --> ⊢ … = PM Bs_E Pt_E ka_E ro_E w (8 * max i j + b) (8 * min i j + b)
    rcases le_total i j with l | l
    --> l : i ≤ j
    · rw [PMs, PMe]; /-> ⊢ (if (8 * j + b) % 8 = (8 * i + b) % 8 then PM Bs_E Pt_E ka_E ro_E w (8 * j + b) (8 * i + b) else 0) = … -/ simp [l]
    --> l : j ≤ i
    · rw [PMe]; /-> ⊢ (if (8 * i + b) % 8 = (8 * j + b) % 8 then PM Bs_E Pt_E ka_E ro_E w (8 * i + b) (8 * j + b) else 0) = … -/ simp [l]
  --> h : ¬b = b'
  --> ⊢ ∑ x ∈ range n, c x * ∑ i ∈ range m, d i * (ip (uw Bs_E Pt_E ka_E ro_E w (8 * x + b))) (uw Bs_E Pt_E ka_E ro_E (w - 1) (8 * i + b')) = 0
  simp [PMe, Nat.mod_eq_of_lt, hb, hb', h]
lemma cvI_E (b n c) : io (cv Bs_E.p b n c) = cv (uu_E 0) b n c := by simp [cv, uu_E, uw]
def ph_E (p : ℕ) := cv Bs_E.p (oc_E p % 8) (ns_E (oc_E p % 8)) (CO_E p)
def ch_E (a : ℕ) := cv Bs_E.p (cb_E a) (cn_E a) (cf_E a)
def hc_E (a : ℕ) := cv (uu_E 1) (cb_E a) (cn_E a) (cf_E a)
lemma chp_E {p} (h : p < M_E) : ph_E p = ch_E p := by simp [ph_E, ch_E, cb_E, cn_E, cf_E, cv, h]
def qq_E := hq ka_E Pt_E.b - ro_E • np
lemma hcE_E (a f) : qq_E (ch_E a) f = ip (hc_E a) (io f) := by simp only [ch_E, hc_E, cv, bsl]; sc; rw [qq_E, HpE]; /-> x✝ : x✝¹ ∈ range (cn_E a)  ⊢ cf_E a x✝¹ * (ip (Hp Bs_E Pt_E ka_E ro_E (8 * x✝¹ + cb_E a))) (io f) = cf_E a x✝¹ * (ip (uu_E 1 (8 * x✝¹ + cb_E a))) (io f) -/ rfl
lemma CMe_E (F : Facts) (a c) : qq_E (ch_E a) (ch_E c) = CM_E 1 a c ∧ ip (hc_E a) (hc_E c) = CM_E 2 a c := by
  have b (a) : cb_E a < 8 := by unfold cb_E; /-> ⊢ (if a < M_E then oc_E a % 8 else xb_E (a - M_E) % 8) < 8 -/ split_ifs <;> omega
  have n (a) : cn_E a ≤ nb_E (cb_E a) := by unfold cn_E; split_ifs; /-> h✝ : a < M_E  ⊢ ns_E (cb_E a) ≤ nb_E (cb_E a) -/ exacts [F.orb_E.1 _ (b a), le_rfl]
  rw [hcE_E, ch_E, cvI_E]; /-> ⊢ (ip (hc_E a)) (cv (uu_E 0) (cb_E c) (cn_E c) (cf_E c)) = CM_E 1 a c ∧ (ip (hc_E a)) (hc_E c) = CM_E 2 a c -/ exact ⟨cvE_E 1 (b a) (b c) (n a) (n c) _ _, cvE_E 2 (b a) (b c) (n a) (n c) _ _⟩
lemma phO_E (F : Facts) : ON np M_E ph_E := by
  have E {b b'} (h : b < 8) (h' : b' < 8) := cvE_E 0 h h' (F.orb_E.1 b h) (F.orb_E.1 b' h')
  --> E : ∀ {b b' : ℕ}, b < 8 → b' < 8 → ∀ (c d : ℕ → ℝ), (ip (cv (uu_E 0) b (ns_E b) c)) (cv (uu_E (0 - 1)) b' (ns_E b') d) = if b = b' then ∑ i ∈ range (ns_E b), c i * ∑ j ∈ range (ns_E b'), d j * PS_E 0 b' i j else 0
  simp only [Nat.zero_sub, ← cvI_E, ← np_io] at E
  --> E : ∀ {b b' : ℕ}, b < 8 → b' < 8 → ∀ (c d : ℕ → ℝ), (np (cv Bs_E.p b (ns_E b) c)) (cv Bs_E.p b' (ns_E b') d) = …
  intro p hp q hq
  --> p : ℕ;  hp : p < M_E;  q : ℕ;  hq : q < M_E  ⊢ (np (ph_E p)) (ph_E q) = if p = q then 1 else 0
  by_cases e : oc_E p % 8 = oc_E q % 8; swap
  --> e : ¬oc_E p % 8 = oc_E q % 8
  · rw [ph_E, ph_E, E (by omega) (by omega), if_neg e, if_neg (by rintro rfl; /-> hq : p < M_E;  e : ¬oc_E p % 8 = oc_E p % 8  ⊢ False -/ exact e rfl)]
  --> e : oc_E p % 8 = oc_E q % 8
  obtain ⟨p1, p2⟩ := F.orb_E.2.1 p hp; have q1 := (F.orb_E.2.1 q hq).1
  --> p1 : oc_E p / 8 < no_E (oc_E p % 8);  p2 : ∀ q < M_E, p = q ∨ oc_E p ≠ oc_E q
  --> q1 : oc_E q / 8 < no_E (oc_E q % 8)
  have pq : p = q ↔ oc_E p / 8 = oc_E q / 8 := ⟨fun h => by rw [h], fun h => by have := p2 q hq; /-> h : oc_E p / 8 = oc_E q / 8;  this : p = q ∨ oc_E p ≠ oc_E q  ⊢ p = q -/ omega⟩
  simp only [ph_E, cv, CO_E, pq]; rw [e] at p1 ⊢
  --> p1 : oc_E p / 8 < no_E (oc_E q % 8)  ⊢ (long)
  have hb : oc_E q % 8 < 8 := by omega
  generalize oc_E q % 8 = b at *
  --> b : ℕ;  e : oc_E p % 8 = b;  p1 : oc_E p / 8 < no_E b;  q1 : oc_E q / 8 < no_E b;  hb : b < 8
  --> ⊢ (np (∑ j ∈ range (ns_E b), ((∑ k ∈ range (no_E b), GL_E b (oc_E p / 8) k * C0_E b k j) / √(GN_E b (oc_E p / 8))) • Bs_E.p (8 * j + b))) (∑ j ∈ range (ns_E b), ((∑ k ∈ range (no_E b), GL_E b (oc_E q / 8) k * C0_E b k j) / √(GN_E b (oc_E q / 8))) • Bs_E.p (8 * j + b)) = if oc_E p / 8 = oc_E q / 8 then 1 else 0
  let g (k) := cv Bs_E.p b (ns_E b) (C0_E b k)
  let v (k) := sm j (no_E b), GL_E b k j • g j
  have s (k l) : np (g k) (v l) = sm i (no_E b), GL_E b l i * S0_E b k i := by simp only [v, bsr, g, E hb hb, if_true]; /-> ⊢ ∑ x ∈ range (no_E b), GL_E b l x * ∑ i ∈ range (ns_E b), C0_E b k i * ∑ j ∈ range (ns_E b), C0_E b x j * PS_E 0 b i j = … -/ rfl
  have o := gram npP (no_E b) g v (fun k hk => by
    --> k : ℕ;  hk : k < no_E b  ⊢ v k = g k - ∑ l ∈ range k, ((np (g k)) (v l) / (np (g l)) (v l)) • v l
    simp only [s]; simp only [v]
    --> ⊢ ∑ j ∈ range (no_E b), GL_E b k j • g j = g k - ∑ x ∈ range k, ((∑ i ∈ range (no_E b), GL_E b x i * S0_E b k i) / ∑ i ∈ range (no_E b), GL_E b x i * S0_E b x i) • ∑ j ∈ range (no_E b), GL_E b x j • g j
    rw [sum_congr rfl fun j _ => by rw [GL_E]]
    --> ⊢ ∑ j ∈ range (no_E b), (dl_n j k - ∑ l ∈ range k, ((∑ i ∈ range (no_E b), GL_E b l i * S0_E b k i) / ∑ i ∈ range (no_E b), GL_E b l i * S0_E b l i) * GL_E b l j) • g j = …
    have ss (a b : ℝ) (x : NS) : (a - b) • x = a • x - b • x := sub_smul a b x
    simp only [ss, sum_sub_distrib, sum_smul, smul_sum, mul_smul]; refine congrArg₂ (· - ·) ?_ sum_comm; simp [dl_n, hk]) (fun k hk => by rw [s]; exact F.gs_E b hb k hk) _ p1 _ q1
  --> o : (np ((fun k => (√((np (g k)) (v k)))⁻¹ • v k) (oc_E p / 8))) ((fun k => (√((np (g k)) (v k)))⁻¹ • v k) (oc_E q / 8)) = if oc_E p / 8 = oc_E q / 8 then 1 else 0
  have t (k) : (sm j (ns_E b), ((sm l (no_E b), GL_E b k l * C0_E b l j) / √(GN_E b k)) • Bs_E.p (8*j+b)) = (√(np (g k) (v k)))⁻¹ • v k := by
    rw [s, ← GN_E]; simp only [v, g, cv, div_eq_inv_mul, mul_smul, sum_smul, smul_sum]; /-> ⊢ ∑ x ∈ range (ns_E b), ∑ x_1 ∈ range (no_E b), (√(GN_E b k))⁻¹ • GL_E b k x_1 • C0_E b x_1 x • Bs_E.p (8 * x + b) = ∑ x ∈ range (no_E b), ∑ x_1 ∈ range (ns_E b), (√(GN_E b k))⁻¹ • GL_E b k x • C0_E b x x_1 • Bs_E.p (8 * x_1 + b) -/ exact sum_comm
  rw [t, t]; /-> ⊢ (np ((√((np (g (oc_E p / 8))) (v (oc_E p / 8))))⁻¹ • v (oc_E p / 8))) ((√((np (g (oc_E q / 8))) (v (oc_E q / 8))))⁻¹ • v (oc_E q / 8)) = … -/ exact o
lemma memx_E (k : ℕ) (h : Sy4 fun a b c d => Fx_E a b c d k) {p a b c d} (o : okx_E p a b c d = 1) : Tx_E p k = Fx_E a b c d k := by
  unfold okx_E at o
  --> o : (have i := p / hhx_E; have j := nxx_E i (p % hhx_E); if 2 * (p % hhx_E) ≤ lnx_E i ∧ (pax_E i = min a b ∧ pbx_E i = max a b ∧ pax_E j = min c d ∧ pbx_E j = max c d ∨ pax_E j = min a b ∧ pbx_E j = max a b ∧ pax_E i = min c d ∧ pbx_E i = max c d) then 1 else 0) = 1
  obtain ⟨g, e | e⟩ := ite1 o <;> simp only [Tx_E, if_pos g, e]
  --> g : 2 * (p % hhx_E) ≤ lnx_E (p / hhx_E)
  --> e : pax_E (p / hhx_E) = min a b ∧ pbx_E (p / hhx_E) = max a b ∧ pax_E (nxx_E (p / hhx_E) (p % hhx_E)) = min c d ∧ pbx_E (nxx_E (p / hhx_E) (p % hhx_E)) = max c d
  --> ⊢ Fx_E (min a b) (max a b) (min c d) (max c d) k = Fx_E a b c d k
  exacts [(h.l ..).trans (h.r ..), ((h.l ..).trans (h.r ..)).trans (h.2 ..)]
lemma memg_E  (h : Sy4 fun a b c d => Fg_E a b c d) {p a b c d} (o : okg_E p a b c d = 1) : Tg_E p = Fg_E a b c d := by
  unfold okg_E at o
  --> o : (have i := p / hhg_E; have j := nxg_E i (p % hhg_E); if 2 * (p % hhg_E) ≤ lng_E i ∧ (pag_E i = min a b ∧ pbg_E i = max a b ∧ pag_E j = min c d ∧ pbg_E j = max c d ∨ pag_E j = min a b ∧ pbg_E j = max a b ∧ pag_E i = min c d ∧ pbg_E i = max c d) then 1 else 0) = 1
  obtain ⟨g, e | e⟩ := ite1 o <;> simp only [Tg_E, if_pos g, e]
  --> g : 2 * (p % hhg_E) ≤ lng_E (p / hhg_E)
  --> e : pag_E (p / hhg_E) = min a b ∧ pbg_E (p / hhg_E) = max a b ∧ pag_E (nxg_E (p / hhg_E) (p % hhg_E)) = min c d ∧ pbg_E (nxg_E (p / hhg_E) (p % hhg_E)) = max c d
  --> ⊢ Fg_E (min a b) (max a b) (min c d) (max c d) = Fg_E a b c d
  exacts [(h.l ..).trans (h.r ..), ((h.l ..).trans (h.r ..)).trans (h.2 ..)]
lemma memo_E  (h : Sy4 fun a b c d => Fo_E a b c d) {p a b c d} (o : oko_E p a b c d = 1) : To_E p = Fo_E a b c d := by
  unfold oko_E at o
  --> o : (have i := p / hho_E; have j := nxo_E i (p % hho_E); if 2 * (p % hho_E) ≤ lno_E i ∧ (pao_E i = min a b ∧ pbo_E i = max a b ∧ pao_E j = min c d ∧ pbo_E j = max c d ∨ pao_E j = min a b ∧ pbo_E j = max a b ∧ pao_E i = min c d ∧ pbo_E i = max c d) then 1 else 0) = 1
  obtain ⟨g, e | e⟩ := ite1 o <;> simp only [To_E, if_pos g, e]
  --> g : 2 * (p % hho_E) ≤ lno_E (p / hho_E)
  --> e : pao_E (p / hho_E) = min a b ∧ pbo_E (p / hho_E) = max a b ∧ pao_E (nxo_E (p / hho_E) (p % hho_E)) = min c d ∧ pbo_E (nxo_E (p / hho_E) (p % hho_E)) = max c d
  --> ⊢ Fo_E (min a b) (max a b) (min c d) (max c d) = Fo_E a b c d
  exacts [(h.l ..).trans (h.r ..), ((h.l ..).trans (h.r ..)).trans (h.2 ..)]

lemma FgE_E (a b c d) : Fg_E a b c d = U4 (FGB 5) (io (Bs_E.p a)) (io (Bs_E.p c)) (io (Bs_E.p b)) (io (Bs_E.p d)) := by
  let f (a : ℕ) := fn 0 (exp (la_E (a/2))) (ce_E (a/2)) (a % 2)
  have e (a b c d k) : Fx_E a b c d k = J2 (fA 5 k) (f a) (f b) (f c) (f d) := by
    refine Eq.trans ?_ ((J2s _ f).1 b a c d); rw [Fx_E, N2e]; /-> ⊢ N2 (b % 2) (a % 2) (c % 2) (d % 2) (al_E (b / 2)) (al_E (a / 2)) (al_E (c / 2)) (al_E (d / 2)) (ce_E (b / 2)) (ce_E (a / 2)) (ce_E (c / 2)) (ce_E (d / 2)) (fA 5 k) = (fun a b c d => J2 (fA 5 k) (f a) (f b) (f c) (f d)) b a c d -/ exact (J2e (Real.exp_pos _) (Real.exp_pos _) (Real.exp_pos _) (Real.exp_pos _) (fA0' _ _) ..).symm
  have s (k) : Sy4 fun a b c d => Fx_E a b c d k := by simp only [e]; /-> ⊢ Sy4 fun a b c d => J2 (fA 5 k) (f a) (f b) (f c) (f d) -/ exact J2s _ f
  have g (a) (d : Fin 3) : f (fi_E a d) = Bs_E.f 3 a d := by
    have : bt a d < 2 := by unfold bt; split_ifs <;> omega
    have h : fi_E a d = 2 * gi_E a d + bt a d := rfl
    rw [Bas.f3 _ _ _ d.2.ne']; simp only [f, show fi_E a d / 2 = gi_E a d by omega, show fi_E a d % 2 = bt a d by omega]; /-> ⊢ fn 0 (exp (la_E (gi_E a ↑d))) (ce_E (gi_E a ↑d)) (bt a ↑d) = fn 0 (exp (Bs_E.la (Bs_E.gi a ↑d))) (Bs_E.ce (Bs_E.gi a ↑d)) (bt a ↑d) -/ rfl
  refine Eq.trans ?_ (Bs_E.u4 (fA0' _) a b c d).symm
  --> ⊢ Fg_E a b c d = ∑ i ∈ range (fN 5), fC 5 i * ∏ d_1, J2 (fA 5 i) (Bs_E.f 3 a d_1) (Bs_E.f 3 b d_1) (Bs_E.f 3 c d_1) (Bs_E.f 3 d d_1)
  simp only [Fg_E]; rw [ite_eq_right_iff.2]; /-> ⊢ ∑ k ∈ range (fN 5), fC 5 k * ∏ e ∈ range 3, Fx_E (fi_E a e) (fi_E b e) (fi_E c e) (fi_E d e) k = … -/ simp only [prod_range, e, g]
  rintro ⟨x, y, z⟩; simp [prod_range_succ, memx_E _ (s _) x, memx_E _ (s _) y, memx_E _ (s _) z]
lemma FoE_E (p q r s) : Fo_E p q r s = U4 (FGB 5) (io (ph_E p)) (io (ph_E r)) (io (ph_E q)) (io (ph_E s)) := by
  have S : Sy4 fun a b c d => Fg_E a b c d := by simp only [FgE_E]; /-> ⊢ Sy4 fun a b c d => U4 ⋯ (io (Bs_E.p a)) (io (Bs_E.p c)) (io (Bs_E.p b)) (io (Bs_E.p d)) -/ exact U4s _ fun a => io (Bs_E.p a)
  have a (a b c d) : Mg_E a b c d = Fg_E a b c d := ite_eq_right_iff.2 (memg_E S)
  have b (i c s) : Q1m_E i c s = Q1_E i c s := ite_eq_right_iff.2 fun h => by simp only [QT_E, h, if_true]
  simp only [ph_E, cvI_E, U4v, Fo_E]; sc; congr 1; sc; congr 1
  --> x✝² : x✝³ ∈ range (ns_E (oc_E p % 8));  x✝ : x✝¹ ∈ range (ns_E (oc_E q % 8))
  --> ⊢ Q2m_E (8 * x✝³ + oc_E p % 8) (8 * x✝¹ + oc_E q % 8) r s = ∑ k ∈ range (ns_E (oc_E r % 8)), CO_E r k * ∑ l ∈ range (ns_E (oc_E s % 8)), CO_E s l * U4 ⋯ (uu_E 0 (8 * x✝³ + oc_E p % 8)) (uu_E 0 (8 * k + oc_E r % 8)) (uu_E 0 (8 * x✝¹ + oc_E q % 8)) (uu_E 0 (8 * l + oc_E s % 8))
  simp only [Q2m_E]; rw [ite_eq_right_iff.2]; simp only [FgE_E]; /-> ⊢ ∑ x ∈ range (ns_E (oc_E r % 8)), CO_E r x * ∑ x_1 ∈ range (ns_E (oc_E s % 8)), CO_E s x_1 * U4 ⋯ (io (Bs_E.p (8 * x✝³ + oc_E p % 8))) (io (Bs_E.p (8 * x + oc_E r % 8))) (io (Bs_E.p (8 * x✝¹ + oc_E q % 8))) (io (Bs_E.p (8 * x_1 + oc_E s % 8))) = … -/ rfl
  intro h; /-> ⊢ QU_E (qi_E r s) (idg_E (8 * x✝³ + oc_E p % 8) (8 * x✝¹ + oc_E q % 8)) = ∑ k ∈ range (ns_E (oc_E r % 8)), CO_E r k * ∑ j ∈ range (ns_E (oc_E s % 8)), CO_E s j * Fg_E (8 * x✝³ + oc_E p % 8) (8 * x✝¹ + oc_E q % 8) (8 * k + oc_E r % 8) (8 * j + oc_E s % 8) -/ simp only [QU_E, h, if_true, Q2_E, b, Q1_E, a, S.l]
lemma UUe_E (p q r s) : U4 (FGB 5) (io (ph_E p)) (io (ph_E q)) (io (ph_E r)) (io (ph_E s)) = UU_E p q r s := by
  have S : Sy4 fun a b c d => Fo_E a b c d := by simp only [FoE_E]; /-> ⊢ Sy4 fun a b c d => U4 ⋯ (io (ph_E a)) (io (ph_E c)) (io (ph_E b)) (io (ph_E d)) -/ exact U4s _ fun a => io (ph_E a)
  rw [UU_E, ite_eq_right_iff.2 (memo_E S), FoE_E]; split_ifs with h; /-> h : cc_E p r = cc_E q s  ⊢ … = U4 ⋯ (io (ph_E p)) (io (ph_E q)) (io (ph_E r)) (io (ph_E s)) -/ rfl
  --> h : ¬cc_E p r = cc_E q s  ⊢ U4 ⋯ (io (ph_E p)) (io (ph_E q)) (io (ph_E r)) (io (ph_E s)) = 0
  have z (i j k l) : U4 (FGB 5) (uu_E 0 (8*i+oc_E p % 8)) (uu_E 0 (8*j+oc_E q % 8)) (uu_E 0 (8*k+oc_E r % 8)) (uu_E 0 (8*l+oc_E s % 8)) = 0 := Bs_E.u4z (fA0' _) (by
    --> i j k l : ℕ
    --> ⊢ cl (8 * i + oc_E p % 8) (8 * k + oc_E r % 8) ≠ cl (8 * j + oc_E q % 8) (8 * l + oc_E s % 8)
    rw [← cl_m, ← cl_m (8*j+_)]; simp only [Nat.mul_add_mod, Nat.mod_mod, cl_m]; /-> ⊢ cl (oc_E p) (oc_E r) ≠ cl (oc_E q) (oc_E s) -/ exact h)
  simp [ph_E, cvI_E, U4v, z]

end
end

section
open MeasureTheory Finset Filter Topology Function open Real (exp) set_option maxHeartbeats 600000 noncomputable section

open Numerics hiding erf
def Bs_F : Bas := ⟨la_F, ce_F, gi_F⟩
def Pt_F : Pot := ⟨pn_F, pc_F, pu_F, pz_F⟩
lemma PMq_F (w g h) : PM_F w g h = PM Bs_F Pt_F ka_F ro_F w g h := by
  have : T2_F = T2 Bs_F Pt_F := by funext g h m n; simp only [T2_F, N1e]; /-> m n : ℕ  ⊢ ∏ x ∈ range 3, N1 (bt_n g x) (fl_n m x) (fl_n n x) (al_F (gi_F g x)) (al_F (gi_F h x)) (ou_F m) (ou_F n) (ce_F (gi_F g x)) (ce_F (gi_F h x)) (oz_F m x) (oz_F n x) = T2 Bs_F Pt_F g h m n -/ rfl
  rw [PM_F, this]; /-> ⊢ (if w = 0 then T2 Bs_F Pt_F g h 3 3 / 64 else if w = 1 then (∑ m ∈ range (4 + pn_F), co_F m * T2 Bs_F Pt_F g h m 3) / 8 else ∑ m ∈ range (4 + pn_F), co_F m * ∑ n ∈ range (4 + pn_F), if m < 3 ∨ n < 3 ∨ m = n then co_F n * T2 Bs_F Pt_F g h m n else if n < m then 2 * co_F n * T2 Bs_F Pt_F g h m n else 0) = PM Bs_F Pt_F ka_F ro_F w g h -/ rfl
def uu_F := uw Bs_F Pt_F ka_F ro_F
lemma cvE_F (w) {b b' n m} (hb : b < 8) (hb' : b' < 8) (hn : n ≤ nb_F b) (hm : m ≤ nb_F b') (c d) :
    ip (cv (uu_F w) b n c) (cv (uu_F (w-1)) b' m d) = if b = b' then sm i n, c i * sm j m, d j * PS_F w b' i j else 0 := by
  rw [cv, cv, bsl]; simp only [bsr, uu_F]; split_ifs with h
  --> h : b = b'
  --> ⊢ ∑ x ∈ range n, c x * ∑ i ∈ range m, d i * (ip (uw Bs_F Pt_F ka_F ro_F w (8 * x + b))) (uw Bs_F Pt_F ka_F ro_F (w - 1) (8 * i + b')) = …
  · subst h; refine smc fun i hi => congrArg _ (smc fun j hj => congrArg _ ?_)
    --> hb' : b < 8;  hm : m ≤ nb_F b;  i : ℕ;  hi : i < n;  j : ℕ;  hj : j < m
    --> ⊢ (ip (uw Bs_F Pt_F ka_F ro_F w (8 * i + b))) (uw Bs_F Pt_F ka_F ro_F (w - 1) (8 * j + b)) = PS_F w b i j
    rw [PS_F, PT_F, if_pos (by omega), PMq_F]
    --> ⊢ … = PM Bs_F Pt_F ka_F ro_F w (8 * max i j + b) (8 * min i j + b)
    rcases le_total i j with l | l
    --> l : i ≤ j
    · rw [PMs, PMe]; /-> ⊢ (if (8 * j + b) % 8 = (8 * i + b) % 8 then PM Bs_F Pt_F ka_F ro_F w (8 * j + b) (8 * i + b) else 0) = … -/ simp [l]
    --> l : j ≤ i
    · rw [PMe]; /-> ⊢ (if (8 * i + b) % 8 = (8 * j + b) % 8 then PM Bs_F Pt_F ka_F ro_F w (8 * i + b) (8 * j + b) else 0) = … -/ simp [l]
  --> h : ¬b = b'
  --> ⊢ ∑ x ∈ range n, c x * ∑ i ∈ range m, d i * (ip (uw Bs_F Pt_F ka_F ro_F w (8 * x + b))) (uw Bs_F Pt_F ka_F ro_F (w - 1) (8 * i + b')) = 0
  simp [PMe, Nat.mod_eq_of_lt, hb, hb', h]
lemma cvI_F (b n c) : io (cv Bs_F.p b n c) = cv (uu_F 0) b n c := by simp [cv, uu_F, uw]
def ph_F (p : ℕ) := cv Bs_F.p (oc_F p % 8) (ns_F (oc_F p % 8)) (CO_F p)
def ch_F (a : ℕ) := cv Bs_F.p (cb_F a) (cn_F a) (cf_F a)
def hc_F (a : ℕ) := cv (uu_F 1) (cb_F a) (cn_F a) (cf_F a)
lemma chp_F {p} (h : p < M_F) : ph_F p = ch_F p := by simp [ph_F, ch_F, cb_F, cn_F, cf_F, cv, h]
def qq_F := hq ka_F Pt_F.b - ro_F • np
lemma hcE_F (a f) : qq_F (ch_F a) f = ip (hc_F a) (io f) := by simp only [ch_F, hc_F, cv, bsl]; sc; rw [qq_F, HpE]; /-> x✝ : x✝¹ ∈ range (cn_F a)  ⊢ cf_F a x✝¹ * (ip (Hp Bs_F Pt_F ka_F ro_F (8 * x✝¹ + cb_F a))) (io f) = cf_F a x✝¹ * (ip (uu_F 1 (8 * x✝¹ + cb_F a))) (io f) -/ rfl
lemma CMe_F (F : Facts) (a c) : qq_F (ch_F a) (ch_F c) = CM_F 1 a c ∧ ip (hc_F a) (hc_F c) = CM_F 2 a c := by
  have b (a) : cb_F a < 8 := by unfold cb_F; /-> ⊢ (if a < M_F then oc_F a % 8 else xb_F (a - M_F) % 8) < 8 -/ split_ifs <;> omega
  have n (a) : cn_F a ≤ nb_F (cb_F a) := by unfold cn_F; split_ifs; /-> h✝ : a < M_F  ⊢ ns_F (cb_F a) ≤ nb_F (cb_F a) -/ exacts [F.orb_F.1 _ (b a), le_rfl]
  rw [hcE_F, ch_F, cvI_F]; /-> ⊢ (ip (hc_F a)) (cv (uu_F 0) (cb_F c) (cn_F c) (cf_F c)) = CM_F 1 a c ∧ (ip (hc_F a)) (hc_F c) = CM_F 2 a c -/ exact ⟨cvE_F 1 (b a) (b c) (n a) (n c) _ _, cvE_F 2 (b a) (b c) (n a) (n c) _ _⟩
lemma phO_F (F : Facts) : ON np M_F ph_F := by
  have E {b b'} (h : b < 8) (h' : b' < 8) := cvE_F 0 h h' (F.orb_F.1 b h) (F.orb_F.1 b' h')
  --> E : ∀ {b b' : ℕ}, b < 8 → b' < 8 → ∀ (c d : ℕ → ℝ), (ip (cv (uu_F 0) b (ns_F b) c)) (cv (uu_F (0 - 1)) b' (ns_F b') d) = if b = b' then ∑ i ∈ range (ns_F b), c i * ∑ j ∈ range (ns_F b'), d j * PS_F 0 b' i j else 0
  simp only [Nat.zero_sub, ← cvI_F, ← np_io] at E
  --> E : ∀ {b b' : ℕ}, b < 8 → b' < 8 → ∀ (c d : ℕ → ℝ), (np (cv Bs_F.p b (ns_F b) c)) (cv Bs_F.p b' (ns_F b') d) = …
  intro p hp q hq
  --> p : ℕ;  hp : p < M_F;  q : ℕ;  hq : q < M_F  ⊢ (np (ph_F p)) (ph_F q) = if p = q then 1 else 0
  by_cases e : oc_F p % 8 = oc_F q % 8; swap
  --> e : ¬oc_F p % 8 = oc_F q % 8
  · rw [ph_F, ph_F, E (by omega) (by omega), if_neg e, if_neg (by rintro rfl; /-> hq : p < M_F;  e : ¬oc_F p % 8 = oc_F p % 8  ⊢ False -/ exact e rfl)]
  --> e : oc_F p % 8 = oc_F q % 8
  obtain ⟨p1, p2⟩ := F.orb_F.2.1 p hp; have q1 := (F.orb_F.2.1 q hq).1
  --> p1 : oc_F p / 8 < no_F (oc_F p % 8);  p2 : ∀ q < M_F, p = q ∨ oc_F p ≠ oc_F q
  --> q1 : oc_F q / 8 < no_F (oc_F q % 8)
  have pq : p = q ↔ oc_F p / 8 = oc_F q / 8 := ⟨fun h => by rw [h], fun h => by have := p2 q hq; /-> h : oc_F p / 8 = oc_F q / 8;  this : p = q ∨ oc_F p ≠ oc_F q  ⊢ p = q -/ omega⟩
  simp only [ph_F, cv, CO_F, pq]; rw [e] at p1 ⊢
  --> p1 : oc_F p / 8 < no_F (oc_F q % 8)  ⊢ (long)
  have hb : oc_F q % 8 < 8 := by omega
  generalize oc_F q % 8 = b at *
  --> b : ℕ;  e : oc_F p % 8 = b;  p1 : oc_F p / 8 < no_F b;  q1 : oc_F q / 8 < no_F b;  hb : b < 8
  --> ⊢ (np (∑ j ∈ range (ns_F b), ((∑ k ∈ range (no_F b), GL_F b (oc_F p / 8) k * C0_F b k j) / √(GN_F b (oc_F p / 8))) • Bs_F.p (8 * j + b))) (∑ j ∈ range (ns_F b), ((∑ k ∈ range (no_F b), GL_F b (oc_F q / 8) k * C0_F b k j) / √(GN_F b (oc_F q / 8))) • Bs_F.p (8 * j + b)) = if oc_F p / 8 = oc_F q / 8 then 1 else 0
  let g (k) := cv Bs_F.p b (ns_F b) (C0_F b k)
  let v (k) := sm j (no_F b), GL_F b k j • g j
  have s (k l) : np (g k) (v l) = sm i (no_F b), GL_F b l i * S0_F b k i := by simp only [v, bsr, g, E hb hb, if_true]; /-> ⊢ ∑ x ∈ range (no_F b), GL_F b l x * ∑ i ∈ range (ns_F b), C0_F b k i * ∑ j ∈ range (ns_F b), C0_F b x j * PS_F 0 b i j = … -/ rfl
  have o := gram npP (no_F b) g v (fun k hk => by
    --> k : ℕ;  hk : k < no_F b  ⊢ v k = g k - ∑ l ∈ range k, ((np (g k)) (v l) / (np (g l)) (v l)) • v l
    simp only [s]; simp only [v]
    --> ⊢ ∑ j ∈ range (no_F b), GL_F b k j • g j = g k - ∑ x ∈ range k, ((∑ i ∈ range (no_F b), GL_F b x i * S0_F b k i) / ∑ i ∈ range (no_F b), GL_F b x i * S0_F b x i) • ∑ j ∈ range (no_F b), GL_F b x j • g j
    rw [sum_congr rfl fun j _ => by rw [GL_F]]
    --> ⊢ ∑ j ∈ range (no_F b), (dl_n j k - ∑ l ∈ range k, ((∑ i ∈ range (no_F b), GL_F b l i * S0_F b k i) / ∑ i ∈ range (no_F b), GL_F b l i * S0_F b l i) * GL_F b l j) • g j = …
    have ss (a b : ℝ) (x : NS) : (a - b) • x = a • x - b • x := sub_smul a b x
    simp only [ss, sum_sub_distrib, sum_smul, smul_sum, mul_smul]; refine congrArg₂ (· - ·) ?_ sum_comm; simp [dl_n, hk]) (fun k hk => by rw [s]; exact F.gs_F b hb k hk) _ p1 _ q1
  --> o : (np ((fun k => (√((np (g k)) (v k)))⁻¹ • v k) (oc_F p / 8))) ((fun k => (√((np (g k)) (v k)))⁻¹ • v k) (oc_F q / 8)) = if oc_F p / 8 = oc_F q / 8 then 1 else 0
  have t (k) : (sm j (ns_F b), ((sm l (no_F b), GL_F b k l * C0_F b l j) / √(GN_F b k)) • Bs_F.p (8*j+b)) = (√(np (g k) (v k)))⁻¹ • v k := by
    rw [s, ← GN_F]; simp only [v, g, cv, div_eq_inv_mul, mul_smul, sum_smul, smul_sum]; /-> ⊢ ∑ x ∈ range (ns_F b), ∑ x_1 ∈ range (no_F b), (√(GN_F b k))⁻¹ • GL_F b k x_1 • C0_F b x_1 x • Bs_F.p (8 * x + b) = ∑ x ∈ range (no_F b), ∑ x_1 ∈ range (ns_F b), (√(GN_F b k))⁻¹ • GL_F b k x • C0_F b x x_1 • Bs_F.p (8 * x_1 + b) -/ exact sum_comm
  rw [t, t]; /-> ⊢ (np ((√((np (g (oc_F p / 8))) (v (oc_F p / 8))))⁻¹ • v (oc_F p / 8))) ((√((np (g (oc_F q / 8))) (v (oc_F q / 8))))⁻¹ • v (oc_F q / 8)) = … -/ exact o
lemma memx_F (k : ℕ) (h : Sy4 fun a b c d => Fx_F a b c d k) {p a b c d} (o : okx_F p a b c d = 1) : Tx_F p k = Fx_F a b c d k := by
  unfold okx_F at o
  --> o : (have i := p / hhx_F; have j := nxx_F i (p % hhx_F); if 2 * (p % hhx_F) ≤ lnx_F i ∧ (pax_F i = min a b ∧ pbx_F i = max a b ∧ pax_F j = min c d ∧ pbx_F j = max c d ∨ pax_F j = min a b ∧ pbx_F j = max a b ∧ pax_F i = min c d ∧ pbx_F i = max c d) then 1 else 0) = 1
  obtain ⟨g, e | e⟩ := ite1 o <;> simp only [Tx_F, if_pos g, e]
  --> g : 2 * (p % hhx_F) ≤ lnx_F (p / hhx_F)
  --> e : pax_F (p / hhx_F) = min a b ∧ pbx_F (p / hhx_F) = max a b ∧ pax_F (nxx_F (p / hhx_F) (p % hhx_F)) = min c d ∧ pbx_F (nxx_F (p / hhx_F) (p % hhx_F)) = max c d
  --> ⊢ Fx_F (min a b) (max a b) (min c d) (max c d) k = Fx_F a b c d k
  exacts [(h.l ..).trans (h.r ..), ((h.l ..).trans (h.r ..)).trans (h.2 ..)]
lemma memg_F  (h : Sy4 fun a b c d => Fg_F a b c d) {p a b c d} (o : okg_F p a b c d = 1) : Tg_F p = Fg_F a b c d := by
  unfold okg_F at o
  --> o : (have i := p / hhg_F; have j := nxg_F i (p % hhg_F); if 2 * (p % hhg_F) ≤ lng_F i ∧ (pag_F i = min a b ∧ pbg_F i = max a b ∧ pag_F j = min c d ∧ pbg_F j = max c d ∨ pag_F j = min a b ∧ pbg_F j = max a b ∧ pag_F i = min c d ∧ pbg_F i = max c d) then 1 else 0) = 1
  obtain ⟨g, e | e⟩ := ite1 o <;> simp only [Tg_F, if_pos g, e]
  --> g : 2 * (p % hhg_F) ≤ lng_F (p / hhg_F)
  --> e : pag_F (p / hhg_F) = min a b ∧ pbg_F (p / hhg_F) = max a b ∧ pag_F (nxg_F (p / hhg_F) (p % hhg_F)) = min c d ∧ pbg_F (nxg_F (p / hhg_F) (p % hhg_F)) = max c d
  --> ⊢ Fg_F (min a b) (max a b) (min c d) (max c d) = Fg_F a b c d
  exacts [(h.l ..).trans (h.r ..), ((h.l ..).trans (h.r ..)).trans (h.2 ..)]
lemma memo_F  (h : Sy4 fun a b c d => Fo_F a b c d) {p a b c d} (o : oko_F p a b c d = 1) : To_F p = Fo_F a b c d := by
  unfold oko_F at o
  --> o : (have i := p / hho_F; have j := nxo_F i (p % hho_F); if 2 * (p % hho_F) ≤ lno_F i ∧ (pao_F i = min a b ∧ pbo_F i = max a b ∧ pao_F j = min c d ∧ pbo_F j = max c d ∨ pao_F j = min a b ∧ pbo_F j = max a b ∧ pao_F i = min c d ∧ pbo_F i = max c d) then 1 else 0) = 1
  obtain ⟨g, e | e⟩ := ite1 o <;> simp only [To_F, if_pos g, e]
  --> g : 2 * (p % hho_F) ≤ lno_F (p / hho_F)
  --> e : pao_F (p / hho_F) = min a b ∧ pbo_F (p / hho_F) = max a b ∧ pao_F (nxo_F (p / hho_F) (p % hho_F)) = min c d ∧ pbo_F (nxo_F (p / hho_F) (p % hho_F)) = max c d
  --> ⊢ Fo_F (min a b) (max a b) (min c d) (max c d) = Fo_F a b c d
  exacts [(h.l ..).trans (h.r ..), ((h.l ..).trans (h.r ..)).trans (h.2 ..)]

lemma FgE_F (a b c d) : Fg_F a b c d = U4 (FGB 6) (io (Bs_F.p a)) (io (Bs_F.p c)) (io (Bs_F.p b)) (io (Bs_F.p d)) := by
  let f (a : ℕ) := fn 0 (exp (la_F (a/2))) (ce_F (a/2)) (a % 2)
  have e (a b c d k) : Fx_F a b c d k = J2 (fA 6 k) (f a) (f b) (f c) (f d) := by
    refine Eq.trans ?_ ((J2s _ f).1 b a c d); rw [Fx_F, N2e]; /-> ⊢ N2 (b % 2) (a % 2) (c % 2) (d % 2) (al_F (b / 2)) (al_F (a / 2)) (al_F (c / 2)) (al_F (d / 2)) (ce_F (b / 2)) (ce_F (a / 2)) (ce_F (c / 2)) (ce_F (d / 2)) (fA 6 k) = (fun a b c d => J2 (fA 6 k) (f a) (f b) (f c) (f d)) b a c d -/ exact (J2e (Real.exp_pos _) (Real.exp_pos _) (Real.exp_pos _) (Real.exp_pos _) (fA0' _ _) ..).symm
  have s (k) : Sy4 fun a b c d => Fx_F a b c d k := by simp only [e]; /-> ⊢ Sy4 fun a b c d => J2 (fA 6 k) (f a) (f b) (f c) (f d) -/ exact J2s _ f
  have g (a) (d : Fin 3) : f (fi_F a d) = Bs_F.f 3 a d := by
    have : bt a d < 2 := by unfold bt; split_ifs <;> omega
    have h : fi_F a d = 2 * gi_F a d + bt a d := rfl
    rw [Bas.f3 _ _ _ d.2.ne']; simp only [f, show fi_F a d / 2 = gi_F a d by omega, show fi_F a d % 2 = bt a d by omega]; /-> ⊢ fn 0 (exp (la_F (gi_F a ↑d))) (ce_F (gi_F a ↑d)) (bt a ↑d) = fn 0 (exp (Bs_F.la (Bs_F.gi a ↑d))) (Bs_F.ce (Bs_F.gi a ↑d)) (bt a ↑d) -/ rfl
  refine Eq.trans ?_ (Bs_F.u4 (fA0' _) a b c d).symm
  --> ⊢ Fg_F a b c d = ∑ i ∈ range (fN 6), fC 6 i * ∏ d_1, J2 (fA 6 i) (Bs_F.f 3 a d_1) (Bs_F.f 3 b d_1) (Bs_F.f 3 c d_1) (Bs_F.f 3 d d_1)
  simp only [Fg_F]; rw [ite_eq_right_iff.2]; /-> ⊢ ∑ k ∈ range (fN 6), fC 6 k * ∏ e ∈ range 3, Fx_F (fi_F a e) (fi_F b e) (fi_F c e) (fi_F d e) k = … -/ simp only [prod_range, e, g]
  rintro ⟨x, y, z⟩; simp [prod_range_succ, memx_F _ (s _) x, memx_F _ (s _) y, memx_F _ (s _) z]
lemma FoE_F (p q r s) : Fo_F p q r s = U4 (FGB 6) (io (ph_F p)) (io (ph_F r)) (io (ph_F q)) (io (ph_F s)) := by
  have S : Sy4 fun a b c d => Fg_F a b c d := by simp only [FgE_F]; /-> ⊢ Sy4 fun a b c d => U4 ⋯ (io (Bs_F.p a)) (io (Bs_F.p c)) (io (Bs_F.p b)) (io (Bs_F.p d)) -/ exact U4s _ fun a => io (Bs_F.p a)
  have a (a b c d) : Mg_F a b c d = Fg_F a b c d := ite_eq_right_iff.2 (memg_F S)
  have b (i c s) : Q1m_F i c s = Q1_F i c s := ite_eq_right_iff.2 fun h => by simp only [QT_F, h, if_true]
  simp only [ph_F, cvI_F, U4v, Fo_F]; sc; congr 1; sc; congr 1
  --> x✝² : x✝³ ∈ range (ns_F (oc_F p % 8));  x✝ : x✝¹ ∈ range (ns_F (oc_F q % 8))
  --> ⊢ Q2m_F (8 * x✝³ + oc_F p % 8) (8 * x✝¹ + oc_F q % 8) r s = ∑ k ∈ range (ns_F (oc_F r % 8)), CO_F r k * ∑ l ∈ range (ns_F (oc_F s % 8)), CO_F s l * U4 ⋯ (uu_F 0 (8 * x✝³ + oc_F p % 8)) (uu_F 0 (8 * k + oc_F r % 8)) (uu_F 0 (8 * x✝¹ + oc_F q % 8)) (uu_F 0 (8 * l + oc_F s % 8))
  simp only [Q2m_F]; rw [ite_eq_right_iff.2]; simp only [FgE_F]; /-> ⊢ ∑ x ∈ range (ns_F (oc_F r % 8)), CO_F r x * ∑ x_1 ∈ range (ns_F (oc_F s % 8)), CO_F s x_1 * U4 ⋯ (io (Bs_F.p (8 * x✝³ + oc_F p % 8))) (io (Bs_F.p (8 * x + oc_F r % 8))) (io (Bs_F.p (8 * x✝¹ + oc_F q % 8))) (io (Bs_F.p (8 * x_1 + oc_F s % 8))) = … -/ rfl
  intro h; /-> ⊢ QU_F (qi_F r s) (idg_F (8 * x✝³ + oc_F p % 8) (8 * x✝¹ + oc_F q % 8)) = ∑ k ∈ range (ns_F (oc_F r % 8)), CO_F r k * ∑ j ∈ range (ns_F (oc_F s % 8)), CO_F s j * Fg_F (8 * x✝³ + oc_F p % 8) (8 * x✝¹ + oc_F q % 8) (8 * k + oc_F r % 8) (8 * j + oc_F s % 8) -/ simp only [QU_F, h, if_true, Q2_F, b, Q1_F, a, S.l]
lemma UUe_F (p q r s) : U4 (FGB 6) (io (ph_F p)) (io (ph_F q)) (io (ph_F r)) (io (ph_F s)) = UU_F p q r s := by
  have S : Sy4 fun a b c d => Fo_F a b c d := by simp only [FoE_F]; /-> ⊢ Sy4 fun a b c d => U4 ⋯ (io (ph_F a)) (io (ph_F c)) (io (ph_F b)) (io (ph_F d)) -/ exact U4s _ fun a => io (ph_F a)
  rw [UU_F, ite_eq_right_iff.2 (memo_F S), FoE_F]; split_ifs with h; /-> h : cc_F p r = cc_F q s  ⊢ … = U4 ⋯ (io (ph_F p)) (io (ph_F q)) (io (ph_F r)) (io (ph_F s)) -/ rfl
  --> h : ¬cc_F p r = cc_F q s  ⊢ U4 ⋯ (io (ph_F p)) (io (ph_F q)) (io (ph_F r)) (io (ph_F s)) = 0
  have z (i j k l) : U4 (FGB 6) (uu_F 0 (8*i+oc_F p % 8)) (uu_F 0 (8*j+oc_F q % 8)) (uu_F 0 (8*k+oc_F r % 8)) (uu_F 0 (8*l+oc_F s % 8)) = 0 := Bs_F.u4z (fA0' _) (by
    --> i j k l : ℕ
    --> ⊢ cl (8 * i + oc_F p % 8) (8 * k + oc_F r % 8) ≠ cl (8 * j + oc_F q % 8) (8 * l + oc_F s % 8)
    rw [← cl_m, ← cl_m (8*j+_)]; simp only [Nat.mul_add_mod, Nat.mod_mod, cl_m]; /-> ⊢ cl (oc_F p) (oc_F r) ≠ cl (oc_F q) (oc_F s) -/ exact h)
  simp [ph_F, cvI_F, U4v, z]

end
end

section
open MeasureTheory Finset Filter Topology Function open Real (exp) set_option maxHeartbeats 600000 noncomputable section

open Numerics hiding erf
def Up_E : Pot := ⟨on_E, uc_E, ou0_E, uz_E⟩
lemma PtV_E (x) : Pt_E.V x = VN (FG 0) (FG 1) x + Up_E.V x := by
  rw [FG, FG, ← nucV _ _ _ _ (fA0' 0) (fA0' 1), ← Pot.appV]; /-> ⊢ Pt_E.V x = ((nucP (fN 0) (fN 1) (fC 0) (fA 0) (fC 1) (fA 1)).app Up_E).V x -/ rfl
lemma cnt_E (F : Facts) (f) : 0 ≤ qq_E f f + sm i nl_E, qq_E (ch_E (M_E + M_E + i)) f ^ 2 := by
  have a (i j) : Ax_E i j = fvA cN_E cx_E (fun i => (ka_E - 4 * 0.0005) * cx_E i) cl_E i j := fvz cN_E cx_E (fun i => (ka_E - 4 * 0.0005) * cx_E i) cl_E i j
  have b (i j) : Az_E i j = fvA cZ_E cz_E (fun _ => ka_E - 3 * 0.0005) clz_E i j := fvz cZ_E cz_E (fun _ => ka_E - 3 * 0.0005) clz_E i j
  --> b : ∀ (i j : ℕ), Az_E i j = fvA cZ_E cz_E (fun x => ka_E - 3 * 5e-4) clz_E i j
  have c4 := F.c4_E; have c5 := F.c5_E; simp only [a] at c4; simp only [b] at c5
  --> c4 : ∀ s < 6, ∀ k < cZ_E, (psd (cm_E s) fun a b => cW_E s k a b + if a = b then clz_E k else 0) ∧ psd cN_E fun i j => (fvA cN_E cx_E (fun i => (ka_E - 4 * 5e-4) * cx_E i) cl_E i j + if i = j then (vq_E s k i + 5e-4 * (1 - 2 * cx_E (i + 1))) * (cx_E (i + 1) - cx_E i) else 0) - ∑ a ∈ range (cm_E s), cB_E s a i * WB_E s k j a
  --> c5 : ∀ k < 6, psd (cZ_E * cm_E k) fun i j => ((if i % cm_E k = j % cm_E k then fvA cZ_E cz_E (fun x => ka_E - 3 * 5e-4) clz_E (i / cm_E k) (j / cm_E k) else 0) + if i / cm_E k = j / cm_E k then (cz_E (i / cm_E k + 1) - cz_E (i / cm_E k)) * cW_E k (i / cm_E k) (i % cm_E k) (j % cm_E k) else 0) + ∑ a ∈ range (nd_E k), cD_E k a i * cD_E k a j
  refine Pt_E.count 14 (by decide) cq_E sz_E sr_E (m := cm_E) (n := cN_E) (nz := cZ_E) (x := cx_E) (z := cz_E) (l := cl_E) (lz := clz_E) (κ := ka_E) (γ := 0.0005) ro_E cR_E ⟨F.c0_E.1, F.c0_E.2.1, F.c0_E.2.2.1, F.c0_E.2.2.2, by norm_num, by norm_num [ka_E]⟩ cB_E cW_E nd_E cD_E F.c1_E F.c2_E F.c3_E c4 c5 (fun i => ch_E (M_E + M_E + i)) rfl ?_ f
  --> ⊢ PSD (nd_E 0 + 2 * (nd_E 1 + nd_E 2 + nd_E 3 + nd_E 4 + nd_E 5)) fun i j => -1 * ((hq ka_E ⋯ - ro_E • np) (ch_E (M_E + M_E + i))) (ch_E (M_E + M_E + j)) - if i = j then 1 else 0
  simp only [← qq_E.eq_1, CMe_E F]; /-> ⊢ PSD … fun i j => -1 * CM_E 1 (M_E + M_E + i) (M_E + M_E + j) - if i = j then 1 else 0 -/ exact F.leh_E
lemma oneB_E (F : Facts) : OneB ka_E Pt_E.b M_E ph_E HH_E (ro_E - de_E) := by
  have e (a b) : perp ip M_E (fun p => io (ph_E p)) (hc_E a) (hc_E b) = pp_E a b := by
    rw [perp_ap, pp_E, (CMe_E F a b).2]; congr 1; /-> ⊢ ∑ p ∈ range M_E, (ip (io (ph_E p))) (hc_E a) * (ip (io (ph_E p))) (hc_E b) = ∑ p ∈ range M_E, CM_E 1 a p * CM_E 1 b p -/ exact smc fun p h => by simp only [ipP.s _ (hc_E _), chp_E h, ← hcE_E, CMe_E F]
  refine fine ka_E Pt_E.b M_E nl_E ph_E (fun i => ch_E (M_E + M_E + i)) (fun i => ch_E (M_E + i)) _ _ ro_E de_E dd_E F.del_E.1 (phO_E F) qq_E rfl (fun _ => hcE_E _) (fun _ => hcE_E _) (cnt_E F) _ (by simp only [e]; exact F.del_E.2.2) fun x => (F.one_E x).trans_eq (qf_congr x fun a ha b hb => ?_)
  --> x : ℕ → ℝ;  a : ℕ;  ha : a < M_E;  b : ℕ;  hb : b < M_E  ⊢ (long)
  simp only [e, chp_E ha, chp_E hb, CMe_E F]; /-> ⊢ h1_E a b - HH_E a b = (2 * CM_E 1 (M_E + a) b - CM_E 1 (M_E + a) (M_E + b) + if a = b then de_E else 0) - 1 / dd_E * pp_E (M_E + a) (M_E + b) - 2 * ∑ x ∈ range nl_E, (CM_E 1 (M_E + M_E + x) a - CM_E 1 (M_E + M_E + x) (M_E + a)) * (CM_E 1 (M_E + M_E + x) b - CM_E 1 (M_E + M_E + x) (M_E + b)) - HH_E a b -/ rfl
lemma GGg_E (w) : IsGram fun a b : ℕ × ℕ => GG_E w a.1 a.2 b.1 b.2 := by
  by_cases h : w < 2; swap; /-> h : ¬w < 2 -/ exact ⟨∅, 0, by simp only [GG_E, if_neg h]; /-> ⊢ ∀ (a b : ℕ × ℕ), 0 = ∑ i ∈ ∅, 0 i a * 0 i b -/ simp⟩
  --> h : w < 2
  have s (w B i j) : G0_E w B i j = G0_E w B j i := by simp only [G0_E, mul_comm]
  have e (B i j) : Gm_E w B i j = G0_E w B i j := by unfold Gm_E GT_E; have := s w B i j; /-> this : G0_E w B i j = G0_E w B j i  ⊢ (long) -/ grind
  convert isGram (fun a : ℕ × ℕ => cc_E a.1 a.2) (fun _ => cl_8 _ _) (rk_E w) (fun a => LG_E w (cc_E a.1 a.2) (gx_E a.1 a.2)) using 3
  --> x✝¹ x✝ : ℕ × ℕ
  --> ⊢ GG_E w x✝¹.1 x✝¹.2 x✝.1 x✝.2 = if cc_E x✝¹.1 x✝¹.2 = cc_E x✝.1 x✝.2 then ∑ t ∈ range (rk_E w (cc_E x✝¹.1 x✝¹.2)), LG_E w (cc_E x✝¹.1 x✝¹.2) (gx_E x✝¹.1 x✝¹.2) t * LG_E w (cc_E x✝.1 x✝.2) (gx_E x✝.1 x✝.2) t else 0
  simp +contextual only [GG_E, if_pos h, e, G0_E]
lemma GXg_E (w) : IsGram (GX_E w) := isGram (fun p => oc_E p % 8) (fun _ => by omega) (rk_E (w+2)) (LX_E w)
lemma cert_E (F : Facts) (γ Γ) (R : RDM M_E γ Γ 6) : 0 ≤ v1 M_E γ HH_E + v2 M_E Γ YY_E / 2 + ee_E :=
  R.cert (G := GG_E 0) (T := GG_E 1) F.del_E.2.1 (GGg_E 0) (GGg_E 1) (by simp [GG_E]) (GXg_E 0) (GXg_E 1)
lemma twoB_E (F : Facts) (up : ∀ r, 0.00001 ≤ FG 5 r) : TwoB 2 M_E (fun p => io (ph_E p)) YY_E fun r => (FG 5 r)⁻¹ := by
  have cs (p q) : cc_E p q = cc_E q p := cl_s _ _
  have cx {p q r s} : cc_E p q = cc_E r s ↔ cc_E p r = cc_E q s := cl_x
  have ys (p q r s) : YY_E p q r s = YY_E q p s r := add_comm _ _
  have g (w p q r s) : GG_E w p q r s = GG_E w r s p q := (GGg_E w).s (p, q) (r, s)
  have yt (p q r s) : YY_E p q r s = YY_E r s p q := by
    have d (p q) : dl_n p q = dl_n q p := by simp [dl_n, eq_comm]
    simp only [YY_E, Y0_E, g _ p r s q, g _ q s r p, g _ q r s p, g _ p s r q, (GXg_E _).s r p, (GXg_E _).s s q, d r p, d s q]; ring
  have z (p q r s) (h : cc_E p q ≠ cc_E r s) : Y0_E p q r s = 0 := by
    have a : cc_E r p ≠ cc_E q s := by rwa [cs r, Ne, cx]
    have b : cc_E s p ≠ cc_E q r := by rwa [cs s, Ne, cx, cs s]
    by_cases e : q = s; swap; /-> e : ¬q = s -/ simp [Y0_E, GG_E, a, b, dl_n, e]
    --> e : q = s
    have c : oc_E p % 8 ≠ oc_E r % 8 := fun k => h (by show cl _ _ = cl _ _; /-> k : oc_E p % 8 = oc_E r % 8  ⊢ cl (oc_E p) (oc_E q) = cl (oc_E r) (oc_E s) -/ rw [← cl_m, k, e, cl_m])
    have d : p ≠ r := by rintro rfl; /-> h : cc_E p q ≠ cc_E p s;  a : cc_E p p ≠ cc_E q s;  b : cc_E s p ≠ cc_E q p;  c : oc_E p % 8 ≠ oc_E p % 8  ⊢ False -/ exact c rfl
    simp [Y0_E, GG_E, a, b, dl_n, GX_E, c, d]
  refine twoB (n := qm_E) (cl := cc_E) (pa := qa_E) (pb := qb_E) (ix := qi_E) F.pi_E _ _ (FGB _) up YY_E UU_E cs ys UUe_E (fun p q r s h => ⟨?_, if_neg (cx.not.1 h)⟩) (fun s B i j => DA_E s B j i) DZ_E
    (fun B i hi j hj s => if_pos ⟨hi, hj⟩) (fun B i hi j hj s => if_pos ⟨hi, hj⟩) fun s hs B hB => ⟨(F.two_E s hs B hB).1, psdT (G := ZA_E s B) (fun i j => ?_) (F.two_E s hs B hB).2 fun j a k b => if_pos ⟨a, b⟩⟩
  --> p q r s : ℕ;  h : cc_E p q ≠ cc_E r s  ⊢ YY_E p q r s = 0
  · rw [YY_E, z _ _ _ _ h, z _ _ _ _ (by rwa [cs q, cs s]), add_zero]
  --> s : ℕ;  hs : s < 2;  B : ℕ;  hB : B < 8;  i j : ℕ  ⊢ DZ_E s B i j = DZ_E s B j i
  · simp only [DZ_E, and_comm (a := i < _), mul_comm (hw_n (qa_E B i) _)]; rw [yt, yt _ _ (qb_E B j), ys (qb_E B j)]

end
end

section
open MeasureTheory Finset Filter Topology Function open Real (exp) set_option maxHeartbeats 600000 noncomputable section

open Numerics hiding erf
def Up_F : Pot := ⟨on_F, uc_F, ou0_F, uz_F⟩
lemma PtV_F (x) : Pt_F.V x = VN (FG 0) (FG 1) x + Up_F.V x := by
  rw [FG, FG, ← nucV _ _ _ _ (fA0' 0) (fA0' 1), ← Pot.appV]; /-> ⊢ Pt_F.V x = ((nucP (fN 0) (fN 1) (fC 0) (fA 0) (fC 1) (fA 1)).app Up_F).V x -/ rfl
lemma cnt_F (F : Facts) (f) : 0 ≤ qq_F f f + sm i nl_F, qq_F (ch_F (M_F + M_F + i)) f ^ 2 := by
  have a (i j) : Ax_F i j = fvA cN_F cx_F (fun i => (ka_F - 4 * 0.0005) * cx_F i) cl_F i j := fvz cN_F cx_F (fun i => (ka_F - 4 * 0.0005) * cx_F i) cl_F i j
  have b (i j) : Az_F i j = fvA cZ_F cz_F (fun _ => ka_F - 3 * 0.0005) clz_F i j := fvz cZ_F cz_F (fun _ => ka_F - 3 * 0.0005) clz_F i j
  --> b : ∀ (i j : ℕ), Az_F i j = fvA cZ_F cz_F (fun x => ka_F - 3 * 5e-4) clz_F i j
  have c4 := F.c4_F; have c5 := F.c5_F; simp only [a] at c4; simp only [b] at c5
  --> c4 : ∀ s < 6, ∀ k < cZ_F, (psd (cm_F s) fun a b => cW_F s k a b + if a = b then clz_F k else 0) ∧ psd cN_F fun i j => (fvA cN_F cx_F (fun i => (ka_F - 4 * 5e-4) * cx_F i) cl_F i j + if i = j then (vq_F s k i + 5e-4 * (1 - 2 * cx_F (i + 1))) * (cx_F (i + 1) - cx_F i) else 0) - ∑ a ∈ range (cm_F s), cB_F s a i * WB_F s k j a
  --> c5 : ∀ k < 6, psd (cZ_F * cm_F k) fun i j => ((if i % cm_F k = j % cm_F k then fvA cZ_F cz_F (fun x => ka_F - 3 * 5e-4) clz_F (i / cm_F k) (j / cm_F k) else 0) + if i / cm_F k = j / cm_F k then (cz_F (i / cm_F k + 1) - cz_F (i / cm_F k)) * cW_F k (i / cm_F k) (i % cm_F k) (j % cm_F k) else 0) + ∑ a ∈ range (nd_F k), cD_F k a i * cD_F k a j
  refine Pt_F.count 5 (by decide) cq_F sz_F sr_F (m := cm_F) (n := cN_F) (nz := cZ_F) (x := cx_F) (z := cz_F) (l := cl_F) (lz := clz_F) (κ := ka_F) (γ := 0.0005) ro_F cR_F ⟨F.c0_F.1, F.c0_F.2.1, F.c0_F.2.2.1, F.c0_F.2.2.2, by norm_num, by norm_num [ka_F]⟩ cB_F cW_F nd_F cD_F F.c1_F F.c2_F F.c3_F c4 c5 (fun i => ch_F (M_F + M_F + i)) rfl ?_ f
  --> ⊢ PSD (nd_F 0 + 2 * (nd_F 1 + nd_F 2 + nd_F 3 + nd_F 4 + nd_F 5)) fun i j => -1 * ((hq ka_F ⋯ - ro_F • np) (ch_F (M_F + M_F + i))) (ch_F (M_F + M_F + j)) - if i = j then 1 else 0
  simp only [← qq_F.eq_1, CMe_F F]; /-> ⊢ PSD … fun i j => -1 * CM_F 1 (M_F + M_F + i) (M_F + M_F + j) - if i = j then 1 else 0 -/ exact F.leh_F
lemma oneB_F (F : Facts) : OneB ka_F Pt_F.b M_F ph_F HH_F (ro_F - de_F) := by
  have e (a b) : perp ip M_F (fun p => io (ph_F p)) (hc_F a) (hc_F b) = pp_F a b := by
    rw [perp_ap, pp_F, (CMe_F F a b).2]; congr 1; /-> ⊢ ∑ p ∈ range M_F, (ip (io (ph_F p))) (hc_F a) * (ip (io (ph_F p))) (hc_F b) = ∑ p ∈ range M_F, CM_F 1 a p * CM_F 1 b p -/ exact smc fun p h => by simp only [ipP.s _ (hc_F _), chp_F h, ← hcE_F, CMe_F F]
  refine fine ka_F Pt_F.b M_F nl_F ph_F (fun i => ch_F (M_F + M_F + i)) (fun i => ch_F (M_F + i)) _ _ ro_F de_F dd_F F.del_F.1 (phO_F F) qq_F rfl (fun _ => hcE_F _) (fun _ => hcE_F _) (cnt_F F) _ (by simp only [e]; exact F.del_F.2.2) fun x => (F.one_F x).trans_eq (qf_congr x fun a ha b hb => ?_)
  --> x : ℕ → ℝ;  a : ℕ;  ha : a < M_F;  b : ℕ;  hb : b < M_F  ⊢ (long)
  simp only [e, chp_F ha, chp_F hb, CMe_F F]; /-> ⊢ h1_F a b - HH_F a b = (2 * CM_F 1 (M_F + a) b - CM_F 1 (M_F + a) (M_F + b) + if a = b then de_F else 0) - 1 / dd_F * pp_F (M_F + a) (M_F + b) - 2 * ∑ x ∈ range nl_F, (CM_F 1 (M_F + M_F + x) a - CM_F 1 (M_F + M_F + x) (M_F + a)) * (CM_F 1 (M_F + M_F + x) b - CM_F 1 (M_F + M_F + x) (M_F + b)) - HH_F a b -/ rfl
lemma GGg_F (w) : IsGram fun a b : ℕ × ℕ => GG_F w a.1 a.2 b.1 b.2 := by
  by_cases h : w < 1; swap; /-> h : ¬w < 1 -/ exact ⟨∅, 0, by simp only [GG_F, if_neg h]; simp⟩
  --> h : w < 1
  have s (w B i j) : G0_F w B i j = G0_F w B j i := by simp only [G0_F, mul_comm]
  have e (B i j) : Gm_F w B i j = G0_F w B i j := by unfold Gm_F GT_F; have := s w B i j; /-> this : G0_F w B i j = G0_F w B j i  ⊢ (long) -/ grind
  convert isGram (fun a : ℕ × ℕ => cc_F a.1 a.2) (fun _ => cl_8 _ _) (rk_F w) (fun a => LG_F w (cc_F a.1 a.2) (gx_F a.1 a.2)) using 3
  --> x✝¹ x✝ : ℕ × ℕ
  --> ⊢ GG_F w x✝¹.1 x✝¹.2 x✝.1 x✝.2 = if cc_F x✝¹.1 x✝¹.2 = cc_F x✝.1 x✝.2 then ∑ t ∈ range (rk_F w (cc_F x✝¹.1 x✝¹.2)), LG_F w (cc_F x✝¹.1 x✝¹.2) (gx_F x✝¹.1 x✝¹.2) t * LG_F w (cc_F x✝.1 x✝.2) (gx_F x✝.1 x✝.2) t else 0
  simp +contextual only [GG_F, if_pos h, e, G0_F]
lemma GXg_F (w) : IsGram (GX_F w) := isGram (fun p => oc_F p % 8) (fun _ => by omega) (rk_F (w+2)) (LX_F w)
lemma cert_F (F : Facts) (γ Γ) (R : RDM M_F γ Γ 3) : 0 ≤ v1 M_F γ HH_F + v2 M_F Γ YY_F / 2 + ee_F :=
  R.cert (G := GG_F 0) (T := GG_F 1) F.del_F.2.1 (GGg_F 0) (GGg_F 1) (by simp [GG_F]) (GXg_F 0) (GXg_F 1)
lemma twoB_F (F : Facts) (up : ∀ r, 0.00001 ≤ FG 6 r) : TwoB 1 M_F (fun p => io (ph_F p)) YY_F fun r => (FG 6 r)⁻¹ := by
  have cs (p q) : cc_F p q = cc_F q p := cl_s _ _
  have cx {p q r s} : cc_F p q = cc_F r s ↔ cc_F p r = cc_F q s := cl_x
  have ys (p q r s) : YY_F p q r s = YY_F q p s r := add_comm _ _
  have g (w p q r s) : GG_F w p q r s = GG_F w r s p q := (GGg_F w).s (p, q) (r, s)
  have yt (p q r s) : YY_F p q r s = YY_F r s p q := by
    have d (p q) : dl_n p q = dl_n q p := by simp [dl_n, eq_comm]
    simp only [YY_F, Y0_F, g _ p r s q, g _ q s r p, g _ q r s p, g _ p s r q, (GXg_F _).s r p, (GXg_F _).s s q, d r p, d s q]; ring
  have z (p q r s) (h : cc_F p q ≠ cc_F r s) : Y0_F p q r s = 0 := by
    have a : cc_F r p ≠ cc_F q s := by rwa [cs r, Ne, cx]
    have b : cc_F s p ≠ cc_F q r := by rwa [cs s, Ne, cx, cs s]
    by_cases e : q = s; swap; simp [Y0_F, GG_F, a, b, dl_n, e]
    --> e : q = s
    have c : oc_F p % 8 ≠ oc_F r % 8 := fun k => h (by show cl _ _ = cl _ _; /-> k : oc_F p % 8 = oc_F r % 8  ⊢ cl (oc_F p) (oc_F q) = cl (oc_F r) (oc_F s) -/ rw [← cl_m, k, e, cl_m])
    have d : p ≠ r := by rintro rfl; /-> h : cc_F p q ≠ cc_F p s;  a : cc_F p p ≠ cc_F q s;  b : cc_F s p ≠ cc_F q p;  c : oc_F p % 8 ≠ oc_F p % 8  ⊢ False -/ exact c rfl
    simp [Y0_F, GG_F, a, b, dl_n, GX_F, c, d]
  refine twoB (n := qm_F) (cl := cc_F) (pa := qa_F) (pb := qb_F) (ix := qi_F) F.pi_F _ _ (FGB _) up YY_F UU_F cs ys UUe_F (fun p q r s h => ⟨?_, if_neg (cx.not.1 h)⟩) (fun s B i j => DA_F s B j i) DZ_F
    (fun B i hi j hj s => if_pos ⟨hi, hj⟩) (fun B i hi j hj s => if_pos ⟨hi, hj⟩) fun s hs B hB => ⟨(F.two_F s hs B hB).1, psdT (G := ZA_F s B) (fun i j => ?_) (F.two_F s hs B hB).2 fun j a k b => if_pos ⟨a, b⟩⟩
  --> p q r s : ℕ;  h : cc_F p q ≠ cc_F r s  ⊢ YY_F p q r s = 0
  · rw [YY_F, z _ _ _ _ h, z _ _ _ _ (by rwa [cs q, cs s]), add_zero]
  --> s : ℕ;  hs : s < 1;  B : ℕ;  hB : B < 8;  i j : ℕ  ⊢ DZ_F s B i j = DZ_F s B j i
  · simp only [DZ_F, and_comm (a := i < _), mul_comm (hw_n (qa_F B i) _)]; rw [yt, yt _ _ (qb_F B j), ys (qb_F B j)]

end
end

section
open MeasureTheory Finset Filter Topology Function open Real (exp) set_option maxHeartbeats 600000 noncomputable section

open Numerics hiding erf
lemma EN' : EN = 8.5 / 2.507 := rfl
lemma lowE (F : Facts) (ψ) (h : (molecule 6 3 nuclei).IsState ψ) : -15.99765 ≤ (molecule 6 3 nuclei).energy ψ := by
  obtain ⟨a, b⟩ := fitR F (by decide) F.fit5 (by norm_num) (by norm_num)
  --> a : ∀ (r : ℝ), 1e-5 ≤ FG 5 r
  --> b : ∀ r > 0, (FG 5 r)⁻¹ + 0.176 * exp (-(72e-4 * r ^ 2)) - 2001e-6 ≤ r⁻¹
  have o : Ons (GS 1 (fun _ => 0.176) fun _ => 0.0072) Up_E.V OC_E := ons 1 on_E (fun _ => 0.176) (fun _ => 0.0072) ou0_E uz_E ot_E (fun _ => Real.exp_pos _) F.ons_E
  --> o : Ons (GS 1 (fun x => 0.176) fun x => 72e-4) Up_E.V OC_E
  refine le_trans ?_ (exactL (C := OC_E + 0.072036) (fitU F (by decide) F.fit0 (by norm_num)) (fitU F (by decide) F.fit1 (by norm_num)) (by norm_num [ka_E]) (phO_E F) (oneB_E F) (twoB_E F a) ((FGB _).inv a) (o.1.add (.const (-0.002001)))
    (fun r p => by simp only [GS, sum_range_one]; linarith [b r p]) PtV_E (fun x => by have := o.2.2.1 x; simp only [Fin.sum_univ_six] at this ⊢; linarith) (cert_E F) ψ h)
  --> ⊢ -15.99765 ≤ EN + 6 * (ro_E - de_E) - ee_E - (OC_E + 72036e-6) / 2 - 3 * (GS 1 (fun x => 0.176) (fun x => 72e-4) 0 + -2001e-6)
  have := F.fin_E; norm_num [GS, EN'] at this ⊢; /-> this : 6003 / 200000 ≤ 8500 / 2507 + 6 * (ro_E - de_E) - ee_E - OC_E / 2 - 66 / 125 + 319953 / 20000  ⊢ 521997 / 1000000 ≤ 8500 / 2507 + 6 * (ro_E - de_E) - ee_E - (OC_E + 18009 / 250000) / 2 + 319953 / 20000 -/ linarith
lemma lowF (F : Facts) (E) (h : E ∈ HFS) : -15.7858 ≤ E := by
  obtain ⟨a, b⟩ := fitR F (by decide) F.fit6 le_rfl le_rfl
  --> a : ∀ (r : ℝ), 1e-5 ≤ FG 6 r;  b : ∀ r > 0, (FG 6 r)⁻¹ + 0 * exp (-(0 * r ^ 2)) - 2001e-6 ≤ r⁻¹
  have o : Ons (FG 4) Up_F.V OC_F := ons (fN 4) on_F (fC 4) (fA 4) ou0_F uz_F ot_F (fun _ => Real.exp_pos _) F.ons_F
  refine le_trans ?_ (hfL (η := -0.002001) (fitU F (by decide) F.fit0 (by norm_num)) (fitU F (by decide) F.fit1 (by norm_num)) (by norm_num [ka_F]) (phO_F F) (oneB_F F) (twoB_F F a) ((FGB _).inv a) o.1
    (fun r p => by linarith [b r p]) (fitL F (by decide) F.fit4) PtV_F o.2.2.2 (cert_F F) E h)
  --> ⊢ -15.7858 ≤ EN + 6 * (ro_F - de_F) - 2 * ee_F - OC_F + 6 * -2001e-6 + 9 * -2e-6
  have := F.fin_F; rw [EN']; /-> this : -15.7858 ≤ 8.5 / 2.507 + 6 * (ro_F - de_F) - 2 * ee_F - OC_F - 12024e-6  ⊢ -15.7858 ≤ 8.5 / 2.507 + 6 * (ro_F - de_F) - 2 * ee_F - OC_F + 6 * -2001e-6 + 9 * -2e-6 -/ linarith
lemma intsC (F : Facts) : ∃ h, ints ka_C (VNb (FGB 3) (FGB 3)) (FGB 2) ph_C = (h, UU_C) ∧ ∀ p < M_C, ∀ q < M_C, h p q = CM_C 1 p q := by
  refine ⟨fun p q => hq ka_C (VNb (FGB 3) (FGB 3)) (ph_C p) (ph_C q), by simp only [ints, UUe_C], fun p a q b => ?_⟩
  --> p : ℕ;  a : p < M_C;  q : ℕ;  b : q < M_C
  --> ⊢ (fun p q => ((hq ka_C ⋯) (ph_C p)) (ph_C q)) p q = CM_C 1 p q
  have v (x) : Pt_C.V x = VN (FG 3) (FG 3) x := nucV (fN 3) (fN 3) (fC 3) (fC 3) (fA0' 3) (fA0' 3) x
  rw [← (CMe_C F p q).1]; /-> ⊢ (fun p q => ((hq ka_C ⋯) (ph_C p)) (ph_C q)) p q = (qq_C (ch_C p)) (ch_C q) -/ simp [qq_C, ro_C, chp_C a, chp_C b, hq_ap, wp_ap, v]
lemma ASz (I J) : (cn3 I J < 3 → AS (sa I) (sa J) S3 = 0) ∧ (cn3 I J < 2 → ∀ F, AS (sa I) (sa J) (R1 · · F) = 0) := by
  have k (t m) (h : dl (sa I m) (sa J (pm t m)) ≠ 0) : 1 ≤ ∑ k ∈ range 3, fl_n (sa I m) (sa J k) :=
    le_trans (by simp [dl] at h; simp [fl_n, h]) (single_le_sum (a := pm t m) (by simp) (by simp [pm, Nat.mod_lt]))
  have e : cn3 I J = _ := (sum_range_succ _ 2).trans (congrArg (· + _) ((sum_range_succ _ 1).trans (congrArg (· + _) (sum_range_one _))))
  --> e : cn3 I J = ∑ k ∈ range 3, fl_n (sa I 0) (sa J k) + ∑ k ∈ range 3, fl_n (sa I 1) (sa J k) + ∑ k ∈ range 3, fl_n (sa I 2) (sa J k)
  refine ⟨fun h => sum_eq_zero fun t _ => ?_, fun h F => sum_eq_zero fun t _ => mul_eq_zero_of_right _ (sum_eq_zero fun m hm => ?_)⟩ <;> by_contra n <;> simp only [S3, mul_eq_zero, not_or] at n
  --> h : cn3 I J < 3;  t : ℕ;  x✝ : t ∈ range 6
  --> n : ¬sg t = 0 ∧ ¬dl (sa I 0) (sa J (pm t 0)) = 0 ∧ ¬dl (sa I 1) (sa J (pm t 1)) = 0 ∧ ¬dl (sa I 2) (sa J (pm t 2)) = 0
  --> ⊢ False
  · have := k _ _ n.2.1; have := k _ _ n.2.2.1; have := k _ _ n.2.2.2; /-> this✝¹ : 1 ≤ ∑ k ∈ range 3, fl_n (sa I 0) (sa J k);  this✝ : 1 ≤ ∑ k ∈ range 3, fl_n (sa I 1) (sa J k);  this : 1 ≤ ∑ k ∈ range 3, fl_n (sa I 2) (sa J k) -/ omega
  --> h : cn3 I J < 2;  F : ℕ → ℕ → ℝ;  t : ℕ;  x✝ : t ∈ range 6;  m : ℕ;  hm : m ∈ range 3
  --> n : ¬dl (sa I ((m + 1) % 3)) (sa J (pm t ((m + 1) % 3))) = 0 ∧ ¬dl (sa I ((m + 2) % 3)) (sa J (pm t ((m + 2) % 3))) = 0 ∧ ¬F (sa I m) (sa J (pm t m)) = 0
  --> ⊢ False
  · have a := k _ _ n.1; have b := k _ _ n.2.1; rw [mem_range] at hm
    --> hm : m < 3;  a : 1 ≤ ∑ k ∈ range 3, fl_n (sa I ((m + 1) % 3)) (sa J k)
    --> b : 1 ≤ ∑ k ∈ range 3, fl_n (sa I ((m + 2) % 3)) (sa J k)
    interval_cases m <;> simp only [Nat.reduceAdd, Nat.reduceMod] at a b <;> omega
lemma upper (F : Facts) : (∃ E ∈ HFS, E ≤ -15.77013) ∧ ∃ ψ, (molecule 6 3 nuclei).IsState ψ ∧ (molecule 6 3 nuclei).energy ψ ≤ -15.89494 := by
  have a : LoB (FG 3) := ⟨FGB 3, by simpa using fitL F (by decide) F.fit3⟩
  have u := fitU F (by decide) F.fit2 (by norm_num)
  --> u : UpB (FG 2) 4e-7
  have k : 1/2 + 24 * 0.0000004 ≤ ka_C := by norm_num [ka_C]
  obtain ⟨h, e, c⟩ := intsC F
  --> h : ℕ → ℕ → ℝ;  e : ints ka_C ⋯ ⋯ ph_C = (h, UU_C);  c : ∀ p < M_C, ∀ q < M_C, h p q = CM_C 1 p q
  obtain ⟨m, n, l⟩ := F.ci
  --> m : 3 ≤ M_C;  n : 0 < nn_C
  --> l : 8.5 / 2.507 + (∑ i ∈ range nK, ∑ j ∈ range nK, dC i * hd (dA i) (dA j) (dB i) (dB j) * dC j) / nn_C < -15.89494
  have s (I k) : sa I k < M_C := Nat.mod_lt _ (by omega)
  have o (I J) : ov3 I J = AS (sa I) (sa J) S3 := rfl
  have d (a b : ℕ) (x : ℝ) : (if a = b then x else 0) = dl a b * x := dd_eq a b x
  refine ⟨hfU a u k (phO_C F) m ?_, ciU a u k (phO_C F) nK dC (fun i => sa (dA i)) (fun i => sa (dB i)) (fun _ => s _) (fun _ => s _) nn_C (qf_congr _ fun i _ j _ => ?_) n ?_⟩
  --> ⊢ eHF id (ints ka_C ⋯ ⋯ ph_C) < -15.77013
  · rw [e, eHF, smc fun i hi => congrArg (2 * ·) (c (id i) (hi.trans_le m) (id i) (hi.trans_le m))]; /-> ⊢ EN + ∑ i ∈ range 3, 2 * CM_C 1 (id i) (id i) + ∑ i ∈ range 3, ∑ j ∈ range 3, (2 * (h, UU_C).2 (id i) (id j) (id i) (id j) - (h, UU_C).2 (id i) (id j) (id j) (id i)) < -15.77013 -/ exact F.hu
  --> i : ℕ;  x✝¹ : i < nK;  j : ℕ;  x✝ : j < nK
  --> ⊢ AS (sa (dA i)) (sa (dA j)) S3 * AS (sa (dB i)) (sa (dB j)) S3 = if cn3 (dA i) (dA j) < 3 ∨ cn3 (dB i) (dB j) < 3 then 0 else ov3 (dA i) (dA j) * ov3 (dB i) (dB j)
  · refine (ite_eq_right_iff.2 ?_).symm; /-> ⊢ … → 0 = AS (sa (dA i)) (sa (dA j)) S3 * AS (sa (dB i)) (sa (dB j)) S3 -/ rintro (x | x) <;> simp [o, (ASz _ _).1 x]
  --> ⊢ EN + qf nK (fun i j => HD (ints ka_C ⋯ ⋯ ph_C) (sa (dA i)) (sa (dB i)) (sa (dA j)) (sa (dB j))) dC / nn_C < -15.89494
  rw [e, qf_congr (B := fun i j => hd (dA i) (dA j) (dB i) (dB j))]; /-> ⊢ EN + qf nK (fun i j => hd (dA i) (dA j) (dB i) (dB j)) dC / nn_C < -15.89494 -/ exact l
  --> ⊢ ∀ i < nK, ∀ j < nK, HD (h, UU_C) (sa (dA i)) (sa (dB i)) (sa (dA j)) (sa (dB j)) = hd (dA i) (dA j) (dB i) (dB j)
  intro i _ j _
  --> i : ℕ;  a✝¹ : i < nK;  j : ℕ;  a✝ : j < nK
  have h1 (I J) : h3 I J = H3 (h, UU_C) (sa I) (sa J) := by simp only [h3, d, H3, AS, R1, R2, c _ (s _ _) _ (s _ _)]; rfl
  have h2 (I J K L) : hs I J K L = h3 I J * ov3 K L := ite_eq_right_iff.2 fun x => by simp [o, (ASz _ _).1 x]
  simp only [hd, h2, h1, o, HD, x3, d]; congr 1
  split_ifs with x; swap; /-> x : ¬(cn3 (dA i) (dA j) < 2 ∨ cn3 (dB i) (dB j) < 2)  ⊢ (long) -/ rfl
  --> x : cn3 (dA i) (dA j) < 2 ∨ cn3 (dB i) (dB j) < 2
  --> ⊢ (AS (sa (dA i)) (sa (dA j)) fun x1 x2 => R1 x1 x2 fun p r => AS (sa (dB i)) (sa (dB j)) fun x1 x2 => R1 x1 x2 fun q s => UU_C p q r s) = 0
  rcases x with x | x <;> simp only [(ASz _ _).2 x]; /-> x : cn3 (dB i) (dB j) < 2  ⊢ (AS (sa (dA i)) (sa (dA j)) fun x1 x2 => R1 x1 x2 fun p r => 0) = 0 -/ simp [AS, R1]
theorem main : Facts → Claim (0.10914) ∧ ¬Claim (0.227521) := by
  intro F
  --> F : Facts
  obtain ⟨⟨E, a, b⟩, ψ, c, d⟩ := upper F
  --> E : ℝ;  a : E ∈ HFS;  b : E ≤ -15.77013;  ψ : (Fin 6 → Space) → ℝ
  --> c : (molecule 6 3 nuclei).IsState ψ;  d : (molecule 6 3 nuclei).energy ψ ≤ -15.89494
  have l : ∀ e ∈ (molecule 6 3 nuclei).energy '' {ψ | (molecule 6 3 nuclei).IsState ψ}, -15.99765 ≤ e := by rintro _ ⟨ψ, h, rfl⟩; /-> c : (molecule 6 3 nuclei).IsState ψ✝;  d : (molecule 6 3 nuclei).energy ψ✝ ≤ -15.89494;  h : ψ ∈ {ψ | (molecule 6 3 nuclei).IsState ψ}  ⊢ -15.99765 ≤ (molecule 6 3 nuclei).energy ψ -/ exact lowE F ψ h
  have h1 := le_csInf ⟨E, a⟩ (lowF F)
  --> h1 : -15.7858 ≤ sInf HFS
  have h2 := csInf_le ⟨_, lowF F⟩ a
  --> h2 : sInf HFS ≤ E
  have h3 : _ ≤ (molecule 6 3 nuclei).groundEnergy := le_csInf (Set.Nonempty.image _ ⟨ψ, c⟩) l
  --> h3 : -15.99765 ≤ (molecule 6 3 nuclei).groundEnergy
  have h4 : (molecule 6 3 nuclei).groundEnergy ≤ _ := csInf_le ⟨_, l⟩ ⟨ψ, c, rfl⟩
  --> h4 : (molecule 6 3 nuclei).groundEnergy ≤ (molecule 6 3 nuclei).energy ψ
  have q : quantity = sInf HFS - (molecule 6 3 nuclei).groundEnergy := rfl
  simp only [Claim, q, not_le]; /-> ⊢ 0.10914 ≤ sInf HFS - (molecule 6 3 nuclei).groundEnergy ∧ sInf HFS - (molecule 6 3 nuclei).groundEnergy < 0.227521 -/ constructor <;> linarith

end
end
```
